# LiBH⁻ in every geometry: bounds proved in Lean

## Problem

I want rigorous lower and upper bounds on the infimum of the ground-state energy of LiBH⁻ (10 electrons), in hartree, over all geometries. The nuclei may be arbitrarily close together or far apart. The Hamiltonian is the nonrelativistic Coulomb one, with point nuclei clamped at each geometry, and the energy includes their repulsion.

## Result

The exact value is between -40.954 and -32.554. The bounds differ by 21% of the size of the lower one.

## The claim in Lean 4

```lean
import Mathlib

open MeasureTheory

abbrev Space := EuclideanSpace ℝ (Fin 3)

/-- `N` quantum particles: their masses, their potential energy, and a condition on their wave function. -/
structure Particles (N : ℕ) where
  mass : Fin N → ℝ
  potential : (Fin N → Space) → ℝ
  Allowed : ((Fin N → Space) → ℝ) → Prop

def Particles.IsState {N : ℕ} (S : Particles N) (ψ : (Fin N → Space) → ℝ) : Prop :=
  ContDiff ℝ (⊤ : ℕ∞) ψ ∧ HasCompactSupport ψ ∧ S.Allowed ψ ∧ ∫ x, ψ x ^ 2 = 1

noncomputable def kinetic {N : ℕ} (mass : Fin N → ℝ) (ψ : (Fin N → Space) → ℝ)
    (x : Fin N → Space) : ℝ :=
  ∑ i, ∑ k, fderiv ℝ ψ x (Pi.single i (EuclideanSpace.single k 1)) ^ 2 / (2 * mass i)

noncomputable def Particles.energy {N : ℕ} (S : Particles N) (ψ : (Fin N → Space) → ℝ) : ℝ :=
  ∫ x, (kinetic S.mass ψ x + S.potential x * ψ x ^ 2)

noncomputable def Particles.groundEnergy {N : ℕ} (S : Particles N) : ℝ :=
  sInf (S.energy '' {ψ | S.IsState ψ})

/-- The Pauli principle for electrons, of which the first `up` have spin up and the rest spin down. -/
def Pauli {N : ℕ} (up : ℕ) (ψ : (Fin N → Space) → ℝ) : Prop :=
  ∀ i j : Fin N, i ≠ j → (i.val < up ↔ j.val < up) → ∀ x, ψ (x ∘ Equiv.swap i j) = -ψ x

/-- The Coulomb energy of electrons at `x`, among nuclei given as (charge, position). -/
noncomputable def coulomb {N : ℕ} (nuclei : List (ℝ × Space)) (x : Fin N → Space) : ℝ :=
  ∑ i, ((∑ j ∈ Finset.Iio i, 1 / ‖x i - x j‖) - (nuclei.map fun n => n.1 / ‖x i - n.2‖).sum)

/-- The Coulomb repulsion of the nuclei, with each pair counted once. -/
noncomputable def nuclearRepulsion : List (ℝ × Space) → ℝ
  | [] => 0
  | n :: rest => (rest.map fun m => n.1 * m.1 / ‖n.2 - m.2‖).sum + nuclearRepulsion rest

/-- `N` electrons, `up` of them with spin up, among fixed nuclei. -/
noncomputable def molecule (N up : ℕ) (nuclei : List (ℝ × Space)) : Particles N where
  mass _ := 1
  potential x := coulomb nuclei x + nuclearRepulsion nuclei
  Allowed := Pauli up

/-- The same particles, with a further condition on their wave function. -/
def Particles.restrict {N : ℕ} (S : Particles N) (P : ((Fin N → Space) → ℝ) → Prop) : Particles N :=
  { S with Allowed := fun ψ => S.Allowed ψ ∧ P ψ }

/-- The same particles, with `V` added to their potential energy. -/
def Particles.perturb {N : ℕ} (S : Particles N) (V : (Fin N → Space) → ℝ) : Particles N :=
  { S with potential := fun x => S.potential x + V x }

/-- The energy levels, by the min-max principle. They are counted from 0, with multiplicity. -/
noncomputable def Particles.level {N : ℕ} (S : Particles N) (k : ℕ) : ℝ :=
  sInf {E | ∃ ψ : Fin (k + 1) → (Fin N → Space) → ℝ, ∀ c : Fin (k + 1) → ℝ, ∑ a, c a ^ 2 = 1 →
    S.IsState (∑ a, c a • ψ a) ∧ S.energy (∑ a, c a • ψ a) ≤ E}

noncomputable def mean {N : ℕ} (f ψ : (Fin N → Space) → ℝ) : ℝ :=
  ∫ x, f x * ψ x ^ 2

/-- The value of `A` in the ground state, or its least value if there are several: the lower limit of
`A ψ` as the energy of `ψ` tends to the lowest. -/
noncomputable def Particles.groundValue {N : ℕ} (S : Particles N) (A : ((Fin N → Space) → ℝ) → ℝ) : ℝ :=
  sSup {a | ∃ ε > 0, ∀ ψ, S.IsState ψ → S.energy ψ ≤ S.groundEnergy + ε → a ≤ A ψ}

/-- The ground-state energy with nuclei of the given charges at `R`. -/
noncomputable def surface (N up : ℕ) {M : ℕ} (charges : Fin M → ℝ) (R : Fin M → Space) : ℝ :=
  (molecule N up (List.ofFn fun a => (charges a, R a))).groundEnergy

noncomputable def energyAt : (Fin 3 → Space) → ℝ :=
  surface 10 5 ![5, 3, 1]

noncomputable def quantity : ℝ :=
  sInf (energyAt '' {R | Function.Injective R})

def Claim (bound : ℝ) : Prop :=
  bound ≤ quantity
```

## Numerical facts

These assertions were checked in ball arithmetic. The proof assumes them, as the proposition `Facts` about exact real numbers, with their definitions in the namespace `Numerics`. A body of `...` stands for an array in the certificate.

```python
# Left out here: 87 repetitive lines, which define qm_gauss_derivative, qm_gauss_coefficient, qm_boys_down, qm_hermite_coulomb, qm_expansion, qm_product, qm_overlap, qm_slopes, qm_triple, qm_cell, qm_below_gaussian, qm_below_shell and more.

def d_vc(a: Nat, t: Nat) -> Real: ...
def d_vb(a: Nat, t: Nat) -> Real: ...
def d_vn(a: Nat) -> Nat: ...
def d_ex(a: Nat, i: Nat) -> Real: ...
def rc(a: Nat, r: Nat, i: Nat) -> Real: ...
def d_rn(a: Nat, r: Nat) -> Nat: ...
def dg(a: Nat, i: Nat) -> Nat: ...
def rlo(a: Nat, r: Nat) -> Nat: ...
def d_rl(a: Nat, r: Nat) -> Nat: ...
def kr(a: Nat, k: Nat) -> Nat: ...
def d_km(a: Nat, k: Nat) -> Nat: ...
def hd0(a: Nat, l: Nat) -> Nat: ...
def hdK(a: Nat, l: Nat) -> Nat: ...
def hdI(a: Nat, l: Nat, k: Nat) -> Nat: ...
def nhd(a: Nat) -> Nat: ...
def aL(a: Nat) -> Nat: ...
def grn(a: Nat) -> Nat: ...
def d_gx(a: Nat, i: Nat) -> Real: ...
def d_ap(a: Nat, l: Nat, j: Nat) -> Real: ...
def d_as(a: Nat, j: Nat) -> Real: ...
def cnt(i: Nat) -> Nat: ...

def vn(a: Nat) -> Nat:
    return 1 if a == 0 else d_vn(a)
@table(cnt(0), 20)
def vc(a: Nat, t: Nat) -> Real:
    return 1 if a == 0 else exp(d_vc(a, t))
@table(cnt(0), 20)
def vb(a: Nat, t: Nat) -> Real:
    return 0 if a == 0 else exp(d_vb(a, t))
@table(cnt(0), 26)
def ex(a: Nat, i: Nat) -> Real:
    return exp(d_ex(a, i))
@table(cnt(0), 40)
def rl(a: Nat, r: Nat) -> Nat:
    return d_rl(a, r) % 4
@table(cnt(0), 40)
def rn(a: Nat, r: Nat) -> Nat:
    return d_rn(a, r) if sum(rl(a, r) - dg(a, rlo(a, r) + i) for i in range(d_rn(a, r))) == 0 else 0
@table(cnt(0), 100)
def kl(a: Nat, k: Nat) -> Nat:
    return rl(a, kr(a, k))
@table(cnt(0), 100)
def km(a: Nat, k: Nat) -> Nat:
    return d_km(a, k) % (2 * kl(a, k) + 1)
def gm(n: Nat, p: Real) -> Real:
    return sqrt(pi / p) / 2 * prod((2 * real(j) + 1) / (2 * p) for j in range(n))
def gp(l: Nat, A: Real, B: Real, C: Real, D: Real, p: Real) -> Real:
    return gm(l, p) * (A * C + (2 * real(l) + 1) / (2 * p) * (A * D + B * C + B * D * (2 * real(l) + 3) / (2 * p)))
def uw(a: Nat, u: Nat) -> Nat:
    return 0 if u == 0 else a
def ub(a: Nat, u: Nat) -> Nat:
    return min(a - 3, 2) if u == 0 else a
def pTT(l: Nat, x: Real, y: Real) -> Real:
    return gp(l, real(l) + 0.5, -x, real(l) + 0.5, -y, x + y)
@table(cnt(0), 2, 4, 26, 26)
def pVT(a: Nat, u: Nat, l: Nat, i: Nat, j: Nat) -> Real:
    return sum(vc(uw(a, u), t) / (2 * (vb(uw(a, u), t) + ex(ub(a, u), i))) * gp(l, 1, 0, real(l) + 0.5, -ex(a, j), vb(uw(a, u), t) + ex(ub(a, u), i) + ex(a, j)) for t in range(vn(uw(a, u))))
@table(cnt(0), 2, 4, 26, 26)
def pVV(a: Nat, u: Nat, l: Nat, i: Nat, j: Nat) -> Real:
    w = uw(a, u)
    x = ex(ub(a, u), i)
    y = ex(ub(a, u), j)
    return sum(vc(w, t) / (2 * (vb(w, t) + x)) * sum(vc(w, s) / (2 * (vb(w, s) + y)) * gm(l, vb(w, t) + x + (vb(w, s) + y)) for s in range(vn(w))) for t in range(vn(w)))
@table(cnt(0), 12, 16, 16)
def rTT(a: Nat, l: Nat, k: Nat, m: Nat) -> Real:
    r = hd0(a, l) + k
    s = hd0(a, l) + m
    return sum(rc(a, r, i) * sum(rc(a, s, j) * pTT(l, ex(a, rlo(a, r) + i), ex(a, rlo(a, s) + j)) for j in range(rn(a, s))) for i in range(rn(a, r))) if k < hdK(a, l) and m < hdK(a, l) else 0
@table(cnt(0), 2, 40, 16)
def rVT(a: Nat, u: Nat, r: Nat, k: Nat) -> Real:
    b = ub(a, u)
    l = rl(b, r)
    s = hd0(a, l) + k
    return sum(rc(b, r, i) * sum(rc(a, s, j) * pVT(a, u, l, rlo(b, r) + i, rlo(a, s) + j) for j in range(rn(a, s))) for i in range(rn(b, r))) if k < hdK(a, l) else 0
def rRes(a: Nat, u: Nat, r: Nat, s: Nat) -> Real:
    b = ub(a, u)
    l = rl(b, r)
    return (sum(rc(b, r, i) * sum(rc(b, s, j) * pVV(a, u, l, rlo(b, r) + i, rlo(b, s) + j) for j in range(rn(b, s))) for i in range(rn(b, r)))
        - 4 * sum(rVT(a, u, r, k) * rVT(a, u, s, k) for k in range(hdK(a, l)))
        + sum(2 * rVT(a, u, r, k) * sum(2 * rVT(a, u, s, m) * rTT(a, l, k, m) for m in range(hdK(a, l))) for k in range(hdK(a, l))))
@table(cnt(0), 1002)
def gx(a: Nat, i: Nat) -> Real:
    return 0 if i == 0 else gx(a, i - 1) + exp(d_gx(a, i - 1))
def vPhi(a: Nat, r: Real) -> Real:
    return sum(vc(a, t) / (2 * vb(a, t)) * exp(-vb(a, t) * r ** 2) for t in range(vn(a)))
@table(cnt(0), 12, 1001)
def fdm(a: Nat, l: Nat, i: Nat) -> Real:
    return (gx(a, i + 1) ** (2 * l + 1) - gx(a, i) ** (2 * l + 1)) / (2 * real(l) + 1)
@table(cnt(0), 1002)
def fdP(a: Nat, i: Nat) -> Real:
    return vPhi(a, gx(a, i))
@table(cnt(0), 12, 1000)
def fdv(a: Nat, l: Nat, k: Nat) -> Real:
    return (fdP(a, k + 1) - fdP(a, k + 2)) / gx(a, k + 1) ** (2 * l + 1)
@table(cnt(0), 12, 1000)
def fdc(a: Nat, l: Nat, i: Nat) -> Real:
    return (1 + exp(d_ap(a, l, 0))) * sum(fdv(a, l, i + k) for k in range(grn(a) - i))
def fdY(a: Nat, l: Nat, r: Nat, x: Real) -> Real:
    return x ** (2 * l + 1) * sum(rc(a, r, i) * exp(-ex(a, rlo(a, r) + i) * x ** 2) for i in range(rn(a, r))) / 2
@table(cnt(0), 4, 16, 1000)
def fdg(a: Nat, l: Nat, k: Nat, i: Nat) -> Real:
    return (fdY(a, l, hd0(a, l) + k, gx(a, i + 1)) - fdY(a, l, hd0(a, l) + k, gx(a, i))) / fdm(a, l, i) if k < hdK(a, l) and i < grn(a) else 0
@table(cnt(0), 12)
def fdL(a: Nat, l: Nat) -> Real:
    return exp(d_ap(a, l, 2))
def aS(a: Nat) -> Real:
    return exp(d_as(a, 0))
def aE(a: Nat) -> Real:
    return exp(d_as(a, 1))
def fde(a: Nat, l: Nat) -> Real:
    return d_ap(a, l, 3) + (exp(d_ap(a, l, 1)) + (vPhi(a, 0) - vPhi(a, gx(a, 1))) + vPhi(a, gx(a, grn(a) + 1)))
@table(cnt(0), 12)
def fdd(a: Nat, l: Nat) -> Real:
    return aE(a) / 2 - (1 + aS(a)) * fde(a, l)
@table(cnt(0), 2, 100, 100)
def RR(a: Nat, u: Nat, i: Nat, j: Nat) -> Real:
    b = ub(a, u)
    return 2 * rRes(a, u, kr(b, i), kr(b, j)) / fdd(a, kl(b, i)) if kl(b, i) == kl(b, j) and km(b, i) == km(b, j) else 0

assert all(4 <= aL(a + 3) and (1 + aS(a + 3)) * sum(vc(a + 3, t) / (exp(1) * vb(a + 3, t)) for t in range(vn(a + 3))) <= aE(a + 3) * (real(aL(a + 3)) * (real(aL(a + 3)) + 1)) / 2 for a in range(cnt(0) - 3))
assert all(all(0 < fdd(a + 3, l)
    and all(all(hdI(a + 3, l, k) + m < nhd(a + 3) and kr(a + 3, hdI(a + 3, l, k) + m) == hd0(a + 3, l) + k and kl(a + 3, hdI(a + 3, l, k) + m) == l and km(a + 3, hdI(a + 3, l, k) + m) == m for m in range(2 * l + 1)) for k in range(hdK(a + 3, l)))
    and all((1 + 1 / exp(d_ap(a + 3, l, 0))) * fdv(a + 3, l, k) * fdm(a + 3, l, k + 1) <= exp(d_ap(a + 3, l, 1)) for k in range(grn(a + 3)))
    and 2 * fdL(a + 3, l) * sum(rTT(a + 3, l, k, k) - sum(fdg(a + 3, l, k, i) ** 2 * fdm(a + 3, l, i) for i in range(grn(a + 3))) for k in range(hdK(a + 3, l))) <= d_ap(a + 3, l, 3)
    and psd(grn(a + 3), lambda i, j: (d_ap(a + 3, l, 3) / fdm(a + 3, l, i) if i == j else 0) + sum(fdL(a + 3, l) * (fdg(a + 3, l, k, i) * fdg(a + 3, l, k, j)) for k in range(hdK(a + 3, l))) - fdc(a + 3, l, max(i, j)))
    for l in range(aL(a + 3))) for a in range(cnt(0) - 3))

@table(20)
def px(m: Nat) -> Nat:
    return 1002070163520 // 4 ** m % 4
@table(20)
def py(m: Nat) -> Nat:
    return 78622303248 // 4 ** m % 4
@table(20)
def pz(m: Nat) -> Nat:
    return 18818811396 // 4 ** m % 4
def NM(l: Nat) -> Nat:
    return 1 if l == 0 else 4 if l == 1 else 10 if l == 2 else 20
@table(4, 7)
def yn(l: Nat, m: Nat) -> Nat:
    return 2950329685 // 4 ** (l * l + m) % 4
@table(4, 7, 3)
def ym(l: Nat, m: Nat, t: Nat) -> Nat:
    return 0 if 3 * (l * l + m) + t == 0 else 2 if 3 * (l * l + m) + t == 3 else 1 if 3 * (l * l + m) + t == 6 else 3 if 3 * (l * l + m) + t == 9 else 8 if 3 * (l * l + m) + t == 12 else 5 if 3 * (l * l + m) + t == 15 else 9 if 3 * (l * l + m) + t == 18 else 6 if 3 * (l * l + m) + t == 19 else 4 if 3 * (l * l + m) + t == 20 else 7 if 3 * (l * l + m) + t == 21 else 9 if 3 * (l * l + m) + t == 24 else 6 if 3 * (l * l + m) + t == 25 else 18 if 3 * (l * l + m) + t == 27 else 13 if 3 * (l * l + m) + t == 28 else 15 if 3 * (l * l + m) + t == 30 else 18 if 3 * (l * l + m) + t == 33 else 13 if 3 * (l * l + m) + t == 34 else 11 if 3 * (l * l + m) + t == 35 else 17 if 3 * (l * l + m) + t == 36 else 12 if 3 * (l * l + m) + t == 37 else 10 if 3 * (l * l + m) + t == 38 else 19 if 3 * (l * l + m) + t == 39 else 16 if 3 * (l * l + m) + t == 40 else 14 if 3 * (l * l + m) + t == 41 else 17 if 3 * (l * l + m) + t == 42 else 12 if 3 * (l * l + m) + t == 43 else 19 if 3 * (l * l + m) + t == 45 else 16 if 3 * (l * l + m) + t == 46 else 0
def yq(h: Nat) -> Real:
    return (1) if h == 0 else (1) if h == 3 else (1) if h == 6 else (1) if h == 9 else (6) if h == 12 else (3) if h == 15 else (-1/2) if h == 18 else (-1/2) if h == 19 else (1) if h == 20 else (3) if h == 21 else (3) if h == 24 else (-3) if h == 25 else (45) if h == 27 else (-15) if h == 28 else (30) if h == 30 else (-3/2) if h == 33 else (-3/2) if h == 34 else (6) if h == 35 else (-3/2) if h == 36 else (-3/2) if h == 37 else (1) if h == 38 else (-3/2) if h == 39 else (-3/2) if h == 40 else (6) if h == 41 else (15) if h == 42 else (-15) if h == 43 else (15) if h == 45 else (-45) if h == 46 else 0
def fac(n: Nat) -> Real:
    return prod(real(j) + 1 for j in range(n))
def yN(l: Nat, m: Nat) -> Real:
    return sqrt((2 * real(l) + 1) * fac(l - m) / ((4 if m == 0 else 2) * pi * fac(l + m)))
@table(4, 7, 3)
def yc(l: Nat, m: Nat, t: Nat) -> Real:
    return yN(l, (l - m) + (m - l)) * yq(3 * (l * l + m) + t)
def mo(n: Nat, u: Real, v: Real) -> Real:
    return (1 if n == 0 else u if n == 1 else u * u + v if n == 2 else u * (u * u + 3 * v) if n == 3 else (u * u + 3 * v) ** 2 - 6 * v * v if n == 4
        else u * ((u * u + 5 * v) ** 2 - 10 * v * v) if n == 5 else u ** 4 * (u * u + 15 * v) + 15 * v * v * (3 * u * u + v) if n == 6
        else u * (u ** 4 * (u * u + 21 * v) + 105 * v * v * (u * u + v)) if n == 7 else u ** 8 + 28 * u ** 6 * v + 210 * u ** 4 * v ** 2 + 420 * u ** 2 * v ** 3 + 105 * v ** 4)
def mx(n: Nat) -> Nat: ...
def my(n: Nat) -> Nat: ...
def mz(n: Nat) -> Nat: ...
def mix(e: Nat, f: Nat) -> Nat: ...
def nex(a: Nat) -> Nat: ...
def nrd(a: Nat) -> Nat: ...
def nfn(a: Nat) -> Nat: ...
@table(50)
def md(n: Nat) -> Nat:
    return mx(n) + 2 * my(n) + mz(n)
assert all(all(6 < px(e) + py(e) + pz(e) + (px(f) + py(f) + pz(f)) or (py(e) + py(f)) % 2 == 1 or (mx(mix(e, f)) == px(e) + px(f) and 2 * my(mix(e, f)) == py(e) + py(f) and mz(mix(e, f)) == pz(e) + pz(f)) for f in range(20)) for e in range(20))
def bnm(e: Nat, m: Nat, D: Real) -> Real:
    return 1 if m == e else D ** e if m == 0 else real(e) * D ** (e - m)
def shm(e: Nat, m: Nat, X: Real, Z: Real) -> Real:
    return bnm(px(e), px(m), X) * bnm(pz(e), pz(m), Z) if py(e) == py(m) and px(m) <= px(e) and pz(m) <= pz(e) else 0
def ySh(l: Nat, m: Nat, e: Nat, X: Real, Z: Real) -> Real:
    return sum(yc(l, m, t) * shm(ym(l, m, t), e, X, Z) for t in range(yn(l, m)))
def g_d(w: Nat, a: Nat, b: Nat, kin: Nat, Ax: Real, Az: Real, Bx: Real, Bz: Real, Cx: Real, Cz: Real, k: Nat) -> Real:
    return (Ax - Bx) ** 2 + (Az - Bz) ** 2 if k == 0 else (Ax - Cx) ** 2 + (Az - Cz) ** 2 if k == 1 else (Bx - Cx) ** 2 + (Bz - Cz) ** 2
def g_dd(w: Nat, a: Nat, b: Nat, kin: Nat, Ax: Real, Az: Real, Bx: Real, Bz: Real, Cx: Real, Cz: Real, i: Nat, j: Nat) -> Nat:
    return dg(a, i) + dg(b, j) + 2 * kin
def g_v(w: Nat, a: Nat, b: Nat, kin: Nat, Ax: Real, Az: Real, Bx: Real, Bz: Real, Cx: Real, Cz: Real, i: Nat, j: Nat, t: Nat) -> Real:
    return 0.5 / (ex(a, i) + ex(b, j) + vb(w, t))
def g_K(w: Nat, a: Nat, b: Nat, kin: Nat, Ax: Real, Az: Real, Bx: Real, Bz: Real, Cx: Real, Cz: Real, i: Nat, j: Nat, t: Nat) -> Real:
    return vc(w, t) * (exp(-2 * g_v(w, a, b, kin, Ax, Az, Bx, Bz, Cx, Cz, i, j, t) * (ex(a, i) * (ex(b, j) * g_d(w, a, b, kin, Ax, Az, Bx, Bz, Cx, Cz, 0) + vb(w, t) * g_d(w, a, b, kin, Ax, Az, Bx, Bz, Cx, Cz, 1)) + vb(w, t) * ex(b, j) * g_d(w, a, b, kin, Ax, Az, Bx, Bz, Cx, Cz, 2))) * sqrt(2 * pi * g_v(w, a, b, kin, Ax, Az, Bx, Bz, Cx, Cz, i, j, t)) ** 3)
def g_ux(w: Nat, a: Nat, b: Nat, kin: Nat, Ax: Real, Az: Real, Bx: Real, Bz: Real, Cx: Real, Cz: Real, i: Nat, j: Nat, t: Nat) -> Real:
    return 2 * g_v(w, a, b, kin, Ax, Az, Bx, Bz, Cx, Cz, i, j, t) * (ex(b, j) * (Bx - Ax) + vb(w, t) * (Cx - Ax))
def g_uz(w: Nat, a: Nat, b: Nat, kin: Nat, Ax: Real, Az: Real, Bx: Real, Bz: Real, Cx: Real, Cz: Real, i: Nat, j: Nat, t: Nat) -> Real:
    return 2 * g_v(w, a, b, kin, Ax, Az, Bx, Bz, Cx, Cz, i, j, t) * (ex(b, j) * (Bz - Az) + vb(w, t) * (Cz - Az))
def g_X(w: Nat, a: Nat, b: Nat, kin: Nat, Ax: Real, Az: Real, Bx: Real, Bz: Real, Cx: Real, Cz: Real, i: Nat, j: Nat, n: Nat, t: Nat) -> Real:
    return mo(n, g_ux(w, a, b, kin, Ax, Az, Bx, Bz, Cx, Cz, i, j, t), g_v(w, a, b, kin, Ax, Az, Bx, Bz, Cx, Cz, i, j, t)) if n <= g_dd(w, a, b, kin, Ax, Az, Bx, Bz, Cx, Cz, i, j) else 0
def g_Z(w: Nat, a: Nat, b: Nat, kin: Nat, Ax: Real, Az: Real, Bx: Real, Bz: Real, Cx: Real, Cz: Real, i: Nat, j: Nat, n: Nat, t: Nat) -> Real:
    return mo(n, g_uz(w, a, b, kin, Ax, Az, Bx, Bz, Cx, Cz, i, j, t), g_v(w, a, b, kin, Ax, Az, Bx, Bz, Cx, Cz, i, j, t)) if n <= g_dd(w, a, b, kin, Ax, Az, Bx, Bz, Cx, Cz, i, j) else 0
def g_Y(w: Nat, a: Nat, b: Nat, kin: Nat, Ax: Real, Az: Real, Bx: Real, Bz: Real, Cx: Real, Cz: Real, i: Nat, j: Nat, n: Nat, t: Nat) -> Real:
    return g_K(w, a, b, kin, Ax, Az, Bx, Bz, Cx, Cz, i, j, t) * mo(2 * n, 0, g_v(w, a, b, kin, Ax, Az, Bx, Bz, Cx, Cz, i, j, t)) if 2 * n <= g_dd(w, a, b, kin, Ax, Az, Bx, Bz, Cx, Cz, i, j) else 0
def g_m3(w: Nat, a: Nat, b: Nat, kin: Nat, Ax: Real, Az: Real, Bx: Real, Bz: Real, Cx: Real, Cz: Real, i: Nat, j: Nat, p: Nat, q: Nat, r: Nat) -> Real:
    return sum(g_X(w, a, b, kin, Ax, Az, Bx, Bz, Cx, Cz, i, j, p, t) * g_Y(w, a, b, kin, Ax, Az, Bx, Bz, Cx, Cz, i, j, q, t) * g_Z(w, a, b, kin, Ax, Az, Bx, Bz, Cx, Cz, i, j, r, t) for t in range(vn(w)))
def g_m(w: Nat, a: Nat, b: Nat, kin: Nat, Ax: Real, Az: Real, Bx: Real, Bz: Real, Cx: Real, Cz: Real, i: Nat, j: Nat, n: Nat) -> Real:
    return g_m3(w, a, b, kin, Ax, Az, Bx, Bz, Cx, Cz, i, j, mx(n), my(n), mz(n)) if md(n) + 2 * kin <= g_dd(w, a, b, kin, Ax, Az, Bx, Bz, Cx, Cz, i, j) else 0
def g_mm(w: Nat, a: Nat, b: Nat, kin: Nat, Ax: Real, Az: Real, Bx: Real, Bz: Real, Cx: Real, Cz: Real, i: Nat, j: Nat, n: Nat) -> Real:
    return g_m3(w, a, b, kin, Ax, Az, Bx, Bz, Cx, Cz, i, j, mx(n) + 2, my(n), mz(n)) + g_m3(w, a, b, kin, Ax, Az, Bx, Bz, Cx, Cz, i, j, mx(n), my(n) + 1, mz(n)) + g_m3(w, a, b, kin, Ax, Az, Bx, Bz, Cx, Cz, i, j, mx(n), my(n), mz(n) + 2) if md(n) + 2 * kin <= g_dd(w, a, b, kin, Ax, Az, Bx, Bz, Cx, Cz, i, j) else 0
def g_s1(w: Nat, a: Nat, b: Nat, kin: Nat, Ax: Real, Az: Real, Bx: Real, Bz: Real, Cx: Real, Cz: Real, r: Nat, j: Nat, n: Nat) -> Real:
    return (sum(rc(a, r, i) * g_m(w, a, b, kin, Ax, Az, Bx, Bz, Cx, Cz, rlo(a, r) + i, j, n) for i in range(rn(a, r))) if kin == 0 else sum(rc(a, r, i) * ((2 * real(rl(a, r)) + 3) * ex(a, rlo(a, r) + i) * g_m(w, a, b, kin, Ax, Az, Bx, Bz, Cx, Cz, rlo(a, r) + i, j, n) - 2 * ex(a, rlo(a, r) + i) ** 2 * g_mm(w, a, b, kin, Ax, Az, Bx, Bz, Cx, Cz, rlo(a, r) + i, j, n)) for i in range(rn(a, r)))) if md(n) <= rl(a, r) + dg(b, j) else 0
def g_s2(w: Nat, a: Nat, b: Nat, kin: Nat, Ax: Real, Az: Real, Bx: Real, Bz: Real, Cx: Real, Cz: Real, r: Nat, q: Nat, n: Nat) -> Real:
    return sum(rc(b, q, j) * g_s1(w, a, b, kin, Ax, Az, Bx, Bz, Cx, Cz, r, rlo(b, q) + j, n) for j in range(rn(b, q))) if md(n) <= rl(a, r) + rl(b, q) else 0
def g_Sh(w: Nat, a: Nat, b: Nat, kin: Nat, Ax: Real, Az: Real, Bx: Real, Bz: Real, Cx: Real, Cz: Real, l: Nat, m: Nat, e: Nat) -> Real:
    return ySh(l, m, e, Ax - Bx, Az - Bz) if m <= 2 * l and e < NM(l) else 0
def g_e0(w: Nat, a: Nat, b: Nat, kin: Nat, Ax: Real, Az: Real, Bx: Real, Bz: Real, Cx: Real, Cz: Real, l: Nat, m: Nat, e: Nat, r: Nat, q: Nat) -> Real:
    return sum(g_Sh(w, a, b, kin, Ax, Az, Bx, Bz, Cx, Cz, l, m, f) * g_s2(w, a, b, kin, Ax, Az, Bx, Bz, Cx, Cz, r, q, mix(e, f)) if (py(e) + py(f)) % 2 == 0 else 0 for f in range(NM(l)))
def g_e(w: Nat, a: Nat, b: Nat, kin: Nat, Ax: Real, Az: Real, Bx: Real, Bz: Real, Cx: Real, Cz: Real, i: Nat, j: Nat) -> Real:
    return sum(yc(kl(a, i), km(a, i), t) * g_e0(w, a, b, kin, Ax, Az, Bx, Bz, Cx, Cz, kl(b, j), km(b, j), ym(kl(a, i), km(a, i), t), kr(a, i), kr(b, j)) for t in range(yn(kl(a, i), km(a, i))))
R0 = real(0)
def d_cen(k: Nat) -> Nat: ...
def loc(k: Nat) -> Nat: ...
def d_fcn(k: Nat) -> Nat: ...
def flo(k: Nat) -> Nat: ...
def off(c: Nat) -> Nat: ...
def d_dcs(c: Nat, k: Nat) -> Real: ...
def sd(s: Nat) -> Real: ...
def cen(k: Nat) -> Nat:
    return d_cen(k) % 3
def fcn(k: Nat) -> Nat:
    return d_fcn(k) % 3
def dcs(c: Nat, k: Nat) -> Real:
    return exp(d_dcs(c, k))
def crp(p: Real, q: Real, r: Real) -> Real:
    return pi * sqrt(pi / (p + q)) / (p * q) * boys(0, p * q / (p + q) * r)
def Dco(w: Nat, a: Nat, r: Nat, d2: Real) -> Real:
    @table(vn(w), rn(a, r))
    def p(t: Nat, i: Nat) -> Real:
        return vb(w, t) + ex(a, rlo(a, r) + i)
    @table(vn(w), rn(a, r))
    def z(t: Nat, i: Nat) -> Real:
        return ex(a, rlo(a, r) + i) / p(t, i)
    @table(vn(w), rn(a, r))
    def q(t: Nat, i: Nat) -> Real:
        return vc(w, t) * rc(a, r, i) * yc(0, 0, 0) * exp(-vb(w, t) * z(t, i) * d2)
    return sum(sum(sum(sum(q(t, i) * q(u, j) * crp(p(t, i), p(u, j), (z(t, i) - z(u, j)) ** 2 * d2) for j in range(rn(a, r))) for u in range(vn(w))) for i in range(rn(a, r))) for t in range(vn(w)))

def oc(t: Nat) -> Real: ...
def d_ob(t: Nat) -> Real: ...
@table(12)
def ob(t: Nat) -> Real:
    return d_ob(t) ** 2
def ogr(i: Nat) -> Real:
    return real(i) / 400000 + (real(i) / 600000) ** 16
def olo(a: Real, b: Real) -> Real:
    return sum(oc(t) * exp(-ob(t) * (b if 0 < oc(t) else a)) for t in range(12))
def ock(w: Real, b: Real) -> Real:
    return min(w - 0.001, w * (1.0002 * ((1 - 0.974 * erf(0.57 * b)) / b) + 0.0003) - 1)
assert all(0 < ock(olo(ogr(i) ** 2, ogr(i + 1) ** 2), ogr(i + 1)) for i in range(800000))
assert 3334 < sum(oc(t) if ob(t) == 0 else min(oc(t), 0) * exp(-ob(t) * ogr(800000) ** 2) for t in range(12))

def d_pj(a: Nat, t: Nat) -> Real: ...
def d_pb(a: Nat, t: Nat) -> Real: ...
def pn(a: Nat) -> Nat: ...
def pth(a: Nat) -> Real: ...
def d_pt(a: Nat) -> Real: ...
def pkap(a: Nat) -> Real: ...
def pdr(a: Nat) -> Real: ...
def pN(a: Nat) -> Nat: ...
def pD(a: Nat, c: Nat) -> Real: ...
def pw(a: Nat, c: Nat) -> Real: ...
def ph(a: Nat) -> Real: ...
def pl(a: Nat) -> Nat: ...
@table(cnt(0), 16)
def pj(a: Nat, t: Nat) -> Real:
    return exp(d_pj(a, t))
@table(cnt(0), 16)
def pb(a: Nat, t: Nat) -> Real:
    return exp(d_pb(a, t))
@table(cnt(0))
def pbt(a: Nat) -> Real:
    return exp(d_pt(a))
def cZ(c: Nat) -> Real:
    return 5 if c == 0 else 3 if c == 1 else 1
def cnu(c: Nat) -> Real:
    return 0.483 if c == 0 else 0.485 if c == 1 else 0.568
def Vq(a: Nat, u: Real) -> Real:
    return sum(vc(a, t) * exp(-vb(a, t) * u) for t in range(vn(a)))
def pgr(a: Nat, i: Nat) -> Real:
    return 0 if i == 0 else 0.000001 * exp((real(i) - 1) * pdr(a))
def glo(f: Nat, p: Real, b: Real) -> Real:
    return exp(-p * b ** 2) if f == 0 else 0
def qhi(f: Nat, p: Real, x: Real, b: Real) -> Real:
    return b ** 2 * exp(-p * x ** 2) if f == 0 else 2 / p * exp(-(p / 2) * x ** 2)
def Vlo(a: Nat, f: Nat, b: Real, s: Real) -> Real:
    return Vq(a, b ** 2 + s) if f == 0 else 0
def pup(c: Nat, i: Nat, f: Nat, x: Real, b: Real) -> Real:
    return 0 if i == 0 else 1.0002 * cZ(c) * ((1 - erf(cnu(c) * x)) / x) - (0.00006 / (8 * b ** 2) if f == 0 else 0)
def pJ(a: Nat, x: Real) -> Real:
    return 1 + sum(pj(a, t) * exp(-pb(a, t) * x ** 2) for t in range(pn(a)))
def pM(a: Nat, x: Real) -> Real:
    return 1 / pJ(a, x) ** 2 if pth(a) == 0 else cos(pth(a) * exp(-pbt(a) * x ** 2)) ** 2
def pmin(l: Real, p: Real, q: Real) -> Real:
    return min(l / p, l / q)
def pG(a: Nat, f: Nat, x: Real, b: Real) -> Real:
    return pmin(sum(pj(a, t) * (3 * pb(a, t) * glo(f, pb(a, t), b) - 2 * pb(a, t) ** 2 * qhi(f, pb(a, t), x, b)) for t in range(pn(a))), pJ(a, x), 1 + sum(pj(a, t) * glo(f, pb(a, t), b) for t in range(pn(a)))) if pth(a) == 0 else Vlo(pl(a), f, b, 0) * sin(pth(a) * glo(f, pbt(a), b)) ** 2 - 2 * (pbt(a) * pth(a)) ** 2 * qhi(f, 2 * pbt(a), x, b)
def pfo(v: Nat, w: Real, D: Real, m: Real, f: Nat, b: Real) -> Real:
    return max(0, 1 - w * m) * Vq(v, max(0, D - b) ** 2 if f == 0 else 0)
def pc1(a: Nat, i: Nat, f: Nat, x: Real, b: Real, m: Real) -> Real:
    return pup(2, i, f, x, b) + pfo(3, pw(a, 0), pD(a, 0), m, f, b) + pfo(4, pw(a, 1), pD(a, 1), m, f, b) - Vlo(a, f, b, ph(a) ** 2 / 2) * m - pG(a, f, x, b)
assert all(0 < pkap(c + 3) and all(pup(c, i, i - pN(c + 3), pgr(c + 3, i), pgr(c + 3, i + 1)) - Vlo(c + 3, i - pN(c + 3), pgr(c + 3, i + 1), 0) < pkap(c + 3) for i in range(pN(c + 3) + 2)) for c in range(2))
assert all(a < 5 or (0 < pkap(a) and 0 <= pth(a) and pth(a) < 1.57 and 0 < pw(a, 0) and 0 < pw(a, 1) and all(pc1(a, i, i - pN(a), pgr(a, i), pgr(a, i + 1), pM(a, pgr(a, i))) < pkap(a) for i in range(pN(a) + 2))) for a in range(cnt(3)))

def cvv(c: Nat) -> Real:
    return 1 / cnu(c) ** 2 - 1 / 0.6498
def cnn(a: Nat, c: Nat) -> Real:
    return 1 / sqrt(cvv(a) + cvv(c))
CC0 = -(10 * 0.974 * 0.57 + (25 * cnn(0, 0) + 9 * cnn(1, 1) + cnn(2, 2)) / 0.974) / sqrt(pi)

def jF0(s: Nat, t: Nat, k: Nat, p: Nat, q: Nat) -> Real: ...
def jX(s: Nat, p: Nat, q: Nat) -> Real: ...
def jK(s: Nat, t: Nat, c: Nat) -> Nat: ...
def jx(c: Nat, k: Nat) -> Nat: ...
def jrk(e: Nat) -> Nat: ...
def jcn(c: Nat) -> Nat: ...
@table(27)
def jl(p: Nat) -> Nat:
    return kl(fcn(p), flo(p))
@table(27)
def jm(p: Nat) -> Nat:
    return km(fcn(p), flo(p))
@table(27)
def jn(p: Nat) -> Nat:
    return yn(jl(p), jm(p))
@table(27, 3)
def jy(p: Nat, t: Nat) -> Nat:
    return ym(jl(p), jm(p), t)
@table(27)
def ja(p: Nat) -> Real:
    return ex(fcn(p), rlo(fcn(p), kr(fcn(p), flo(p))))
@table(27, 3)
def jc(p: Nat, t: Nat) -> Real:
    return rc(fcn(p), kr(fcn(p), flo(p)), 0) * yc(jl(p), jm(p), t)
assert all(fcn(p) < 2 and rn(fcn(p), kr(fcn(p), flo(p))) == 1 for p in range(27))
@table(27, 27)
def pcl(p: Nat, q: Nat) -> Nat:
    return (px(jy(p, 0)) + px(jy(q, 0))) % 2 + 2 * ((py(jy(p, 0)) + py(jy(q, 0))) % 2)
@table(729)
def jec(e: Nat) -> Nat:
    return pcl(e // 27, e % 27)
assert all(jrk(e) < jcn(jec(e)) and jx(jec(e), jrk(e)) == e for e in range(729))
assert all(all(jx(c, k) < 729 and jec(jx(c, k)) == c and jrk(jx(c, k)) == k for k in range(jcn(c))) for c in range(4))
def jz(s: Nat, p: Nat, ax: Nat) -> Real:
    return sd(s) if ax == 2 and fcn(p) == 1 else 0
@table(cnt(1), 3, 27, 27, 3, 3, 5)
def jE(s: Nat, ax: Nat, p: Nat, r: Nat, i: Nat, j: Nat, t: Nat) -> Real:
    return qm_product(ja(p), jz(s, p, ax), i, ja(r), jz(s, r, ax), j, t)
def jP(s: Nat, p: Nat, r: Nat) -> Real:
    return (ja(p) * jz(s, p, 2) + ja(r) * jz(s, r, 2)) / (ja(p) + ja(r))
def jraw(s: Nat, p: Nat, q: Nat, r: Nat, t: Nat) -> Real:
    a = ja(p) + ja(r)
    b = ja(q) + ja(t)
    m = a * b / (a + b)
    D = jP(s, p, r) - jP(s, q, t)
    K0 = sqrt(pi / (a + b)) ** 3
    @table(12)
    def al(w: Nat) -> Real:
        return m * ob(w) / (m + ob(w))
    @table(12)
    def K(w: Nat) -> Real:
        return K0 * oc(w) * sqrt(pi / (m + ob(w))) ** 3 * exp(-al(w) * D ** 2)
    def J(w: Nat, ax: Nat, X: Real, i: Nat, j: Nat, k: Nat, l: Nat) -> Real:
        return sum(jE(s, ax, p, r, i, j, u) * sum(jE(s, ax, q, t, k, l, v) * ((-1) ** v * qm_gauss_derivative(u + v, al(w), X)) for v in range(k + l + 1)) for u in range(i + j + 1))
    def I(i: Nat, j: Nat, k: Nat, l: Nat) -> Real:
        return sum(K(w) * (J(w, 0, 0, px(i), px(j), px(k), px(l)) * J(w, 1, 0, py(i), py(j), py(k), py(l)) * J(w, 2, D, pz(i), pz(j), pz(k), pz(l))) for w in range(12))
    return sum(sum(jc(p, i) * jc(r, j) * sum(sum(jc(q, k) * jc(t, l) * I(jy(p, i), jy(r, j), jy(q, k), jy(t, l)) for l in range(jn(t))) for k in range(jn(q))) for j in range(jn(r))) for i in range(jn(p)))
@table(cnt(1), 27, 27, 27, 27)
def jW0(s: Nat, p: Nat, q: Nat, r: Nat, t: Nat) -> Real:
    return jraw(s, p, q, r, t) if r <= p and t <= q and q <= p and pcl(p, q) == pcl(r, t) else 0
def jW1(s: Nat, p: Nat, q: Nat, r: Nat, t: Nat) -> Real:
    return jW0(s, p, q, r, t) if q <= p else jW0(s, q, p, t, r)
def jW2(s: Nat, p: Nat, q: Nat, r: Nat, t: Nat) -> Real:
    return jW1(s, p, q, r, t) if t <= q else jW1(s, p, t, r, q)
def jW3(s: Nat, p: Nat, q: Nat, r: Nat, t: Nat) -> Real:
    return jW2(s, p, q, r, t) if r <= p else jW2(s, r, q, p, t)
def jW4(s: Nat, e: Nat, f: Nat) -> Real:
    return jW3(s, e // 27, e % 27, f // 27, f % 27)
@table(cnt(1), 729, 269)
def jW(s: Nat, e: Nat, k: Nat) -> Real:
    return jW4(s, jx(jec(e), k), e) if k < jcn(jec(e)) else 0
@table(cnt(1), 3, cnt(2), 27, 27)
def jF1(s: Nat, t: Nat, k: Nat, p: Nat, q: Nat) -> Real:
    return sum(jF0(s, t, k, p, q + b) * jX(s, q + b, q) for b in range(27 - q)) if k < jK(s, t, pcl(p, q)) else 0
@table(cnt(1), 3, cnt(2), 27, 27)
def jF(s: Nat, t: Nat, k: Nat, p: Nat, q: Nat) -> Real:
    return sum(jF1(s, t, k, p + a, q) * jX(s, p + a, p) for a in range(27 - p)) if k < jK(s, t, pcl(p, q)) else 0
@table(cnt(1), 3, 27, 27, 27, 27)
def jD0(s: Nat, t: Nat, p: Nat, q: Nat, r: Nat, u: Nat) -> Real:
    return (sum(jF(s, t, k, p, q) * jF(s, t, k, r, u) for k in range(jK(s, t, pcl(p, q)))) if pcl(p, q) == pcl(r, u) else 0) if r <= p else 0
def jD(s: Nat, t: Nat, p: Nat, q: Nat, r: Nat, u: Nat) -> Real:
    return jD0(s, t, p, q, r, u) if r <= p else jD0(s, t, r, u, p, q)
def jA0(s: Nat, a: Nat, b: Nat, c: Nat, d: Nat) -> Real:
    return jD(s, 0, a, b, c, d) + jD(s, 1, c, a, b, d) - jD(s, 2, c, a, b, d) - 2 * jD(s, 2, d, a, b, c)
def jA1(s: Nat, e: Nat, f: Nat) -> Real:
    return jA0(s, e // 27, e % 27, f // 27, f % 27) + jA0(s, e % 27, e // 27, f % 27, f // 27)
@table(cnt(1), 729, 269)
def jA(s: Nat, e: Nat, k: Nat) -> Real:
    return jA1(s, e, jx(jec(e), k)) if k < jcn(jec(e)) else 0
def jB0(s: Nat, e: Nat, f: Nat) -> Real:
    return sum(jA(s, e, j) * jW(s, f, j) for j in range(jcn(jec(f))))
@table(cnt(1), 729, 269)
def jB(s: Nat, f: Nat, k: Nat) -> Real:
    return jB0(s, jx(jec(f), k), f) if k < jcn(jec(f)) else 0
@table(cnt(1), 729, 729)
def jG(s: Nat, e: Nat, f: Nat) -> Real:
    return jW4(s, e, f) - sum(jW(s, e, k) * jB(s, f, k) for k in range(jcn(jec(f)))) if jec(e) == jec(f) else 0
assert all(psd(729, lambda e, f: jG(s, e, f) - (0.1 ** 40 if e == f else 0)) for s in range(cnt(1)))
@table(cnt(1), 27, 27)
def jS(s: Nat, p: Nat, q: Nat) -> Real:
    return g_e(0, fcn(p), fcn(q), 0, 0, jz(s, p, 2), 0, jz(s, q, 2), 0, 0, flo(p), flo(q))
@table(cnt(1), 27, 27)
def jO(s: Nat, a: Nat, b: Nat) -> Real:
    return sum(sum(jS(s, t, u) * (2 * jD(s, 0, t, a, u, b) + 2 * jD(s, 0, a, t, b, u) - jD(s, 0, t, a, b, u) - jD(s, 0, a, t, u, b) - jD(s, 1, t, a, u, b) - 3 * jD(s, 2, t, a, u, b)) for u in range(27)) for t in range(27))
@table(cnt(1))
def jC(s: Nat) -> Real:
    return sum(sum(sum(sum(jD(s, 0, p, q, r, u) * (4 * jS(s, p, r) * jS(s, q, u) - 2 * jS(s, p, u) * jS(s, q, r)) for u in range(27)) for r in range(27)) for q in range(27)) for p in range(27))
def jL(s: Nat, k: Nat, a: Nat, b: Nat) -> Real:
    return jF(s, 1, k, a, b)
def jM(s: Nat, c: Nat) -> Nat:
    return (jK(s, 1, c) if jK(s, 1, c) < 20 else 20) if c < 2 else 0

def su(s: Nat, c: Nat) -> Real: ...
def tw(a: Nat, c: Nat) -> Real: ...
def vsh(g: Nat, c: Nat, k: Nat) -> Real: ...
def vK(g: Nat) -> Nat: ...
def vph(g: Nat, k: Nat, i: Nat) -> Real: ...
def stt(ty: Nat, c: Nat) -> Nat:
    return 3 if c == 0 else 4 if c == 1 else ty
@table(cnt(1), 2, 2)
def sDc(s: Nat, c: Nat, k: Nat) -> Real:
    return Dco(c + 3, k + 3, kr(k + 3, loc(135 + k)), 0 if c == k else sd(s) ** 2)
@table(cnt(1), 3)
def V000_d(s: Nat, k: Nat) -> Real:
    return (R0 - R0) ** 2 + (R0 - R0) ** 2 if k == 0 else (R0 - R0) ** 2 + (R0 - R0) ** 2 if k == 1 else (R0 - R0) ** 2 + (R0 - R0) ** 2
@table(cnt(1), nex(3), nex(3))
def V000_dd(s: Nat, i: Nat, j: Nat) -> Nat:
    return dg(3, i) + dg(3, j) + 2 * 0
@table(cnt(1), nex(3), nex(3), vn(3))
def V000_v(s: Nat, i: Nat, j: Nat, t: Nat) -> Real:
    return 0.5 / (ex(3, i) + ex(3, j) + vb(3, t))
@table(cnt(1), nex(3), nex(3), vn(3))
def V000_K(s: Nat, i: Nat, j: Nat, t: Nat) -> Real:
    return vc(3, t) * (exp(-2 * V000_v(s, i, j, t) * (ex(3, i) * (ex(3, j) * V000_d(s, 0) + vb(3, t) * V000_d(s, 1)) + vb(3, t) * ex(3, j) * V000_d(s, 2))) * sqrt(2 * pi * V000_v(s, i, j, t)) ** 3)
@table(cnt(1), nex(3), nex(3), vn(3))
def V000_ux(s: Nat, i: Nat, j: Nat, t: Nat) -> Real:
    return 2 * V000_v(s, i, j, t) * (ex(3, j) * (R0 - R0) + vb(3, t) * (R0 - R0))
@table(cnt(1), nex(3), nex(3), vn(3))
def V000_uz(s: Nat, i: Nat, j: Nat, t: Nat) -> Real:
    return 2 * V000_v(s, i, j, t) * (ex(3, j) * (R0 - R0) + vb(3, t) * (R0 - R0))
@table(cnt(1), nex(3), nex(3), 7, vn(3))
def V000_X(s: Nat, i: Nat, j: Nat, n: Nat, t: Nat) -> Real:
    return mo(n, V000_ux(s, i, j, t), V000_v(s, i, j, t)) if n <= V000_dd(s, i, j) else 0
@table(cnt(1), nex(3), nex(3), 7, vn(3))
def V000_Z(s: Nat, i: Nat, j: Nat, n: Nat, t: Nat) -> Real:
    return mo(n, V000_uz(s, i, j, t), V000_v(s, i, j, t)) if n <= V000_dd(s, i, j) else 0
@table(cnt(1), nex(3), nex(3), (7 + 1) // 2, vn(3))
def V000_Y(s: Nat, i: Nat, j: Nat, n: Nat, t: Nat) -> Real:
    return V000_K(s, i, j, t) * mo(2 * n, 0, V000_v(s, i, j, t)) if 2 * n <= V000_dd(s, i, j) else 0
def V000_m3(s: Nat, i: Nat, j: Nat, p: Nat, q: Nat, r: Nat) -> Real:
    return sum(V000_X(s, i, j, p, t) * V000_Y(s, i, j, q, t) * V000_Z(s, i, j, r, t) for t in range(vn(3)))
@table(cnt(1), nex(3), nex(3), 50)
def V000_m(s: Nat, i: Nat, j: Nat, n: Nat) -> Real:
    return V000_m3(s, i, j, mx(n), my(n), mz(n)) if md(n) + 2 * 0 <= V000_dd(s, i, j) else 0
def V000_mm(s: Nat, i: Nat, j: Nat, n: Nat) -> Real:
    return V000_m3(s, i, j, mx(n) + 2, my(n), mz(n)) + V000_m3(s, i, j, mx(n), my(n) + 1, mz(n)) + V000_m3(s, i, j, mx(n), my(n), mz(n) + 2) if md(n) + 2 * 0 <= V000_dd(s, i, j) else 0
@table(cnt(1), nrd(3), nex(3), 50)
def V000_s1(s: Nat, r: Nat, j: Nat, n: Nat) -> Real:
    return (sum(rc(3, r, i) * V000_m(s, rlo(3, r) + i, j, n) for i in range(rn(3, r))) if 0 == 0 else sum(rc(3, r, i) * ((2 * real(rl(3, r)) + 3) * ex(3, rlo(3, r) + i) * V000_m(s, rlo(3, r) + i, j, n) - 2 * ex(3, rlo(3, r) + i) ** 2 * V000_mm(s, rlo(3, r) + i, j, n)) for i in range(rn(3, r)))) if md(n) <= rl(3, r) + dg(3, j) else 0
@table(cnt(1), nrd(3), nrd(3), 50)
def V000_s2(s: Nat, r: Nat, q: Nat, n: Nat) -> Real:
    return sum(rc(3, q, j) * V000_s1(s, r, rlo(3, q) + j, n) for j in range(rn(3, q))) if md(n) <= rl(3, r) + rl(3, q) else 0
@table(cnt(1), 4, 7, 20)
def V000_Sh(s: Nat, l: Nat, m: Nat, e: Nat) -> Real:
    return ySh(l, m, e, R0 - R0, R0 - R0) if m <= 2 * l and e < NM(l) else 0
def V000_e0(s: Nat, l: Nat, m: Nat, e: Nat, r: Nat, q: Nat) -> Real:
    return sum(V000_Sh(s, l, m, f) * V000_s2(s, r, q, mix(e, f)) if (py(e) + py(f)) % 2 == 0 else 0 for f in range(NM(l)))
@table(cnt(1), nfn(3), nfn(3))
def V000_e(s: Nat, i: Nat, j: Nat) -> Real:
    return sum(yc(kl(3, i), km(3, i), t) * V000_e0(s, kl(3, j), km(3, j), ym(kl(3, i), km(3, i), t), kr(3, i), kr(3, j)) for t in range(yn(kl(3, i), km(3, i))))
@table(cnt(1), 3)
def V001_d(s: Nat, k: Nat) -> Real:
    return (R0 - R0) ** 2 + (R0 - sd(s)) ** 2 if k == 0 else (R0 - R0) ** 2 + (R0 - R0) ** 2 if k == 1 else (R0 - R0) ** 2 + (sd(s) - R0) ** 2
@table(cnt(1), nex(3), nex(4))
def V001_dd(s: Nat, i: Nat, j: Nat) -> Nat:
    return dg(3, i) + dg(4, j) + 2 * 0
@table(cnt(1), nex(3), nex(4), vn(3))
def V001_v(s: Nat, i: Nat, j: Nat, t: Nat) -> Real:
    return 0.5 / (ex(3, i) + ex(4, j) + vb(3, t))
@table(cnt(1), nex(3), nex(4), vn(3))
def V001_K(s: Nat, i: Nat, j: Nat, t: Nat) -> Real:
    return vc(3, t) * (exp(-2 * V001_v(s, i, j, t) * (ex(3, i) * (ex(4, j) * V001_d(s, 0) + vb(3, t) * V001_d(s, 1)) + vb(3, t) * ex(4, j) * V001_d(s, 2))) * sqrt(2 * pi * V001_v(s, i, j, t)) ** 3)
@table(cnt(1), nex(3), nex(4), vn(3))
def V001_ux(s: Nat, i: Nat, j: Nat, t: Nat) -> Real:
    return 2 * V001_v(s, i, j, t) * (ex(4, j) * (R0 - R0) + vb(3, t) * (R0 - R0))
@table(cnt(1), nex(3), nex(4), vn(3))
def V001_uz(s: Nat, i: Nat, j: Nat, t: Nat) -> Real:
    return 2 * V001_v(s, i, j, t) * (ex(4, j) * (sd(s) - R0) + vb(3, t) * (R0 - R0))
# Left out here: 22 repetitive lines, which define V001_X, V001_Z, V001_Y, V001_m3, V001_m, V001_mm, V001_s1, V001_s2.

@table(cnt(1), 4, 7, 20)
def V001_Sh(s: Nat, l: Nat, m: Nat, e: Nat) -> Real:
    return ySh(l, m, e, R0 - R0, R0 - sd(s)) if m <= 2 * l and e < NM(l) else 0
def V001_e0(s: Nat, l: Nat, m: Nat, e: Nat, r: Nat, q: Nat) -> Real:
    return sum(V001_Sh(s, l, m, f) * V001_s2(s, r, q, mix(e, f)) if (py(e) + py(f)) % 2 == 0 else 0 for f in range(NM(l)))
@table(cnt(1), nfn(3), nfn(4))
def V001_e(s: Nat, i: Nat, j: Nat) -> Real:
    return sum(yc(kl(3, i), km(3, i), t) * V001_e0(s, kl(4, j), km(4, j), ym(kl(3, i), km(3, i), t), kr(3, i), kr(4, j)) for t in range(yn(kl(3, i), km(3, i))))
@table(cnt(1), 3)
def V011_d(s: Nat, k: Nat) -> Real:
    return (R0 - R0) ** 2 + (sd(s) - sd(s)) ** 2 if k == 0 else (R0 - R0) ** 2 + (sd(s) - R0) ** 2 if k == 1 else (R0 - R0) ** 2 + (sd(s) - R0) ** 2
@table(cnt(1), nex(4), nex(4))
def V011_dd(s: Nat, i: Nat, j: Nat) -> Nat:
    return dg(4, i) + dg(4, j) + 2 * 0
@table(cnt(1), nex(4), nex(4), vn(3))
def V011_v(s: Nat, i: Nat, j: Nat, t: Nat) -> Real:
    return 0.5 / (ex(4, i) + ex(4, j) + vb(3, t))
@table(cnt(1), nex(4), nex(4), vn(3))
def V011_K(s: Nat, i: Nat, j: Nat, t: Nat) -> Real:
    return vc(3, t) * (exp(-2 * V011_v(s, i, j, t) * (ex(4, i) * (ex(4, j) * V011_d(s, 0) + vb(3, t) * V011_d(s, 1)) + vb(3, t) * ex(4, j) * V011_d(s, 2))) * sqrt(2 * pi * V011_v(s, i, j, t)) ** 3)
@table(cnt(1), nex(4), nex(4), vn(3))
def V011_ux(s: Nat, i: Nat, j: Nat, t: Nat) -> Real:
    return 2 * V011_v(s, i, j, t) * (ex(4, j) * (R0 - R0) + vb(3, t) * (R0 - R0))
@table(cnt(1), nex(4), nex(4), vn(3))
def V011_uz(s: Nat, i: Nat, j: Nat, t: Nat) -> Real:
    return 2 * V011_v(s, i, j, t) * (ex(4, j) * (sd(s) - sd(s)) + vb(3, t) * (R0 - sd(s)))
# Left out here: 22 repetitive lines, which define V011_X, V011_Z, V011_Y, V011_m3, V011_m, V011_mm, V011_s1, V011_s2.

@table(cnt(1), 4, 7, 20)
def V011_Sh(s: Nat, l: Nat, m: Nat, e: Nat) -> Real:
    return ySh(l, m, e, R0 - R0, sd(s) - sd(s)) if m <= 2 * l and e < NM(l) else 0
# Left out here: 149 repetitive lines, which define V011_e0, V011_e, V100_d, V100_dd, V100_v, V100_K, V100_ux, V100_uz, V100_X, V100_Z, V100_Y, V100_m3 and more.

@table(cnt(1), 3)
def MT00_d(s: Nat, k: Nat) -> Real:
    return (R0 - R0) ** 2 + (R0 - R0) ** 2 if k == 0 else (R0 - R0) ** 2 + (R0 - R0) ** 2 if k == 1 else (R0 - R0) ** 2 + (R0 - R0) ** 2
@table(cnt(1), nex(3), nex(3))
def MT00_dd(s: Nat, i: Nat, j: Nat) -> Nat:
    return dg(3, i) + dg(3, j) + 2 * 1
@table(cnt(1), nex(3), nex(3), vn(0))
def MT00_v(s: Nat, i: Nat, j: Nat, t: Nat) -> Real:
    return 0.5 / (ex(3, i) + ex(3, j) + vb(0, t))
@table(cnt(1), nex(3), nex(3), vn(0))
def MT00_K(s: Nat, i: Nat, j: Nat, t: Nat) -> Real:
    return vc(0, t) * (exp(-2 * MT00_v(s, i, j, t) * (ex(3, i) * (ex(3, j) * MT00_d(s, 0) + vb(0, t) * MT00_d(s, 1)) + vb(0, t) * ex(3, j) * MT00_d(s, 2))) * sqrt(2 * pi * MT00_v(s, i, j, t)) ** 3)
@table(cnt(1), nex(3), nex(3), vn(0))
def MT00_ux(s: Nat, i: Nat, j: Nat, t: Nat) -> Real:
    return 2 * MT00_v(s, i, j, t) * (ex(3, j) * (R0 - R0) + vb(0, t) * (R0 - R0))
@table(cnt(1), nex(3), nex(3), vn(0))
def MT00_uz(s: Nat, i: Nat, j: Nat, t: Nat) -> Real:
    return 2 * MT00_v(s, i, j, t) * (ex(3, j) * (R0 - R0) + vb(0, t) * (R0 - R0))
@table(cnt(1), nex(3), nex(3), 9, vn(0))
def MT00_X(s: Nat, i: Nat, j: Nat, n: Nat, t: Nat) -> Real:
    return mo(n, MT00_ux(s, i, j, t), MT00_v(s, i, j, t)) if n <= MT00_dd(s, i, j) else 0
@table(cnt(1), nex(3), nex(3), 9, vn(0))
def MT00_Z(s: Nat, i: Nat, j: Nat, n: Nat, t: Nat) -> Real:
    return mo(n, MT00_uz(s, i, j, t), MT00_v(s, i, j, t)) if n <= MT00_dd(s, i, j) else 0
@table(cnt(1), nex(3), nex(3), (9 + 1) // 2, vn(0))
def MT00_Y(s: Nat, i: Nat, j: Nat, n: Nat, t: Nat) -> Real:
    return MT00_K(s, i, j, t) * mo(2 * n, 0, MT00_v(s, i, j, t)) if 2 * n <= MT00_dd(s, i, j) else 0
def MT00_m3(s: Nat, i: Nat, j: Nat, p: Nat, q: Nat, r: Nat) -> Real:
    return sum(MT00_X(s, i, j, p, t) * MT00_Y(s, i, j, q, t) * MT00_Z(s, i, j, r, t) for t in range(vn(0)))
@table(cnt(1), nex(3), nex(3), 50)
def MT00_m(s: Nat, i: Nat, j: Nat, n: Nat) -> Real:
    return MT00_m3(s, i, j, mx(n), my(n), mz(n)) if md(n) + 2 * 1 <= MT00_dd(s, i, j) else 0
@table(cnt(1), nex(3), nex(3), 50)
def MT00_mm(s: Nat, i: Nat, j: Nat, n: Nat) -> Real:
    return MT00_m3(s, i, j, mx(n) + 2, my(n), mz(n)) + MT00_m3(s, i, j, mx(n), my(n) + 1, mz(n)) + MT00_m3(s, i, j, mx(n), my(n), mz(n) + 2) if md(n) + 2 * 1 <= MT00_dd(s, i, j) else 0
@table(cnt(1), nrd(3), nex(3), 50)
def MT00_s1(s: Nat, r: Nat, j: Nat, n: Nat) -> Real:
    return (sum(rc(3, r, i) * MT00_m(s, rlo(3, r) + i, j, n) for i in range(rn(3, r))) if 1 == 0 else sum(rc(3, r, i) * ((2 * real(rl(3, r)) + 3) * ex(3, rlo(3, r) + i) * MT00_m(s, rlo(3, r) + i, j, n) - 2 * ex(3, rlo(3, r) + i) ** 2 * MT00_mm(s, rlo(3, r) + i, j, n)) for i in range(rn(3, r)))) if md(n) <= rl(3, r) + dg(3, j) else 0
@table(cnt(1), nrd(3), nrd(3), 50)
def MT00_s2(s: Nat, r: Nat, q: Nat, n: Nat) -> Real:
    return sum(rc(3, q, j) * MT00_s1(s, r, rlo(3, q) + j, n) for j in range(rn(3, q))) if md(n) <= rl(3, r) + rl(3, q) else 0
@table(cnt(1), 4, 7, 20)
def MT00_Sh(s: Nat, l: Nat, m: Nat, e: Nat) -> Real:
    return ySh(l, m, e, R0 - R0, R0 - R0) if m <= 2 * l and e < NM(l) else 0
def MT00_e0(s: Nat, l: Nat, m: Nat, e: Nat, r: Nat, q: Nat) -> Real:
    return sum(MT00_Sh(s, l, m, f) * MT00_s2(s, r, q, mix(e, f)) if (py(e) + py(f)) % 2 == 0 else 0 for f in range(NM(l)))
@table(cnt(1), nfn(3), nfn(3))
def MT00_e(s: Nat, i: Nat, j: Nat) -> Real:
    return sum(yc(kl(3, i), km(3, i), t) * MT00_e0(s, kl(3, j), km(3, j), ym(kl(3, i), km(3, i), t), kr(3, i), kr(3, j)) for t in range(yn(kl(3, i), km(3, i))))
# Left out here: 90 repetitive lines, which define MT01_d, MT01_dd, MT01_v, MT01_K, MT01_ux, MT01_uz, MT01_X, MT01_Z, MT01_Y, MT01_m3, MT01_m, MT01_mm and more.

@table(cnt(1), 4, 7, 20)
def MT11_Sh(s: Nat, l: Nat, m: Nat, e: Nat) -> Real:
    return ySh(l, m, e, R0 - R0, sd(s) - sd(s)) if m <= 2 * l and e < NM(l) else 0
def MT11_e0(s: Nat, l: Nat, m: Nat, e: Nat, r: Nat, q: Nat) -> Real:
    return sum(MT11_Sh(s, l, m, f) * MT11_s2(s, r, q, mix(e, f)) if (py(e) + py(f)) % 2 == 0 else 0 for f in range(NM(l)))
@table(cnt(1), nfn(4), nfn(4))
def MT11_e(s: Nat, i: Nat, j: Nat) -> Real:
    return sum(yc(kl(4, i), km(4, i), t) * MT11_e0(s, kl(4, j), km(4, j), ym(kl(4, i), km(4, i), t), kr(4, i), kr(4, j)) for t in range(yn(kl(4, i), km(4, i))))
@table(cnt(1), 3)
def MS00_d(s: Nat, k: Nat) -> Real:
    return (R0 - R0) ** 2 + (R0 - R0) ** 2 if k == 0 else (R0 - R0) ** 2 + (R0 - R0) ** 2 if k == 1 else (R0 - R0) ** 2 + (R0 - R0) ** 2
@table(cnt(1), nex(3), nex(0))
def MS00_dd(s: Nat, i: Nat, j: Nat) -> Nat:
    return dg(3, i) + dg(0, j) + 2 * 0
@table(cnt(1), nex(3), nex(0), vn(0))
def MS00_v(s: Nat, i: Nat, j: Nat, t: Nat) -> Real:
    return 0.5 / (ex(3, i) + ex(0, j) + vb(0, t))
@table(cnt(1), nex(3), nex(0), vn(0))
def MS00_K(s: Nat, i: Nat, j: Nat, t: Nat) -> Real:
    return vc(0, t) * (exp(-2 * MS00_v(s, i, j, t) * (ex(3, i) * (ex(0, j) * MS00_d(s, 0) + vb(0, t) * MS00_d(s, 1)) + vb(0, t) * ex(0, j) * MS00_d(s, 2))) * sqrt(2 * pi * MS00_v(s, i, j, t)) ** 3)
@table(cnt(1), nex(3), nex(0), vn(0))
def MS00_ux(s: Nat, i: Nat, j: Nat, t: Nat) -> Real:
    return 2 * MS00_v(s, i, j, t) * (ex(0, j) * (R0 - R0) + vb(0, t) * (R0 - R0))
@table(cnt(1), nex(3), nex(0), vn(0))
def MS00_uz(s: Nat, i: Nat, j: Nat, t: Nat) -> Real:
    return 2 * MS00_v(s, i, j, t) * (ex(0, j) * (R0 - R0) + vb(0, t) * (R0 - R0))
@table(cnt(1), nex(3), nex(0), 6, vn(0))
def MS00_X(s: Nat, i: Nat, j: Nat, n: Nat, t: Nat) -> Real:
    return mo(n, MS00_ux(s, i, j, t), MS00_v(s, i, j, t)) if n <= MS00_dd(s, i, j) else 0
@table(cnt(1), nex(3), nex(0), 6, vn(0))
def MS00_Z(s: Nat, i: Nat, j: Nat, n: Nat, t: Nat) -> Real:
    return mo(n, MS00_uz(s, i, j, t), MS00_v(s, i, j, t)) if n <= MS00_dd(s, i, j) else 0
@table(cnt(1), nex(3), nex(0), (6 + 1) // 2, vn(0))
def MS00_Y(s: Nat, i: Nat, j: Nat, n: Nat, t: Nat) -> Real:
    return MS00_K(s, i, j, t) * mo(2 * n, 0, MS00_v(s, i, j, t)) if 2 * n <= MS00_dd(s, i, j) else 0
def MS00_m3(s: Nat, i: Nat, j: Nat, p: Nat, q: Nat, r: Nat) -> Real:
    return sum(MS00_X(s, i, j, p, t) * MS00_Y(s, i, j, q, t) * MS00_Z(s, i, j, r, t) for t in range(vn(0)))
@table(cnt(1), nex(3), nex(0), 34)
def MS00_m(s: Nat, i: Nat, j: Nat, n: Nat) -> Real:
    return MS00_m3(s, i, j, mx(n), my(n), mz(n)) if md(n) + 2 * 0 <= MS00_dd(s, i, j) else 0
def MS00_mm(s: Nat, i: Nat, j: Nat, n: Nat) -> Real:
    return MS00_m3(s, i, j, mx(n) + 2, my(n), mz(n)) + MS00_m3(s, i, j, mx(n), my(n) + 1, mz(n)) + MS00_m3(s, i, j, mx(n), my(n), mz(n) + 2) if md(n) + 2 * 0 <= MS00_dd(s, i, j) else 0
@table(cnt(1), nrd(3), nex(0), 34)
def MS00_s1(s: Nat, r: Nat, j: Nat, n: Nat) -> Real:
    return (sum(rc(3, r, i) * MS00_m(s, rlo(3, r) + i, j, n) for i in range(rn(3, r))) if 0 == 0 else sum(rc(3, r, i) * ((2 * real(rl(3, r)) + 3) * ex(3, rlo(3, r) + i) * MS00_m(s, rlo(3, r) + i, j, n) - 2 * ex(3, rlo(3, r) + i) ** 2 * MS00_mm(s, rlo(3, r) + i, j, n)) for i in range(rn(3, r)))) if md(n) <= rl(3, r) + dg(0, j) else 0
@table(cnt(1), nrd(3), nrd(0), 34)
def MS00_s2(s: Nat, r: Nat, q: Nat, n: Nat) -> Real:
    return sum(rc(0, q, j) * MS00_s1(s, r, rlo(0, q) + j, n) for j in range(rn(0, q))) if md(n) <= rl(3, r) + rl(0, q) else 0
@table(cnt(1), 4, 7, 20)
def MS00_Sh(s: Nat, l: Nat, m: Nat, e: Nat) -> Real:
    return ySh(l, m, e, R0 - R0, R0 - R0) if m <= 2 * l and e < NM(l) else 0
def MS00_e0(s: Nat, l: Nat, m: Nat, e: Nat, r: Nat, q: Nat) -> Real:
    return sum(MS00_Sh(s, l, m, f) * MS00_s2(s, r, q, mix(e, f)) if (py(e) + py(f)) % 2 == 0 else 0 for f in range(NM(l)))
@table(cnt(1), nfn(3), nfn(0))
def MS00_e(s: Nat, i: Nat, j: Nat) -> Real:
    return sum(yc(kl(3, i), km(3, i), t) * MS00_e0(s, kl(0, j), km(0, j), ym(kl(3, i), km(3, i), t), kr(3, i), kr(0, j)) for t in range(yn(kl(3, i), km(3, i))))
# Left out here: 40 repetitive lines, which define MS01_d, MS01_dd, MS01_v, MS01_K, MS01_ux, MS01_uz, MS01_X, MS01_Z, MS01_Y, MS01_m3, MS01_m, MS01_mm and more.

@table(cnt(1), 4, 7, 20)
def MS01_Sh(s: Nat, l: Nat, m: Nat, e: Nat) -> Real:
    return ySh(l, m, e, R0 - R0, sd(s) - R0) if m <= 2 * l and e < NM(l) else 0
# Left out here: 93 repetitive lines, which define MS01_e0, MS01_e, MS10_d, MS10_dd, MS10_v, MS10_K, MS10_ux, MS10_uz, MS10_X, MS10_Z, MS10_Y, MS10_m3 and more.

@table(cnt(1), 4, 7, 20)
def MS11_Sh(s: Nat, l: Nat, m: Nat, e: Nat) -> Real:
    return ySh(l, m, e, R0 - R0, sd(s) - sd(s)) if m <= 2 * l and e < NM(l) else 0
def MS11_e0(s: Nat, l: Nat, m: Nat, e: Nat, r: Nat, q: Nat) -> Real:
    return sum(MS11_Sh(s, l, m, f) * MS11_s2(s, r, q, mix(e, f)) if (py(e) + py(f)) % 2 == 0 else 0 for f in range(NM(l)))
@table(cnt(1), nfn(4), nfn(1))
def MS11_e(s: Nat, i: Nat, j: Nat) -> Real:
    return sum(yc(kl(4, i), km(4, i), t) * MS11_e0(s, kl(1, j), km(1, j), ym(kl(4, i), km(4, i), t), kr(4, i), kr(1, j)) for t in range(yn(kl(4, i), km(4, i))))
@table(cnt(1), 3)
def MF00_d(s: Nat, k: Nat) -> Real:
    return (R0 - R0) ** 2 + (R0 - R0) ** 2 if k == 0 else (R0 - R0) ** 2 + (R0 - R0) ** 2 if k == 1 else (R0 - R0) ** 2 + (R0 - R0) ** 2
@table(cnt(1), nex(0), nex(0))
def MF00_dd(s: Nat, i: Nat, j: Nat) -> Nat:
    return dg(0, i) + dg(0, j) + 2 * 0
@table(cnt(1), nex(0), nex(0), vn(0))
def MF00_v(s: Nat, i: Nat, j: Nat, t: Nat) -> Real:
    return 0.5 / (ex(0, i) + ex(0, j) + vb(0, t))
@table(cnt(1), nex(0), nex(0), vn(0))
def MF00_K(s: Nat, i: Nat, j: Nat, t: Nat) -> Real:
    return vc(0, t) * (exp(-2 * MF00_v(s, i, j, t) * (ex(0, i) * (ex(0, j) * MF00_d(s, 0) + vb(0, t) * MF00_d(s, 1)) + vb(0, t) * ex(0, j) * MF00_d(s, 2))) * sqrt(2 * pi * MF00_v(s, i, j, t)) ** 3)
@table(cnt(1), nex(0), nex(0), vn(0))
def MF00_ux(s: Nat, i: Nat, j: Nat, t: Nat) -> Real:
    return 2 * MF00_v(s, i, j, t) * (ex(0, j) * (R0 - R0) + vb(0, t) * (R0 - R0))
@table(cnt(1), nex(0), nex(0), vn(0))
def MF00_uz(s: Nat, i: Nat, j: Nat, t: Nat) -> Real:
    return 2 * MF00_v(s, i, j, t) * (ex(0, j) * (R0 - R0) + vb(0, t) * (R0 - R0))
@table(cnt(1), nex(0), nex(0), 5, vn(0))
def MF00_X(s: Nat, i: Nat, j: Nat, n: Nat, t: Nat) -> Real:
    return mo(n, MF00_ux(s, i, j, t), MF00_v(s, i, j, t)) if n <= MF00_dd(s, i, j) else 0
@table(cnt(1), nex(0), nex(0), 5, vn(0))
def MF00_Z(s: Nat, i: Nat, j: Nat, n: Nat, t: Nat) -> Real:
    return mo(n, MF00_uz(s, i, j, t), MF00_v(s, i, j, t)) if n <= MF00_dd(s, i, j) else 0
@table(cnt(1), nex(0), nex(0), (5 + 1) // 2, vn(0))
def MF00_Y(s: Nat, i: Nat, j: Nat, n: Nat, t: Nat) -> Real:
    return MF00_K(s, i, j, t) * mo(2 * n, 0, MF00_v(s, i, j, t)) if 2 * n <= MF00_dd(s, i, j) else 0
def MF00_m3(s: Nat, i: Nat, j: Nat, p: Nat, q: Nat, r: Nat) -> Real:
    return sum(MF00_X(s, i, j, p, t) * MF00_Y(s, i, j, q, t) * MF00_Z(s, i, j, r, t) for t in range(vn(0)))
@table(cnt(1), nex(0), nex(0), 22)
def MF00_m(s: Nat, i: Nat, j: Nat, n: Nat) -> Real:
    return MF00_m3(s, i, j, mx(n), my(n), mz(n)) if md(n) + 2 * 0 <= MF00_dd(s, i, j) else 0
def MF00_mm(s: Nat, i: Nat, j: Nat, n: Nat) -> Real:
    return MF00_m3(s, i, j, mx(n) + 2, my(n), mz(n)) + MF00_m3(s, i, j, mx(n), my(n) + 1, mz(n)) + MF00_m3(s, i, j, mx(n), my(n), mz(n) + 2) if md(n) + 2 * 0 <= MF00_dd(s, i, j) else 0
@table(cnt(1), nrd(0), nex(0), 22)
def MF00_s1(s: Nat, r: Nat, j: Nat, n: Nat) -> Real:
    return (sum(rc(0, r, i) * MF00_m(s, rlo(0, r) + i, j, n) for i in range(rn(0, r))) if 0 == 0 else sum(rc(0, r, i) * ((2 * real(rl(0, r)) + 3) * ex(0, rlo(0, r) + i) * MF00_m(s, rlo(0, r) + i, j, n) - 2 * ex(0, rlo(0, r) + i) ** 2 * MF00_mm(s, rlo(0, r) + i, j, n)) for i in range(rn(0, r)))) if md(n) <= rl(0, r) + dg(0, j) else 0
@table(cnt(1), nrd(0), nrd(0), 22)
def MF00_s2(s: Nat, r: Nat, q: Nat, n: Nat) -> Real:
    return sum(rc(0, q, j) * MF00_s1(s, r, rlo(0, q) + j, n) for j in range(rn(0, q))) if md(n) <= rl(0, r) + rl(0, q) else 0
@table(cnt(1), 4, 7, 20)
def MF00_Sh(s: Nat, l: Nat, m: Nat, e: Nat) -> Real:
    return ySh(l, m, e, R0 - R0, R0 - R0) if m <= 2 * l and e < NM(l) else 0
def MF00_e0(s: Nat, l: Nat, m: Nat, e: Nat, r: Nat, q: Nat) -> Real:
    return sum(MF00_Sh(s, l, m, f) * MF00_s2(s, r, q, mix(e, f)) if (py(e) + py(f)) % 2 == 0 else 0 for f in range(NM(l)))
# Left out here: 99 repetitive lines, which define MF00_e, MF01_d, MF01_dd, MF01_v, MF01_K, MF01_ux, MF01_uz, MF01_X, MF01_Z, MF01_Y, MF01_m3, MF01_m and more.

def vert(g: Nat, s: Nat, ty: Nat, x: Real, z: Real) -> Real:
    @table(3)
    def V002_d(k: Nat) -> Real:
        return (R0 - x) ** 2 + (R0 - z) ** 2 if k == 0 else (R0 - R0) ** 2 + (R0 - R0) ** 2 if k == 1 else (x - R0) ** 2 + (z - R0) ** 2
    @table(nex(3), nex(ty))
    def V002_dd(i: Nat, j: Nat) -> Nat:
        return dg(3, i) + dg(ty, j) + 2 * 0
    @table(nex(3), nex(ty), vn(3))
    def V002_v(i: Nat, j: Nat, t: Nat) -> Real:
        return 0.5 / (ex(3, i) + ex(ty, j) + vb(3, t))
    @table(nex(3), nex(ty), vn(3))
    def V002_K(i: Nat, j: Nat, t: Nat) -> Real:
        return vc(3, t) * (exp(-2 * V002_v(i, j, t) * (ex(3, i) * (ex(ty, j) * V002_d(0) + vb(3, t) * V002_d(1)) + vb(3, t) * ex(ty, j) * V002_d(2))) * sqrt(2 * pi * V002_v(i, j, t)) ** 3)
    @table(nex(3), nex(ty), vn(3))
    def V002_ux(i: Nat, j: Nat, t: Nat) -> Real:
        return 2 * V002_v(i, j, t) * (ex(ty, j) * (x - R0) + vb(3, t) * (R0 - R0))
    @table(nex(3), nex(ty), vn(3))
    def V002_uz(i: Nat, j: Nat, t: Nat) -> Real:
        return 2 * V002_v(i, j, t) * (ex(ty, j) * (z - R0) + vb(3, t) * (R0 - R0))
    @table(nex(3), nex(ty), 6, vn(3))
    def V002_X(i: Nat, j: Nat, n: Nat, t: Nat) -> Real:
        return mo(n, V002_ux(i, j, t), V002_v(i, j, t)) if n <= V002_dd(i, j) else 0
    @table(nex(3), nex(ty), 6, vn(3))
    def V002_Z(i: Nat, j: Nat, n: Nat, t: Nat) -> Real:
        return mo(n, V002_uz(i, j, t), V002_v(i, j, t)) if n <= V002_dd(i, j) else 0
    @table(nex(3), nex(ty), (6 + 1) // 2, vn(3))
    def V002_Y(i: Nat, j: Nat, n: Nat, t: Nat) -> Real:
        return V002_K(i, j, t) * mo(2 * n, 0, V002_v(i, j, t)) if 2 * n <= V002_dd(i, j) else 0
    def V002_m3(i: Nat, j: Nat, p: Nat, q: Nat, r: Nat) -> Real:
        return sum(V002_X(i, j, p, t) * V002_Y(i, j, q, t) * V002_Z(i, j, r, t) for t in range(vn(3)))
    @table(nex(3), nex(ty), 34)
    def V002_m(i: Nat, j: Nat, n: Nat) -> Real:
        return V002_m3(i, j, mx(n), my(n), mz(n)) if md(n) + 2 * 0 <= V002_dd(i, j) else 0
    def V002_mm(i: Nat, j: Nat, n: Nat) -> Real:
        return V002_m3(i, j, mx(n) + 2, my(n), mz(n)) + V002_m3(i, j, mx(n), my(n) + 1, mz(n)) + V002_m3(i, j, mx(n), my(n), mz(n) + 2) if md(n) + 2 * 0 <= V002_dd(i, j) else 0
    @table(nrd(3), nex(ty), 34)
    def V002_s1(r: Nat, j: Nat, n: Nat) -> Real:
        return (sum(rc(3, r, i) * V002_m(rlo(3, r) + i, j, n) for i in range(rn(3, r))) if 0 == 0 else sum(rc(3, r, i) * ((2 * real(rl(3, r)) + 3) * ex(3, rlo(3, r) + i) * V002_m(rlo(3, r) + i, j, n) - 2 * ex(3, rlo(3, r) + i) ** 2 * V002_mm(rlo(3, r) + i, j, n)) for i in range(rn(3, r)))) if md(n) <= rl(3, r) + dg(ty, j) else 0
    @table(nrd(3), nrd(ty), 34)
    def V002_s2(r: Nat, q: Nat, n: Nat) -> Real:
        return sum(rc(ty, q, j) * V002_s1(r, rlo(ty, q) + j, n) for j in range(rn(ty, q))) if md(n) <= rl(3, r) + rl(ty, q) else 0
    @table(4, 7, 20)
    def V002_Sh(l: Nat, m: Nat, e: Nat) -> Real:
        return ySh(l, m, e, R0 - x, R0 - z) if m <= 2 * l and e < NM(l) else 0
    def V002_e0(l: Nat, m: Nat, e: Nat, r: Nat, q: Nat) -> Real:
        return sum(V002_Sh(l, m, f) * V002_s2(r, q, mix(e, f)) if (py(e) + py(f)) % 2 == 0 else 0 for f in range(NM(l)))
    @table(nfn(3), nfn(ty))
    def V002_e(i: Nat, j: Nat) -> Real:
        return sum(yc(kl(3, i), km(3, i), t) * V002_e0(kl(ty, j), km(ty, j), ym(kl(3, i), km(3, i), t), kr(3, i), kr(ty, j)) for t in range(yn(kl(3, i), km(3, i))))
    @table(3)
    def V012_d(k: Nat) -> Real:
        return (R0 - x) ** 2 + (sd(s) - z) ** 2 if k == 0 else (R0 - R0) ** 2 + (sd(s) - R0) ** 2 if k == 1 else (x - R0) ** 2 + (z - R0) ** 2
    @table(nex(4), nex(ty))
    def V012_dd(i: Nat, j: Nat) -> Nat:
        return dg(4, i) + dg(ty, j) + 2 * 0
    @table(nex(4), nex(ty), vn(3))
    def V012_v(i: Nat, j: Nat, t: Nat) -> Real:
        return 0.5 / (ex(4, i) + ex(ty, j) + vb(3, t))
    @table(nex(4), nex(ty), vn(3))
    def V012_K(i: Nat, j: Nat, t: Nat) -> Real:
        return vc(3, t) * (exp(-2 * V012_v(i, j, t) * (ex(4, i) * (ex(ty, j) * V012_d(0) + vb(3, t) * V012_d(1)) + vb(3, t) * ex(ty, j) * V012_d(2))) * sqrt(2 * pi * V012_v(i, j, t)) ** 3)
    @table(nex(4), nex(ty), vn(3))
    def V012_ux(i: Nat, j: Nat, t: Nat) -> Real:
        return 2 * V012_v(i, j, t) * (ex(ty, j) * (x - R0) + vb(3, t) * (R0 - R0))
    @table(nex(4), nex(ty), vn(3))
    def V012_uz(i: Nat, j: Nat, t: Nat) -> Real:
        return 2 * V012_v(i, j, t) * (ex(ty, j) * (z - sd(s)) + vb(3, t) * (R0 - sd(s)))
    @table(nex(4), nex(ty), 6, vn(3))
    def V012_X(i: Nat, j: Nat, n: Nat, t: Nat) -> Real:
        return mo(n, V012_ux(i, j, t), V012_v(i, j, t)) if n <= V012_dd(i, j) else 0
    @table(nex(4), nex(ty), 6, vn(3))
    def V012_Z(i: Nat, j: Nat, n: Nat, t: Nat) -> Real:
        return mo(n, V012_uz(i, j, t), V012_v(i, j, t)) if n <= V012_dd(i, j) else 0
    @table(nex(4), nex(ty), (6 + 1) // 2, vn(3))
    def V012_Y(i: Nat, j: Nat, n: Nat, t: Nat) -> Real:
        return V012_K(i, j, t) * mo(2 * n, 0, V012_v(i, j, t)) if 2 * n <= V012_dd(i, j) else 0
    def V012_m3(i: Nat, j: Nat, p: Nat, q: Nat, r: Nat) -> Real:
        return sum(V012_X(i, j, p, t) * V012_Y(i, j, q, t) * V012_Z(i, j, r, t) for t in range(vn(3)))
    @table(nex(4), nex(ty), 34)
    def V012_m(i: Nat, j: Nat, n: Nat) -> Real:
        return V012_m3(i, j, mx(n), my(n), mz(n)) if md(n) + 2 * 0 <= V012_dd(i, j) else 0
    def V012_mm(i: Nat, j: Nat, n: Nat) -> Real:
        return V012_m3(i, j, mx(n) + 2, my(n), mz(n)) + V012_m3(i, j, mx(n), my(n) + 1, mz(n)) + V012_m3(i, j, mx(n), my(n), mz(n) + 2) if md(n) + 2 * 0 <= V012_dd(i, j) else 0
    @table(nrd(4), nex(ty), 34)
    def V012_s1(r: Nat, j: Nat, n: Nat) -> Real:
        return (sum(rc(4, r, i) * V012_m(rlo(4, r) + i, j, n) for i in range(rn(4, r))) if 0 == 0 else sum(rc(4, r, i) * ((2 * real(rl(4, r)) + 3) * ex(4, rlo(4, r) + i) * V012_m(rlo(4, r) + i, j, n) - 2 * ex(4, rlo(4, r) + i) ** 2 * V012_mm(rlo(4, r) + i, j, n)) for i in range(rn(4, r)))) if md(n) <= rl(4, r) + dg(ty, j) else 0
    @table(nrd(4), nrd(ty), 34)
    def V012_s2(r: Nat, q: Nat, n: Nat) -> Real:
        return sum(rc(ty, q, j) * V012_s1(r, rlo(ty, q) + j, n) for j in range(rn(ty, q))) if md(n) <= rl(4, r) + rl(ty, q) else 0
    @table(4, 7, 20)
    def V012_Sh(l: Nat, m: Nat, e: Nat) -> Real:
        return ySh(l, m, e, R0 - x, sd(s) - z) if m <= 2 * l and e < NM(l) else 0
    def V012_e0(l: Nat, m: Nat, e: Nat, r: Nat, q: Nat) -> Real:
        return sum(V012_Sh(l, m, f) * V012_s2(r, q, mix(e, f)) if (py(e) + py(f)) % 2 == 0 else 0 for f in range(NM(l)))
    @table(nfn(4), nfn(ty))
    def V012_e(i: Nat, j: Nat) -> Real:
        return sum(yc(kl(4, i), km(4, i), t) * V012_e0(kl(ty, j), km(ty, j), ym(kl(4, i), km(4, i), t), kr(4, i), kr(ty, j)) for t in range(yn(kl(4, i), km(4, i))))
    @table(3)
    def V022_d(k: Nat) -> Real:
        return (x - x) ** 2 + (z - z) ** 2 if k == 0 else (x - R0) ** 2 + (z - R0) ** 2 if k == 1 else (x - R0) ** 2 + (z - R0) ** 2
    @table(nex(ty), nex(ty))
    def V022_dd(i: Nat, j: Nat) -> Nat:
        return dg(ty, i) + dg(ty, j) + 2 * 0
    @table(nex(ty), nex(ty), vn(3))
    def V022_v(i: Nat, j: Nat, t: Nat) -> Real:
        return 0.5 / (ex(ty, i) + ex(ty, j) + vb(3, t))
    @table(nex(ty), nex(ty), vn(3))
    def V022_K(i: Nat, j: Nat, t: Nat) -> Real:
        return vc(3, t) * (exp(-2 * V022_v(i, j, t) * (ex(ty, i) * (ex(ty, j) * V022_d(0) + vb(3, t) * V022_d(1)) + vb(3, t) * ex(ty, j) * V022_d(2))) * sqrt(2 * pi * V022_v(i, j, t)) ** 3)
    @table(nex(ty), nex(ty), vn(3))
    def V022_ux(i: Nat, j: Nat, t: Nat) -> Real:
        return 2 * V022_v(i, j, t) * (ex(ty, j) * (x - x) + vb(3, t) * (R0 - x))
    @table(nex(ty), nex(ty), vn(3))
    def V022_uz(i: Nat, j: Nat, t: Nat) -> Real:
        return 2 * V022_v(i, j, t) * (ex(ty, j) * (z - z) + vb(3, t) * (R0 - z))
    @table(nex(ty), nex(ty), 5, vn(3))
    def V022_X(i: Nat, j: Nat, n: Nat, t: Nat) -> Real:
        return mo(n, V022_ux(i, j, t), V022_v(i, j, t)) if n <= V022_dd(i, j) else 0
    @table(nex(ty), nex(ty), 5, vn(3))
    def V022_Z(i: Nat, j: Nat, n: Nat, t: Nat) -> Real:
        return mo(n, V022_uz(i, j, t), V022_v(i, j, t)) if n <= V022_dd(i, j) else 0
    @table(nex(ty), nex(ty), (5 + 1) // 2, vn(3))
    def V022_Y(i: Nat, j: Nat, n: Nat, t: Nat) -> Real:
        return V022_K(i, j, t) * mo(2 * n, 0, V022_v(i, j, t)) if 2 * n <= V022_dd(i, j) else 0
    def V022_m3(i: Nat, j: Nat, p: Nat, q: Nat, r: Nat) -> Real:
        return sum(V022_X(i, j, p, t) * V022_Y(i, j, q, t) * V022_Z(i, j, r, t) for t in range(vn(3)))
    @table(nex(ty), nex(ty), 22)
    def V022_m(i: Nat, j: Nat, n: Nat) -> Real:
        return V022_m3(i, j, mx(n), my(n), mz(n)) if md(n) + 2 * 0 <= V022_dd(i, j) else 0
    def V022_mm(i: Nat, j: Nat, n: Nat) -> Real:
        return V022_m3(i, j, mx(n) + 2, my(n), mz(n)) + V022_m3(i, j, mx(n), my(n) + 1, mz(n)) + V022_m3(i, j, mx(n), my(n), mz(n) + 2) if md(n) + 2 * 0 <= V022_dd(i, j) else 0
    @table(nrd(ty), nex(ty), 22)
    def V022_s1(r: Nat, j: Nat, n: Nat) -> Real:
        return (sum(rc(ty, r, i) * V022_m(rlo(ty, r) + i, j, n) for i in range(rn(ty, r))) if 0 == 0 else sum(rc(ty, r, i) * ((2 * real(rl(ty, r)) + 3) * ex(ty, rlo(ty, r) + i) * V022_m(rlo(ty, r) + i, j, n) - 2 * ex(ty, rlo(ty, r) + i) ** 2 * V022_mm(rlo(ty, r) + i, j, n)) for i in range(rn(ty, r)))) if md(n) <= rl(ty, r) + dg(ty, j) else 0
    @table(nrd(ty), nrd(ty), 22)
    def V022_s2(r: Nat, q: Nat, n: Nat) -> Real:
        return sum(rc(ty, q, j) * V022_s1(r, rlo(ty, q) + j, n) for j in range(rn(ty, q))) if md(n) <= rl(ty, r) + rl(ty, q) else 0
    @table(4, 7, 20)
    def V022_Sh(l: Nat, m: Nat, e: Nat) -> Real:
        return ySh(l, m, e, x - x, z - z) if m <= 2 * l and e < NM(l) else 0
    def V022_e0(l: Nat, m: Nat, e: Nat, r: Nat, q: Nat) -> Real:
        return sum(V022_Sh(l, m, f) * V022_s2(r, q, mix(e, f)) if (py(e) + py(f)) % 2 == 0 else 0 for f in range(NM(l)))
    @table(nfn(ty), nfn(ty))
    def V022_e(i: Nat, j: Nat) -> Real:
        return sum(yc(kl(ty, i), km(ty, i), t) * V022_e0(kl(ty, j), km(ty, j), ym(kl(ty, i), km(ty, i), t), kr(ty, i), kr(ty, j)) for t in range(yn(kl(ty, i), km(ty, i))))
    @table(137, 137)
    def V0(i: Nat, j: Nat) -> Real:
        return ((V000_e(s, loc(i), loc(j)) if cen(j) == 0 else V001_e(s, loc(i), loc(j)) if cen(j) == 1 else V002_e(loc(i), loc(j))) if cen(i) == 0 else (V001_e(s, loc(j), loc(i)) if cen(j) == 0 else V011_e(s, loc(i), loc(j)) if cen(j) == 1 else V012_e(loc(i), loc(j))) if cen(i) == 1 else (V002_e(loc(j), loc(i)) if cen(j) == 0 else V012_e(loc(j), loc(i)) if cen(j) == 1 else V022_e(loc(i), loc(j))))
    @table(3)
    def V102_d(k: Nat) -> Real:
        return (R0 - x) ** 2 + (R0 - z) ** 2 if k == 0 else (R0 - R0) ** 2 + (R0 - sd(s)) ** 2 if k == 1 else (x - R0) ** 2 + (z - sd(s)) ** 2
    @table(nex(3), nex(ty))
    def V102_dd(i: Nat, j: Nat) -> Nat:
        return dg(3, i) + dg(ty, j) + 2 * 0
    @table(nex(3), nex(ty), vn(4))
    def V102_v(i: Nat, j: Nat, t: Nat) -> Real:
        return 0.5 / (ex(3, i) + ex(ty, j) + vb(4, t))
    @table(nex(3), nex(ty), vn(4))
    def V102_K(i: Nat, j: Nat, t: Nat) -> Real:
        return vc(4, t) * (exp(-2 * V102_v(i, j, t) * (ex(3, i) * (ex(ty, j) * V102_d(0) + vb(4, t) * V102_d(1)) + vb(4, t) * ex(ty, j) * V102_d(2))) * sqrt(2 * pi * V102_v(i, j, t)) ** 3)
    @table(nex(3), nex(ty), vn(4))
    def V102_ux(i: Nat, j: Nat, t: Nat) -> Real:
        return 2 * V102_v(i, j, t) * (ex(ty, j) * (x - R0) + vb(4, t) * (R0 - R0))
    @table(nex(3), nex(ty), vn(4))
    def V102_uz(i: Nat, j: Nat, t: Nat) -> Real:
        return 2 * V102_v(i, j, t) * (ex(ty, j) * (z - R0) + vb(4, t) * (sd(s) - R0))
    @table(nex(3), nex(ty), 6, vn(4))
    def V102_X(i: Nat, j: Nat, n: Nat, t: Nat) -> Real:
        return mo(n, V102_ux(i, j, t), V102_v(i, j, t)) if n <= V102_dd(i, j) else 0
    @table(nex(3), nex(ty), 6, vn(4))
    def V102_Z(i: Nat, j: Nat, n: Nat, t: Nat) -> Real:
        return mo(n, V102_uz(i, j, t), V102_v(i, j, t)) if n <= V102_dd(i, j) else 0
    @table(nex(3), nex(ty), (6 + 1) // 2, vn(4))
    def V102_Y(i: Nat, j: Nat, n: Nat, t: Nat) -> Real:
        return V102_K(i, j, t) * mo(2 * n, 0, V102_v(i, j, t)) if 2 * n <= V102_dd(i, j) else 0
    def V102_m3(i: Nat, j: Nat, p: Nat, q: Nat, r: Nat) -> Real:
        return sum(V102_X(i, j, p, t) * V102_Y(i, j, q, t) * V102_Z(i, j, r, t) for t in range(vn(4)))
    @table(nex(3), nex(ty), 34)
    def V102_m(i: Nat, j: Nat, n: Nat) -> Real:
        return V102_m3(i, j, mx(n), my(n), mz(n)) if md(n) + 2 * 0 <= V102_dd(i, j) else 0
    def V102_mm(i: Nat, j: Nat, n: Nat) -> Real:
        return V102_m3(i, j, mx(n) + 2, my(n), mz(n)) + V102_m3(i, j, mx(n), my(n) + 1, mz(n)) + V102_m3(i, j, mx(n), my(n), mz(n) + 2) if md(n) + 2 * 0 <= V102_dd(i, j) else 0
    @table(nrd(3), nex(ty), 34)
    def V102_s1(r: Nat, j: Nat, n: Nat) -> Real:
        return (sum(rc(3, r, i) * V102_m(rlo(3, r) + i, j, n) for i in range(rn(3, r))) if 0 == 0 else sum(rc(3, r, i) * ((2 * real(rl(3, r)) + 3) * ex(3, rlo(3, r) + i) * V102_m(rlo(3, r) + i, j, n) - 2 * ex(3, rlo(3, r) + i) ** 2 * V102_mm(rlo(3, r) + i, j, n)) for i in range(rn(3, r)))) if md(n) <= rl(3, r) + dg(ty, j) else 0
    @table(nrd(3), nrd(ty), 34)
    def V102_s2(r: Nat, q: Nat, n: Nat) -> Real:
        return sum(rc(ty, q, j) * V102_s1(r, rlo(ty, q) + j, n) for j in range(rn(ty, q))) if md(n) <= rl(3, r) + rl(ty, q) else 0
    @table(4, 7, 20)
    def V102_Sh(l: Nat, m: Nat, e: Nat) -> Real:
        return ySh(l, m, e, R0 - x, R0 - z) if m <= 2 * l and e < NM(l) else 0
    def V102_e0(l: Nat, m: Nat, e: Nat, r: Nat, q: Nat) -> Real:
        return sum(V102_Sh(l, m, f) * V102_s2(r, q, mix(e, f)) if (py(e) + py(f)) % 2 == 0 else 0 for f in range(NM(l)))
    @table(nfn(3), nfn(ty))
    def V102_e(i: Nat, j: Nat) -> Real:
        return sum(yc(kl(3, i), km(3, i), t) * V102_e0(kl(ty, j), km(ty, j), ym(kl(3, i), km(3, i), t), kr(3, i), kr(ty, j)) for t in range(yn(kl(3, i), km(3, i))))
    @table(3)
    def V112_d(k: Nat) -> Real:
        return (R0 - x) ** 2 + (sd(s) - z) ** 2 if k == 0 else (R0 - R0) ** 2 + (sd(s) - sd(s)) ** 2 if k == 1 else (x - R0) ** 2 + (z - sd(s)) ** 2
    @table(nex(4), nex(ty))
    def V112_dd(i: Nat, j: Nat) -> Nat:
        return dg(4, i) + dg(ty, j) + 2 * 0
    @table(nex(4), nex(ty), vn(4))
    def V112_v(i: Nat, j: Nat, t: Nat) -> Real:
        return 0.5 / (ex(4, i) + ex(ty, j) + vb(4, t))
    @table(nex(4), nex(ty), vn(4))
    def V112_K(i: Nat, j: Nat, t: Nat) -> Real:
        return vc(4, t) * (exp(-2 * V112_v(i, j, t) * (ex(4, i) * (ex(ty, j) * V112_d(0) + vb(4, t) * V112_d(1)) + vb(4, t) * ex(ty, j) * V112_d(2))) * sqrt(2 * pi * V112_v(i, j, t)) ** 3)
    @table(nex(4), nex(ty), vn(4))
    def V112_ux(i: Nat, j: Nat, t: Nat) -> Real:
        return 2 * V112_v(i, j, t) * (ex(ty, j) * (x - R0) + vb(4, t) * (R0 - R0))
    @table(nex(4), nex(ty), vn(4))
    def V112_uz(i: Nat, j: Nat, t: Nat) -> Real:
        return 2 * V112_v(i, j, t) * (ex(ty, j) * (z - sd(s)) + vb(4, t) * (sd(s) - sd(s)))
    @table(nex(4), nex(ty), 6, vn(4))
    def V112_X(i: Nat, j: Nat, n: Nat, t: Nat) -> Real:
        return mo(n, V112_ux(i, j, t), V112_v(i, j, t)) if n <= V112_dd(i, j) else 0
    … (20 more lines like those above)
    def V112_Sh(l: Nat, m: Nat, e: Nat) -> Real:
        return ySh(l, m, e, R0 - x, sd(s) - z) if m <= 2 * l and e < NM(l) else 0
    def V112_e0(l: Nat, m: Nat, e: Nat, r: Nat, q: Nat) -> Real:
        return sum(V112_Sh(l, m, f) * V112_s2(r, q, mix(e, f)) if (py(e) + py(f)) % 2 == 0 else 0 for f in range(NM(l)))
    @table(nfn(4), nfn(ty))
    def V112_e(i: Nat, j: Nat) -> Real:
        return sum(yc(kl(4, i), km(4, i), t) * V112_e0(kl(ty, j), km(ty, j), ym(kl(4, i), km(4, i), t), kr(4, i), kr(ty, j)) for t in range(yn(kl(4, i), km(4, i))))
    @table(3)
    def V122_d(k: Nat) -> Real:
        return (x - x) ** 2 + (z - z) ** 2 if k == 0 else (x - R0) ** 2 + (z - sd(s)) ** 2 if k == 1 else (x - R0) ** 2 + (z - sd(s)) ** 2
    @table(nex(ty), nex(ty))
    def V122_dd(i: Nat, j: Nat) -> Nat:
        return dg(ty, i) + dg(ty, j) + 2 * 0
    @table(nex(ty), nex(ty), vn(4))
    def V122_v(i: Nat, j: Nat, t: Nat) -> Real:
        return 0.5 / (ex(ty, i) + ex(ty, j) + vb(4, t))
    @table(nex(ty), nex(ty), vn(4))
    def V122_K(i: Nat, j: Nat, t: Nat) -> Real:
        return vc(4, t) * (exp(-2 * V122_v(i, j, t) * (ex(ty, i) * (ex(ty, j) * V122_d(0) + vb(4, t) * V122_d(1)) + vb(4, t) * ex(ty, j) * V122_d(2))) * sqrt(2 * pi * V122_v(i, j, t)) ** 3)
    @table(nex(ty), nex(ty), vn(4))
    def V122_ux(i: Nat, j: Nat, t: Nat) -> Real:
        return 2 * V122_v(i, j, t) * (ex(ty, j) * (x - x) + vb(4, t) * (R0 - x))
    @table(nex(ty), nex(ty), vn(4))
    def V122_uz(i: Nat, j: Nat, t: Nat) -> Real:
        return 2 * V122_v(i, j, t) * (ex(ty, j) * (z - z) + vb(4, t) * (sd(s) - z))
    @table(nex(ty), nex(ty), 5, vn(4))
    def V122_X(i: Nat, j: Nat, n: Nat, t: Nat) -> Real:
        return mo(n, V122_ux(i, j, t), V122_v(i, j, t)) if n <= V122_dd(i, j) else 0
    @table(nex(ty), nex(ty), 5, vn(4))
    def V122_Z(i: Nat, j: Nat, n: Nat, t: Nat) -> Real:
        return mo(n, V122_uz(i, j, t), V122_v(i, j, t)) if n <= V122_dd(i, j) else 0
    @table(nex(ty), nex(ty), (5 + 1) // 2, vn(4))
    def V122_Y(i: Nat, j: Nat, n: Nat, t: Nat) -> Real:
        return V122_K(i, j, t) * mo(2 * n, 0, V122_v(i, j, t)) if 2 * n <= V122_dd(i, j) else 0
    def V122_m3(i: Nat, j: Nat, p: Nat, q: Nat, r: Nat) -> Real:
        return sum(V122_X(i, j, p, t) * V122_Y(i, j, q, t) * V122_Z(i, j, r, t) for t in range(vn(4)))
    @table(nex(ty), nex(ty), 22)
    def V122_m(i: Nat, j: Nat, n: Nat) -> Real:
        return V122_m3(i, j, mx(n), my(n), mz(n)) if md(n) + 2 * 0 <= V122_dd(i, j) else 0
    def V122_mm(i: Nat, j: Nat, n: Nat) -> Real:
        return V122_m3(i, j, mx(n) + 2, my(n), mz(n)) + V122_m3(i, j, mx(n), my(n) + 1, mz(n)) + V122_m3(i, j, mx(n), my(n), mz(n) + 2) if md(n) + 2 * 0 <= V122_dd(i, j) else 0
    @table(nrd(ty), nex(ty), 22)
    def V122_s1(r: Nat, j: Nat, n: Nat) -> Real:
        return (sum(rc(ty, r, i) * V122_m(rlo(ty, r) + i, j, n) for i in range(rn(ty, r))) if 0 == 0 else sum(rc(ty, r, i) * ((2 * real(rl(ty, r)) + 3) * ex(ty, rlo(ty, r) + i) * V122_m(rlo(ty, r) + i, j, n) - 2 * ex(ty, rlo(ty, r) + i) ** 2 * V122_mm(rlo(ty, r) + i, j, n)) for i in range(rn(ty, r)))) if md(n) <= rl(ty, r) + dg(ty, j) else 0
    @table(nrd(ty), nrd(ty), 22)
    def V122_s2(r: Nat, q: Nat, n: Nat) -> Real:
        return sum(rc(ty, q, j) * V122_s1(r, rlo(ty, q) + j, n) for j in range(rn(ty, q))) if md(n) <= rl(ty, r) + rl(ty, q) else 0
    @table(4, 7, 20)
    def V122_Sh(l: Nat, m: Nat, e: Nat) -> Real:
        return ySh(l, m, e, x - x, z - z) if m <= 2 * l and e < NM(l) else 0
    def V122_e0(l: Nat, m: Nat, e: Nat, r: Nat, q: Nat) -> Real:
        return sum(V122_Sh(l, m, f) * V122_s2(r, q, mix(e, f)) if (py(e) + py(f)) % 2 == 0 else 0 for f in range(NM(l)))
    @table(nfn(ty), nfn(ty))
    def V122_e(i: Nat, j: Nat) -> Real:
        return sum(yc(kl(ty, i), km(ty, i), t) * V122_e0(kl(ty, j), km(ty, j), ym(kl(ty, i), km(ty, i), t), kr(ty, i), kr(ty, j)) for t in range(yn(kl(ty, i), km(ty, i))))
    @table(137, 137)
    def V1(i: Nat, j: Nat) -> Real:
        return ((V100_e(s, loc(i), loc(j)) if cen(j) == 0 else V101_e(s, loc(i), loc(j)) if cen(j) == 1 else V102_e(loc(i), loc(j))) if cen(i) == 0 else (V101_e(s, loc(j), loc(i)) if cen(j) == 0 else V111_e(s, loc(i), loc(j)) if cen(j) == 1 else V112_e(loc(i), loc(j))) if cen(i) == 1 else (V102_e(loc(j), loc(i)) if cen(j) == 0 else V112_e(loc(j), loc(i)) if cen(j) == 1 else V122_e(loc(i), loc(j))))
    @table(3)
    def V200_d(k: Nat) -> Real:
        return (R0 - R0) ** 2 + (R0 - R0) ** 2 if k == 0 else (R0 - x) ** 2 + (R0 - z) ** 2 if k == 1 else (R0 - x) ** 2 + (R0 - z) ** 2
    @table(nex(3), nex(3))
    def V200_dd(i: Nat, j: Nat) -> Nat:
        return dg(3, i) + dg(3, j) + 2 * 0
    @table(nex(3), nex(3), vn(ty))
    def V200_v(i: Nat, j: Nat, t: Nat) -> Real:
        return 0.5 / (ex(3, i) + ex(3, j) + vb(ty, t))
    @table(nex(3), nex(3), vn(ty))
    def V200_K(i: Nat, j: Nat, t: Nat) -> Real:
        return vc(ty, t) * (exp(-2 * V200_v(i, j, t) * (ex(3, i) * (ex(3, j) * V200_d(0) + vb(ty, t) * V200_d(1)) + vb(ty, t) * ex(3, j) * V200_d(2))) * sqrt(2 * pi * V200_v(i, j, t)) ** 3)
    @table(nex(3), nex(3), vn(ty))
    def V200_ux(i: Nat, j: Nat, t: Nat) -> Real:
        return 2 * V200_v(i, j, t) * (ex(3, j) * (R0 - R0) + vb(ty, t) * (x - R0))
    @table(nex(3), nex(3), vn(ty))
    def V200_uz(i: Nat, j: Nat, t: Nat) -> Real:
        return 2 * V200_v(i, j, t) * (ex(3, j) * (R0 - R0) + vb(ty, t) * (z - R0))
    @table(nex(3), nex(3), 7, vn(ty))
    def V200_X(i: Nat, j: Nat, n: Nat, t: Nat) -> Real:
        return mo(n, V200_ux(i, j, t), V200_v(i, j, t)) if n <= V200_dd(i, j) else 0
    @table(nex(3), nex(3), 7, vn(ty))
    def V200_Z(i: Nat, j: Nat, n: Nat, t: Nat) -> Real:
        return mo(n, V200_uz(i, j, t), V200_v(i, j, t)) if n <= V200_dd(i, j) else 0
    @table(nex(3), nex(3), (7 + 1) // 2, vn(ty))
    def V200_Y(i: Nat, j: Nat, n: Nat, t: Nat) -> Real:
        return V200_K(i, j, t) * mo(2 * n, 0, V200_v(i, j, t)) if 2 * n <= V200_dd(i, j) else 0
    def V200_m3(i: Nat, j: Nat, p: Nat, q: Nat, r: Nat) -> Real:
        return sum(V200_X(i, j, p, t) * V200_Y(i, j, q, t) * V200_Z(i, j, r, t) for t in range(vn(ty)))
    @table(nex(3), nex(3), 50)
    def V200_m(i: Nat, j: Nat, n: Nat) -> Real:
        return V200_m3(i, j, mx(n), my(n), mz(n)) if md(n) + 2 * 0 <= V200_dd(i, j) else 0
    def V200_mm(i: Nat, j: Nat, n: Nat) -> Real:
        return V200_m3(i, j, mx(n) + 2, my(n), mz(n)) + V200_m3(i, j, mx(n), my(n) + 1, mz(n)) + V200_m3(i, j, mx(n), my(n), mz(n) + 2) if md(n) + 2 * 0 <= V200_dd(i, j) else 0
    @table(nrd(3), nex(3), 50)
    def V200_s1(r: Nat, j: Nat, n: Nat) -> Real:
        return (sum(rc(3, r, i) * V200_m(rlo(3, r) + i, j, n) for i in range(rn(3, r))) if 0 == 0 else sum(rc(3, r, i) * ((2 * real(rl(3, r)) + 3) * ex(3, rlo(3, r) + i) * V200_m(rlo(3, r) + i, j, n) - 2 * ex(3, rlo(3, r) + i) ** 2 * V200_mm(rlo(3, r) + i, j, n)) for i in range(rn(3, r)))) if md(n) <= rl(3, r) + dg(3, j) else 0
    @table(nrd(3), nrd(3), 50)
    def V200_s2(r: Nat, q: Nat, n: Nat) -> Real:
        return sum(rc(3, q, j) * V200_s1(r, rlo(3, q) + j, n) for j in range(rn(3, q))) if md(n) <= rl(3, r) + rl(3, q) else 0
    @table(4, 7, 20)
    def V200_Sh(l: Nat, m: Nat, e: Nat) -> Real:
        return ySh(l, m, e, R0 - R0, R0 - R0) if m <= 2 * l and e < NM(l) else 0
    def V200_e0(l: Nat, m: Nat, e: Nat, r: Nat, q: Nat) -> Real:
        return sum(V200_Sh(l, m, f) * V200_s2(r, q, mix(e, f)) if (py(e) + py(f)) % 2 == 0 else 0 for f in range(NM(l)))
    @table(nfn(3), nfn(3))
    def V200_e(i: Nat, j: Nat) -> Real:
        return sum(yc(kl(3, i), km(3, i), t) * V200_e0(kl(3, j), km(3, j), ym(kl(3, i), km(3, i), t), kr(3, i), kr(3, j)) for t in range(yn(kl(3, i), km(3, i))))
    @table(3)
    def V201_d(k: Nat) -> Real:
        return (R0 - R0) ** 2 + (R0 - sd(s)) ** 2 if k == 0 else (R0 - x) ** 2 + (R0 - z) ** 2 if k == 1 else (R0 - x) ** 2 + (sd(s) - z) ** 2
    @table(nex(3), nex(4))
    def V201_dd(i: Nat, j: Nat) -> Nat:
        return dg(3, i) + dg(4, j) + 2 * 0
    @table(nex(3), nex(4), vn(ty))
    def V201_v(i: Nat, j: Nat, t: Nat) -> Real:
        return 0.5 / (ex(3, i) + ex(4, j) + vb(ty, t))
    @table(nex(3), nex(4), vn(ty))
    def V201_K(i: Nat, j: Nat, t: Nat) -> Real:
        return vc(ty, t) * (exp(-2 * V201_v(i, j, t) * (ex(3, i) * (ex(4, j) * V201_d(0) + vb(ty, t) * V201_d(1)) + vb(ty, t) * ex(4, j) * V201_d(2))) * sqrt(2 * pi * V201_v(i, j, t)) ** 3)
    @table(nex(3), nex(4), vn(ty))
    def V201_ux(i: Nat, j: Nat, t: Nat) -> Real:
        return 2 * V201_v(i, j, t) * (ex(4, j) * (R0 - R0) + vb(ty, t) * (x - R0))
    @table(nex(3), nex(4), vn(ty))
    def V201_uz(i: Nat, j: Nat, t: Nat) -> Real:
        return 2 * V201_v(i, j, t) * (ex(4, j) * (sd(s) - R0) + vb(ty, t) * (z - R0))
    @table(nex(3), nex(4), 7, vn(ty))
    def V201_X(i: Nat, j: Nat, n: Nat, t: Nat) -> Real:
        return mo(n, V201_ux(i, j, t), V201_v(i, j, t)) if n <= V201_dd(i, j) else 0
    @table(nex(3), nex(4), 7, vn(ty))
    def V201_Z(i: Nat, j: Nat, n: Nat, t: Nat) -> Real:
        return mo(n, V201_uz(i, j, t), V201_v(i, j, t)) if n <= V201_dd(i, j) else 0
    @table(nex(3), nex(4), (7 + 1) // 2, vn(ty))
    def V201_Y(i: Nat, j: Nat, n: Nat, t: Nat) -> Real:
        return V201_K(i, j, t) * mo(2 * n, 0, V201_v(i, j, t)) if 2 * n <= V201_dd(i, j) else 0
    def V201_m3(i: Nat, j: Nat, p: Nat, q: Nat, r: Nat) -> Real:
        return sum(V201_X(i, j, p, t) * V201_Y(i, j, q, t) * V201_Z(i, j, r, t) for t in range(vn(ty)))
    @table(nex(3), nex(4), 50)
    def V201_m(i: Nat, j: Nat, n: Nat) -> Real:
        return V201_m3(i, j, mx(n), my(n), mz(n)) if md(n) + 2 * 0 <= V201_dd(i, j) else 0
    def V201_mm(i: Nat, j: Nat, n: Nat) -> Real:
        return V201_m3(i, j, mx(n) + 2, my(n), mz(n)) + V201_m3(i, j, mx(n), my(n) + 1, mz(n)) + V201_m3(i, j, mx(n), my(n), mz(n) + 2) if md(n) + 2 * 0 <= V201_dd(i, j) else 0
    @table(nrd(3), nex(4), 50)
    def V201_s1(r: Nat, j: Nat, n: Nat) -> Real:
        return (sum(rc(3, r, i) * V201_m(rlo(3, r) + i, j, n) for i in range(rn(3, r))) if 0 == 0 else sum(rc(3, r, i) * ((2 * real(rl(3, r)) + 3) * ex(3, rlo(3, r) + i) * V201_m(rlo(3, r) + i, j, n) - 2 * ex(3, rlo(3, r) + i) ** 2 * V201_mm(rlo(3, r) + i, j, n)) for i in range(rn(3, r)))) if md(n) <= rl(3, r) + dg(4, j) else 0
    @table(nrd(3), nrd(4), 50)
    def V201_s2(r: Nat, q: Nat, n: Nat) -> Real:
        return sum(rc(4, q, j) * V201_s1(r, rlo(4, q) + j, n) for j in range(rn(4, q))) if md(n) <= rl(3, r) + rl(4, q) else 0
    @table(4, 7, 20)
    def V201_Sh(l: Nat, m: Nat, e: Nat) -> Real:
        return ySh(l, m, e, R0 - R0, R0 - sd(s)) if m <= 2 * l and e < NM(l) else 0
    def V201_e0(l: Nat, m: Nat, e: Nat, r: Nat, q: Nat) -> Real:
        return sum(V201_Sh(l, m, f) * V201_s2(r, q, mix(e, f)) if (py(e) + py(f)) % 2 == 0 else 0 for f in range(NM(l)))
    @table(nfn(3), nfn(4))
    def V201_e(i: Nat, j: Nat) -> Real:
        return sum(yc(kl(3, i), km(3, i), t) * V201_e0(kl(4, j), km(4, j), ym(kl(3, i), km(3, i), t), kr(3, i), kr(4, j)) for t in range(yn(kl(3, i), km(3, i))))
    @table(3)
    def V202_d(k: Nat) -> Real:
        return (R0 - x) ** 2 + (R0 - z) ** 2 if k == 0 else (R0 - x) ** 2 + (R0 - z) ** 2 if k == 1 else (x - x) ** 2 + (z - z) ** 2
    @table(nex(3), nex(ty))
    def V202_dd(i: Nat, j: Nat) -> Nat:
        return dg(3, i) + dg(ty, j) + 2 * 0
    @table(nex(3), nex(ty), vn(ty))
    def V202_v(i: Nat, j: Nat, t: Nat) -> Real:
        return 0.5 / (ex(3, i) + ex(ty, j) + vb(ty, t))
    @table(nex(3), nex(ty), vn(ty))
    def V202_K(i: Nat, j: Nat, t: Nat) -> Real:
        return vc(ty, t) * (exp(-2 * V202_v(i, j, t) * (ex(3, i) * (ex(ty, j) * V202_d(0) + vb(ty, t) * V202_d(1)) + vb(ty, t) * ex(ty, j) * V202_d(2))) * sqrt(2 * pi * V202_v(i, j, t)) ** 3)
    @table(nex(3), nex(ty), vn(ty))
    def V202_ux(i: Nat, j: Nat, t: Nat) -> Real:
        return 2 * V202_v(i, j, t) * (ex(ty, j) * (x - R0) + vb(ty, t) * (x - R0))
    @table(nex(3), nex(ty), vn(ty))
    def V202_uz(i: Nat, j: Nat, t: Nat) -> Real:
        return 2 * V202_v(i, j, t) * (ex(ty, j) * (z - R0) + vb(ty, t) * (z - R0))
    @table(nex(3), nex(ty), 6, vn(ty))
    def V202_X(i: Nat, j: Nat, n: Nat, t: Nat) -> Real:
        return mo(n, V202_ux(i, j, t), V202_v(i, j, t)) if n <= V202_dd(i, j) else 0
    @table(nex(3), nex(ty), 6, vn(ty))
    def V202_Z(i: Nat, j: Nat, n: Nat, t: Nat) -> Real:
        return mo(n, V202_uz(i, j, t), V202_v(i, j, t)) if n <= V202_dd(i, j) else 0
    @table(nex(3), nex(ty), (6 + 1) // 2, vn(ty))
    def V202_Y(i: Nat, j: Nat, n: Nat, t: Nat) -> Real:
        return V202_K(i, j, t) * mo(2 * n, 0, V202_v(i, j, t)) if 2 * n <= V202_dd(i, j) else 0
    def V202_m3(i: Nat, j: Nat, p: Nat, q: Nat, r: Nat) -> Real:
        return sum(V202_X(i, j, p, t) * V202_Y(i, j, q, t) * V202_Z(i, j, r, t) for t in range(vn(ty)))
    @table(nex(3), nex(ty), 34)
    def V202_m(i: Nat, j: Nat, n: Nat) -> Real:
        return V202_m3(i, j, mx(n), my(n), mz(n)) if md(n) + 2 * 0 <= V202_dd(i, j) else 0
    def V202_mm(i: Nat, j: Nat, n: Nat) -> Real:
        return V202_m3(i, j, mx(n) + 2, my(n), mz(n)) + V202_m3(i, j, mx(n), my(n) + 1, mz(n)) + V202_m3(i, j, mx(n), my(n), mz(n) + 2) if md(n) + 2 * 0 <= V202_dd(i, j) else 0
    @table(nrd(3), nex(ty), 34)
    def V202_s1(r: Nat, j: Nat, n: Nat) -> Real:
        return (sum(rc(3, r, i) * V202_m(rlo(3, r) + i, j, n) for i in range(rn(3, r))) if 0 == 0 else sum(rc(3, r, i) * ((2 * real(rl(3, r)) + 3) * ex(3, rlo(3, r) + i) * V202_m(rlo(3, r) + i, j, n) - 2 * ex(3, rlo(3, r) + i) ** 2 * V202_mm(rlo(3, r) + i, j, n)) for i in range(rn(3, r)))) if md(n) <= rl(3, r) + dg(ty, j) else 0
    @table(nrd(3), nrd(ty), 34)
    def V202_s2(r: Nat, q: Nat, n: Nat) -> Real:
        return sum(rc(ty, q, j) * V202_s1(r, rlo(ty, q) + j, n) for j in range(rn(ty, q))) if md(n) <= rl(3, r) + rl(ty, q) else 0
    @table(4, 7, 20)
    def V202_Sh(l: Nat, m: Nat, e: Nat) -> Real:
        return ySh(l, m, e, R0 - x, R0 - z) if m <= 2 * l and e < NM(l) else 0
    def V202_e0(l: Nat, m: Nat, e: Nat, r: Nat, q: Nat) -> Real:
        return sum(V202_Sh(l, m, f) * V202_s2(r, q, mix(e, f)) if (py(e) + py(f)) % 2 == 0 else 0 for f in range(NM(l)))
    @table(nfn(3), nfn(ty))
    def V202_e(i: Nat, j: Nat) -> Real:
        return sum(yc(kl(3, i), km(3, i), t) * V202_e0(kl(ty, j), km(ty, j), ym(kl(3, i), km(3, i), t), kr(3, i), kr(ty, j)) for t in range(yn(kl(3, i), km(3, i))))
    @table(3)
    def V211_d(k: Nat) -> Real:
        return (R0 - R0) ** 2 + (sd(s) - sd(s)) ** 2 if k == 0 else (R0 - x) ** 2 + (sd(s) - z) ** 2 if k == 1 else (R0 - x) ** 2 + (sd(s) - z) ** 2
    @table(nex(4), nex(4))
    def V211_dd(i: Nat, j: Nat) -> Nat:
        return dg(4, i) + dg(4, j) + 2 * 0
    @table(nex(4), nex(4), vn(ty))
    def V211_v(i: Nat, j: Nat, t: Nat) -> Real:
        return 0.5 / (ex(4, i) + ex(4, j) + vb(ty, t))
    @table(nex(4), nex(4), vn(ty))
    def V211_K(i: Nat, j: Nat, t: Nat) -> Real:
        return vc(ty, t) * (exp(-2 * V211_v(i, j, t) * (ex(4, i) * (ex(4, j) * V211_d(0) + vb(ty, t) * V211_d(1)) + vb(ty, t) * ex(4, j) * V211_d(2))) * sqrt(2 * pi * V211_v(i, j, t)) ** 3)
    @table(nex(4), nex(4), vn(ty))
    def V211_ux(i: Nat, j: Nat, t: Nat) -> Real:
        return 2 * V211_v(i, j, t) * (ex(4, j) * (R0 - R0) + vb(ty, t) * (x - R0))
    @table(nex(4), nex(4), vn(ty))
    def V211_uz(i: Nat, j: Nat, t: Nat) -> Real:
        return 2 * V211_v(i, j, t) * (ex(4, j) * (sd(s) - sd(s)) + vb(ty, t) * (z - sd(s)))
    @table(nex(4), nex(4), 7, vn(ty))
    def V211_X(i: Nat, j: Nat, n: Nat, t: Nat) -> Real:
        return mo(n, V211_ux(i, j, t), V211_v(i, j, t)) if n <= V211_dd(i, j) else 0
    @table(nex(4), nex(4), 7, vn(ty))
    def V211_Z(i: Nat, j: Nat, n: Nat, t: Nat) -> Real:
        return mo(n, V211_uz(i, j, t), V211_v(i, j, t)) if n <= V211_dd(i, j) else 0
    @table(nex(4), nex(4), (7 + 1) // 2, vn(ty))
    def V211_Y(i: Nat, j: Nat, n: Nat, t: Nat) -> Real:
        return V211_K(i, j, t) * mo(2 * n, 0, V211_v(i, j, t)) if 2 * n <= V211_dd(i, j) else 0
    def V211_m3(i: Nat, j: Nat, p: Nat, q: Nat, r: Nat) -> Real:
        return sum(V211_X(i, j, p, t) * V211_Y(i, j, q, t) * V211_Z(i, j, r, t) for t in range(vn(ty)))
    @table(nex(4), nex(4), 50)
    def V211_m(i: Nat, j: Nat, n: Nat) -> Real:
        return V211_m3(i, j, mx(n), my(n), mz(n)) if md(n) + 2 * 0 <= V211_dd(i, j) else 0
    def V211_mm(i: Nat, j: Nat, n: Nat) -> Real:
        return V211_m3(i, j, mx(n) + 2, my(n), mz(n)) + V211_m3(i, j, mx(n), my(n) + 1, mz(n)) + V211_m3(i, j, mx(n), my(n), mz(n) + 2) if md(n) + 2 * 0 <= V211_dd(i, j) else 0
    @table(nrd(4), nex(4), 50)
    def V211_s1(r: Nat, j: Nat, n: Nat) -> Real:
        return (sum(rc(4, r, i) * V211_m(rlo(4, r) + i, j, n) for i in range(rn(4, r))) if 0 == 0 else sum(rc(4, r, i) * ((2 * real(rl(4, r)) + 3) * ex(4, rlo(4, r) + i) * V211_m(rlo(4, r) + i, j, n) - 2 * ex(4, rlo(4, r) + i) ** 2 * V211_mm(rlo(4, r) + i, j, n)) for i in range(rn(4, r)))) if md(n) <= rl(4, r) + dg(4, j) else 0
    @table(nrd(4), nrd(4), 50)
    def V211_s2(r: Nat, q: Nat, n: Nat) -> Real:
        return sum(rc(4, q, j) * V211_s1(r, rlo(4, q) + j, n) for j in range(rn(4, q))) if md(n) <= rl(4, r) + rl(4, q) else 0
    @table(4, 7, 20)
    def V211_Sh(l: Nat, m: Nat, e: Nat) -> Real:
        return ySh(l, m, e, R0 - R0, sd(s) - sd(s)) if m <= 2 * l and e < NM(l) else 0
    def V211_e0(l: Nat, m: Nat, e: Nat, r: Nat, q: Nat) -> Real:
        return sum(V211_Sh(l, m, f) * V211_s2(r, q, mix(e, f)) if (py(e) + py(f)) % 2 == 0 else 0 for f in range(NM(l)))
    @table(nfn(4), nfn(4))
    def V211_e(i: Nat, j: Nat) -> Real:
        return sum(yc(kl(4, i), km(4, i), t) * V211_e0(kl(4, j), km(4, j), ym(kl(4, i), km(4, i), t), kr(4, i), kr(4, j)) for t in range(yn(kl(4, i), km(4, i))))
    @table(3)
    def V212_d(k: Nat) -> Real:
        return (R0 - x) ** 2 + (sd(s) - z) ** 2 if k == 0 else (R0 - x) ** 2 + (sd(s) - z) ** 2 if k == 1 else (x - x) ** 2 + (z - z) ** 2
    @table(nex(4), nex(ty))
    def V212_dd(i: Nat, j: Nat) -> Nat:
        return dg(4, i) + dg(ty, j) + 2 * 0
    @table(nex(4), nex(ty), vn(ty))
    def V212_v(i: Nat, j: Nat, t: Nat) -> Real:
        return 0.5 / (ex(4, i) + ex(ty, j) + vb(ty, t))
    @table(nex(4), nex(ty), vn(ty))
    def V212_K(i: Nat, j: Nat, t: Nat) -> Real:
        return vc(ty, t) * (exp(-2 * V212_v(i, j, t) * (ex(4, i) * (ex(ty, j) * V212_d(0) + vb(ty, t) * V212_d(1)) + vb(ty, t) * ex(ty, j) * V212_d(2))) * sqrt(2 * pi * V212_v(i, j, t)) ** 3)
    @table(nex(4), nex(ty), vn(ty))
    def V212_ux(i: Nat, j: Nat, t: Nat) -> Real:
        return 2 * V212_v(i, j, t) * (ex(ty, j) * (x - R0) + vb(ty, t) * (x - R0))
    @table(nex(4), nex(ty), vn(ty))
    def V212_uz(i: Nat, j: Nat, t: Nat) -> Real:
        return 2 * V212_v(i, j, t) * (ex(ty, j) * (z - sd(s)) + vb(ty, t) * (z - sd(s)))
    @table(nex(4), nex(ty), 6, vn(ty))
    def V212_X(i: Nat, j: Nat, n: Nat, t: Nat) -> Real:
        return mo(n, V212_ux(i, j, t), V212_v(i, j, t)) if n <= V212_dd(i, j) else 0
    @table(nex(4), nex(ty), 6, vn(ty))
    def V212_Z(i: Nat, j: Nat, n: Nat, t: Nat) -> Real:
        return mo(n, V212_uz(i, j, t), V212_v(i, j, t)) if n <= V212_dd(i, j) else 0
    @table(nex(4), nex(ty), (6 + 1) // 2, vn(ty))
    def V212_Y(i: Nat, j: Nat, n: Nat, t: Nat) -> Real:
        return V212_K(i, j, t) * mo(2 * n, 0, V212_v(i, j, t)) if 2 * n <= V212_dd(i, j) else 0
    def V212_m3(i: Nat, j: Nat, p: Nat, q: Nat, r: Nat) -> Real:
        … (13 more lines like those above)
    def V212_Sh(l: Nat, m: Nat, e: Nat) -> Real:
        return ySh(l, m, e, R0 - x, sd(s) - z) if m <= 2 * l and e < NM(l) else 0
    def V212_e0(l: Nat, m: Nat, e: Nat, r: Nat, q: Nat) -> Real:
        return sum(V212_Sh(l, m, f) * V212_s2(r, q, mix(e, f)) if (py(e) + py(f)) % 2 == 0 else 0 for f in range(NM(l)))
    @table(nfn(4), nfn(ty))
    def V212_e(i: Nat, j: Nat) -> Real:
        return sum(yc(kl(4, i), km(4, i), t) * V212_e0(kl(ty, j), km(ty, j), ym(kl(4, i), km(4, i), t), kr(4, i), kr(ty, j)) for t in range(yn(kl(4, i), km(4, i))))
    @table(3)
    def V222_d(k: Nat) -> Real:
        return (x - x) ** 2 + (z - z) ** 2 if k == 0 else (x - x) ** 2 + (z - z) ** 2 if k == 1 else (x - x) ** 2 + (z - z) ** 2
    @table(nex(ty), nex(ty))
    def V222_dd(i: Nat, j: Nat) -> Nat:
        return dg(ty, i) + dg(ty, j) + 2 * 0
    @table(nex(ty), nex(ty), vn(ty))
    def V222_v(i: Nat, j: Nat, t: Nat) -> Real:
        return 0.5 / (ex(ty, i) + ex(ty, j) + vb(ty, t))
    @table(nex(ty), nex(ty), vn(ty))
    def V222_K(i: Nat, j: Nat, t: Nat) -> Real:
        return vc(ty, t) * (exp(-2 * V222_v(i, j, t) * (ex(ty, i) * (ex(ty, j) * V222_d(0) + vb(ty, t) * V222_d(1)) + vb(ty, t) * ex(ty, j) * V222_d(2))) * sqrt(2 * pi * V222_v(i, j, t)) ** 3)
    @table(nex(ty), nex(ty), vn(ty))
    def V222_ux(i: Nat, j: Nat, t: Nat) -> Real:
        return 2 * V222_v(i, j, t) * (ex(ty, j) * (x - x) + vb(ty, t) * (x - x))
    @table(nex(ty), nex(ty), vn(ty))
    def V222_uz(i: Nat, j: Nat, t: Nat) -> Real:
        return 2 * V222_v(i, j, t) * (ex(ty, j) * (z - z) + vb(ty, t) * (z - z))
    @table(nex(ty), nex(ty), 5, vn(ty))
    def V222_X(i: Nat, j: Nat, n: Nat, t: Nat) -> Real:
        return mo(n, V222_ux(i, j, t), V222_v(i, j, t)) if n <= V222_dd(i, j) else 0
    @table(nex(ty), nex(ty), 5, vn(ty))
    def V222_Z(i: Nat, j: Nat, n: Nat, t: Nat) -> Real:
        return mo(n, V222_uz(i, j, t), V222_v(i, j, t)) if n <= V222_dd(i, j) else 0
    @table(nex(ty), nex(ty), (5 + 1) // 2, vn(ty))
    def V222_Y(i: Nat, j: Nat, n: Nat, t: Nat) -> Real:
        return V222_K(i, j, t) * mo(2 * n, 0, V222_v(i, j, t)) if 2 * n <= V222_dd(i, j) else 0
    def V222_m3(i: Nat, j: Nat, p: Nat, q: Nat, r: Nat) -> Real:
        return sum(V222_X(i, j, p, t) * V222_Y(i, j, q, t) * V222_Z(i, j, r, t) for t in range(vn(ty)))
    @table(nex(ty), nex(ty), 22)
    def V222_m(i: Nat, j: Nat, n: Nat) -> Real:
        return V222_m3(i, j, mx(n), my(n), mz(n)) if md(n) + 2 * 0 <= V222_dd(i, j) else 0
    def V222_mm(i: Nat, j: Nat, n: Nat) -> Real:
        return V222_m3(i, j, mx(n) + 2, my(n), mz(n)) + V222_m3(i, j, mx(n), my(n) + 1, mz(n)) + V222_m3(i, j, mx(n), my(n), mz(n) + 2) if md(n) + 2 * 0 <= V222_dd(i, j) else 0
    @table(nrd(ty), nex(ty), 22)
    def V222_s1(r: Nat, j: Nat, n: Nat) -> Real:
        return (sum(rc(ty, r, i) * V222_m(rlo(ty, r) + i, j, n) for i in range(rn(ty, r))) if 0 == 0 else sum(rc(ty, r, i) * ((2 * real(rl(ty, r)) + 3) * ex(ty, rlo(ty, r) + i) * V222_m(rlo(ty, r) + i, j, n) - 2 * ex(ty, rlo(ty, r) + i) ** 2 * V222_mm(rlo(ty, r) + i, j, n)) for i in range(rn(ty, r)))) if md(n) <= rl(ty, r) + dg(ty, j) else 0
    @table(nrd(ty), nrd(ty), 22)
    def V222_s2(r: Nat, q: Nat, n: Nat) -> Real:
        return sum(rc(ty, q, j) * V222_s1(r, rlo(ty, q) + j, n) for j in range(rn(ty, q))) if md(n) <= rl(ty, r) + rl(ty, q) else 0
    @table(4, 7, 20)
    def V222_Sh(l: Nat, m: Nat, e: Nat) -> Real:
        return ySh(l, m, e, x - x, z - z) if m <= 2 * l and e < NM(l) else 0
    def V222_e0(l: Nat, m: Nat, e: Nat, r: Nat, q: Nat) -> Real:
        return sum(V222_Sh(l, m, f) * V222_s2(r, q, mix(e, f)) if (py(e) + py(f)) % 2 == 0 else 0 for f in range(NM(l)))
    @table(nfn(ty), nfn(ty))
    def V222_e(i: Nat, j: Nat) -> Real:
        return sum(yc(kl(ty, i), km(ty, i), t) * V222_e0(kl(ty, j), km(ty, j), ym(kl(ty, i), km(ty, i), t), kr(ty, i), kr(ty, j)) for t in range(yn(kl(ty, i), km(ty, i))))
    @table(137, 137)
    def V2(i: Nat, j: Nat) -> Real:
        return ((V200_e(loc(i), loc(j)) if cen(j) == 0 else V201_e(loc(i), loc(j)) if cen(j) == 1 else V202_e(loc(i), loc(j))) if cen(i) == 0 else (V201_e(loc(j), loc(i)) if cen(j) == 0 else V211_e(loc(i), loc(j)) if cen(j) == 1 else V212_e(loc(i), loc(j))) if cen(i) == 1 else (V202_e(loc(j), loc(i)) if cen(j) == 0 else V212_e(loc(j), loc(i)) if cen(j) == 1 else V222_e(loc(i), loc(j))))
    @table(3)
    def MT02_d(k: Nat) -> Real:
        return (R0 - x) ** 2 + (R0 - z) ** 2 if k == 0 else (R0 - R0) ** 2 + (R0 - R0) ** 2 if k == 1 else (x - R0) ** 2 + (z - R0) ** 2
    @table(nex(3), nex(ty))
    def MT02_dd(i: Nat, j: Nat) -> Nat:
        return dg(3, i) + dg(ty, j) + 2 * 1
    @table(nex(3), nex(ty), vn(0))
    def MT02_v(i: Nat, j: Nat, t: Nat) -> Real:
        return 0.5 / (ex(3, i) + ex(ty, j) + vb(0, t))
    @table(nex(3), nex(ty), vn(0))
    def MT02_K(i: Nat, j: Nat, t: Nat) -> Real:
        return vc(0, t) * (exp(-2 * MT02_v(i, j, t) * (ex(3, i) * (ex(ty, j) * MT02_d(0) + vb(0, t) * MT02_d(1)) + vb(0, t) * ex(ty, j) * MT02_d(2))) * sqrt(2 * pi * MT02_v(i, j, t)) ** 3)
    @table(nex(3), nex(ty), vn(0))
    def MT02_ux(i: Nat, j: Nat, t: Nat) -> Real:
        return 2 * MT02_v(i, j, t) * (ex(ty, j) * (x - R0) + vb(0, t) * (R0 - R0))
    @table(nex(3), nex(ty), vn(0))
    def MT02_uz(i: Nat, j: Nat, t: Nat) -> Real:
        return 2 * MT02_v(i, j, t) * (ex(ty, j) * (z - R0) + vb(0, t) * (R0 - R0))
    @table(nex(3), nex(ty), 8, vn(0))
    def MT02_X(i: Nat, j: Nat, n: Nat, t: Nat) -> Real:
        return mo(n, MT02_ux(i, j, t), MT02_v(i, j, t)) if n <= MT02_dd(i, j) else 0
    @table(nex(3), nex(ty), 8, vn(0))
    def MT02_Z(i: Nat, j: Nat, n: Nat, t: Nat) -> Real:
        return mo(n, MT02_uz(i, j, t), MT02_v(i, j, t)) if n <= MT02_dd(i, j) else 0
    @table(nex(3), nex(ty), (8 + 1) // 2, vn(0))
    def MT02_Y(i: Nat, j: Nat, n: Nat, t: Nat) -> Real:
        return MT02_K(i, j, t) * mo(2 * n, 0, MT02_v(i, j, t)) if 2 * n <= MT02_dd(i, j) else 0
    def MT02_m3(i: Nat, j: Nat, p: Nat, q: Nat, r: Nat) -> Real:
        return sum(MT02_X(i, j, p, t) * MT02_Y(i, j, q, t) * MT02_Z(i, j, r, t) for t in range(vn(0)))
    @table(nex(3), nex(ty), 34)
    def MT02_m(i: Nat, j: Nat, n: Nat) -> Real:
        return MT02_m3(i, j, mx(n), my(n), mz(n)) if md(n) + 2 * 1 <= MT02_dd(i, j) else 0
    @table(nex(3), nex(ty), 34)
    def MT02_mm(i: Nat, j: Nat, n: Nat) -> Real:
        return MT02_m3(i, j, mx(n) + 2, my(n), mz(n)) + MT02_m3(i, j, mx(n), my(n) + 1, mz(n)) + MT02_m3(i, j, mx(n), my(n), mz(n) + 2) if md(n) + 2 * 1 <= MT02_dd(i, j) else 0
    @table(nrd(3), nex(ty), 34)
    def MT02_s1(r: Nat, j: Nat, n: Nat) -> Real:
        return (sum(rc(3, r, i) * MT02_m(rlo(3, r) + i, j, n) for i in range(rn(3, r))) if 1 == 0 else sum(rc(3, r, i) * ((2 * real(rl(3, r)) + 3) * ex(3, rlo(3, r) + i) * MT02_m(rlo(3, r) + i, j, n) - 2 * ex(3, rlo(3, r) + i) ** 2 * MT02_mm(rlo(3, r) + i, j, n)) for i in range(rn(3, r)))) if md(n) <= rl(3, r) + dg(ty, j) else 0
    @table(nrd(3), nrd(ty), 34)
    def MT02_s2(r: Nat, q: Nat, n: Nat) -> Real:
        return sum(rc(ty, q, j) * MT02_s1(r, rlo(ty, q) + j, n) for j in range(rn(ty, q))) if md(n) <= rl(3, r) + rl(ty, q) else 0
    @table(4, 7, 20)
    def MT02_Sh(l: Nat, m: Nat, e: Nat) -> Real:
        return ySh(l, m, e, R0 - x, R0 - z) if m <= 2 * l and e < NM(l) else 0
    def MT02_e0(l: Nat, m: Nat, e: Nat, r: Nat, q: Nat) -> Real:
        return sum(MT02_Sh(l, m, f) * MT02_s2(r, q, mix(e, f)) if (py(e) + py(f)) % 2 == 0 else 0 for f in range(NM(l)))
    @table(nfn(3), nfn(ty))
    def MT02_e(i: Nat, j: Nat) -> Real:
        return sum(yc(kl(3, i), km(3, i), t) * MT02_e0(kl(ty, j), km(ty, j), ym(kl(3, i), km(3, i), t), kr(3, i), kr(ty, j)) for t in range(yn(kl(3, i), km(3, i))))
    @table(3)
    def MT12_d(k: Nat) -> Real:
        return (R0 - x) ** 2 + (sd(s) - z) ** 2 if k == 0 else (R0 - R0) ** 2 + (sd(s) - R0) ** 2 if k == 1 else (x - R0) ** 2 + (z - R0) ** 2
    @table(nex(4), nex(ty))
    def MT12_dd(i: Nat, j: Nat) -> Nat:
        return dg(4, i) + dg(ty, j) + 2 * 1
    @table(nex(4), nex(ty), vn(0))
    def MT12_v(i: Nat, j: Nat, t: Nat) -> Real:
        return 0.5 / (ex(4, i) + ex(ty, j) + vb(0, t))
    @table(nex(4), nex(ty), vn(0))
    def MT12_K(i: Nat, j: Nat, t: Nat) -> Real:
        return vc(0, t) * (exp(-2 * MT12_v(i, j, t) * (ex(4, i) * (ex(ty, j) * MT12_d(0) + vb(0, t) * MT12_d(1)) + vb(0, t) * ex(ty, j) * MT12_d(2))) * sqrt(2 * pi * MT12_v(i, j, t)) ** 3)
    @table(nex(4), nex(ty), vn(0))
    def MT12_ux(i: Nat, j: Nat, t: Nat) -> Real:
        return 2 * MT12_v(i, j, t) * (ex(ty, j) * (x - R0) + vb(0, t) * (R0 - R0))
    @table(nex(4), nex(ty), vn(0))
    def MT12_uz(i: Nat, j: Nat, t: Nat) -> Real:
        return 2 * MT12_v(i, j, t) * (ex(ty, j) * (z - sd(s)) + vb(0, t) * (R0 - sd(s)))
    @table(nex(4), nex(ty), 8, vn(0))
    def MT12_X(i: Nat, j: Nat, n: Nat, t: Nat) -> Real:
        return mo(n, MT12_ux(i, j, t), MT12_v(i, j, t)) if n <= MT12_dd(i, j) else 0
    @table(nex(4), nex(ty), 8, vn(0))
    def MT12_Z(i: Nat, j: Nat, n: Nat, t: Nat) -> Real:
        return mo(n, MT12_uz(i, j, t), MT12_v(i, j, t)) if n <= MT12_dd(i, j) else 0
    @table(nex(4), nex(ty), (8 + 1) // 2, vn(0))
    def MT12_Y(i: Nat, j: Nat, n: Nat, t: Nat) -> Real:
        return MT12_K(i, j, t) * mo(2 * n, 0, MT12_v(i, j, t)) if 2 * n <= MT12_dd(i, j) else 0
    def MT12_m3(i: Nat, j: Nat, p: Nat, q: Nat, r: Nat) -> Real:
        return sum(MT12_X(i, j, p, t) * MT12_Y(i, j, q, t) * MT12_Z(i, j, r, t) for t in range(vn(0)))
    @table(nex(4), nex(ty), 34)
    def MT12_m(i: Nat, j: Nat, n: Nat) -> Real:
        return MT12_m3(i, j, mx(n), my(n), mz(n)) if md(n) + 2 * 1 <= MT12_dd(i, j) else 0
    @table(nex(4), nex(ty), 34)
    def MT12_mm(i: Nat, j: Nat, n: Nat) -> Real:
        return MT12_m3(i, j, mx(n) + 2, my(n), mz(n)) + MT12_m3(i, j, mx(n), my(n) + 1, mz(n)) + MT12_m3(i, j, mx(n), my(n), mz(n) + 2) if md(n) + 2 * 1 <= MT12_dd(i, j) else 0
    @table(nrd(4), nex(ty), 34)
    def MT12_s1(r: Nat, j: Nat, n: Nat) -> Real:
        return (sum(rc(4, r, i) * MT12_m(rlo(4, r) + i, j, n) for i in range(rn(4, r))) if 1 == 0 else sum(rc(4, r, i) * ((2 * real(rl(4, r)) + 3) * ex(4, rlo(4, r) + i) * MT12_m(rlo(4, r) + i, j, n) - 2 * ex(4, rlo(4, r) + i) ** 2 * MT12_mm(rlo(4, r) + i, j, n)) for i in range(rn(4, r)))) if md(n) <= rl(4, r) + dg(ty, j) else 0
    @table(nrd(4), nrd(ty), 34)
    def MT12_s2(r: Nat, q: Nat, n: Nat) -> Real:
        return sum(rc(ty, q, j) * MT12_s1(r, rlo(ty, q) + j, n) for j in range(rn(ty, q))) if md(n) <= rl(4, r) + rl(ty, q) else 0
    @table(4, 7, 20)
    def MT12_Sh(l: Nat, m: Nat, e: Nat) -> Real:
        return ySh(l, m, e, R0 - x, sd(s) - z) if m <= 2 * l and e < NM(l) else 0
    def MT12_e0(l: Nat, m: Nat, e: Nat, r: Nat, q: Nat) -> Real:
        return sum(MT12_Sh(l, m, f) * MT12_s2(r, q, mix(e, f)) if (py(e) + py(f)) % 2 == 0 else 0 for f in range(NM(l)))
    @table(nfn(4), nfn(ty))
    def MT12_e(i: Nat, j: Nat) -> Real:
        return sum(yc(kl(4, i), km(4, i), t) * MT12_e0(kl(ty, j), km(ty, j), ym(kl(4, i), km(4, i), t), kr(4, i), kr(ty, j)) for t in range(yn(kl(4, i), km(4, i))))
    @table(3)
    def MT22_d(k: Nat) -> Real:
        return (x - x) ** 2 + (z - z) ** 2 if k == 0 else (x - R0) ** 2 + (z - R0) ** 2 if k == 1 else (x - R0) ** 2 + (z - R0) ** 2
    @table(nex(ty), nex(ty))
    def MT22_dd(i: Nat, j: Nat) -> Nat:
        return dg(ty, i) + dg(ty, j) + 2 * 1
    @table(nex(ty), nex(ty), vn(0))
    def MT22_v(i: Nat, j: Nat, t: Nat) -> Real:
        return 0.5 / (ex(ty, i) + ex(ty, j) + vb(0, t))
    @table(nex(ty), nex(ty), vn(0))
    def MT22_K(i: Nat, j: Nat, t: Nat) -> Real:
        return vc(0, t) * (exp(-2 * MT22_v(i, j, t) * (ex(ty, i) * (ex(ty, j) * MT22_d(0) + vb(0, t) * MT22_d(1)) + vb(0, t) * ex(ty, j) * MT22_d(2))) * sqrt(2 * pi * MT22_v(i, j, t)) ** 3)
    @table(nex(ty), nex(ty), vn(0))
    def MT22_ux(i: Nat, j: Nat, t: Nat) -> Real:
        return 2 * MT22_v(i, j, t) * (ex(ty, j) * (x - x) + vb(0, t) * (R0 - x))
    @table(nex(ty), nex(ty), vn(0))
    def MT22_uz(i: Nat, j: Nat, t: Nat) -> Real:
        return 2 * MT22_v(i, j, t) * (ex(ty, j) * (z - z) + vb(0, t) * (R0 - z))
    @table(nex(ty), nex(ty), 7, vn(0))
    def MT22_X(i: Nat, j: Nat, n: Nat, t: Nat) -> Real:
        return mo(n, MT22_ux(i, j, t), MT22_v(i, j, t)) if n <= MT22_dd(i, j) else 0
    @table(nex(ty), nex(ty), 7, vn(0))
    def MT22_Z(i: Nat, j: Nat, n: Nat, t: Nat) -> Real:
        return mo(n, MT22_uz(i, j, t), MT22_v(i, j, t)) if n <= MT22_dd(i, j) else 0
    @table(nex(ty), nex(ty), (7 + 1) // 2, vn(0))
    def MT22_Y(i: Nat, j: Nat, n: Nat, t: Nat) -> Real:
        return MT22_K(i, j, t) * mo(2 * n, 0, MT22_v(i, j, t)) if 2 * n <= MT22_dd(i, j) else 0
    def MT22_m3(i: Nat, j: Nat, p: Nat, q: Nat, r: Nat) -> Real:
        return sum(MT22_X(i, j, p, t) * MT22_Y(i, j, q, t) * MT22_Z(i, j, r, t) for t in range(vn(0)))
    @table(nex(ty), nex(ty), 22)
    def MT22_m(i: Nat, j: Nat, n: Nat) -> Real:
        return MT22_m3(i, j, mx(n), my(n), mz(n)) if md(n) + 2 * 1 <= MT22_dd(i, j) else 0
    @table(nex(ty), nex(ty), 22)
    def MT22_mm(i: Nat, j: Nat, n: Nat) -> Real:
        return MT22_m3(i, j, mx(n) + 2, my(n), mz(n)) + MT22_m3(i, j, mx(n), my(n) + 1, mz(n)) + MT22_m3(i, j, mx(n), my(n), mz(n) + 2) if md(n) + 2 * 1 <= MT22_dd(i, j) else 0
    @table(nrd(ty), nex(ty), 22)
    def MT22_s1(r: Nat, j: Nat, n: Nat) -> Real:
        return (sum(rc(ty, r, i) * MT22_m(rlo(ty, r) + i, j, n) for i in range(rn(ty, r))) if 1 == 0 else sum(rc(ty, r, i) * ((2 * real(rl(ty, r)) + 3) * ex(ty, rlo(ty, r) + i) * MT22_m(rlo(ty, r) + i, j, n) - 2 * ex(ty, rlo(ty, r) + i) ** 2 * MT22_mm(rlo(ty, r) + i, j, n)) for i in range(rn(ty, r)))) if md(n) <= rl(ty, r) + dg(ty, j) else 0
    @table(nrd(ty), nrd(ty), 22)
    def MT22_s2(r: Nat, q: Nat, n: Nat) -> Real:
        return sum(rc(ty, q, j) * MT22_s1(r, rlo(ty, q) + j, n) for j in range(rn(ty, q))) if md(n) <= rl(ty, r) + rl(ty, q) else 0
    @table(4, 7, 20)
    def MT22_Sh(l: Nat, m: Nat, e: Nat) -> Real:
        return ySh(l, m, e, x - x, z - z) if m <= 2 * l and e < NM(l) else 0
    def MT22_e0(l: Nat, m: Nat, e: Nat, r: Nat, q: Nat) -> Real:
        return sum(MT22_Sh(l, m, f) * MT22_s2(r, q, mix(e, f)) if (py(e) + py(f)) % 2 == 0 else 0 for f in range(NM(l)))
    @table(nfn(ty), nfn(ty))
    def MT22_e(i: Nat, j: Nat) -> Real:
        return sum(yc(kl(ty, i), km(ty, i), t) * MT22_e0(kl(ty, j), km(ty, j), ym(kl(ty, i), km(ty, i), t), kr(ty, i), kr(ty, j)) for t in range(yn(kl(ty, i), km(ty, i))))
    @table(137, 137)
    def MT(i: Nat, j: Nat) -> Real:
        return ((MT00_e(s, loc(i), loc(j)) if cen(j) == 0 else MT01_e(s, loc(i), loc(j)) if cen(j) == 1 else MT02_e(loc(i), loc(j))) if cen(i) == 0 else (MT01_e(s, loc(j), loc(i)) if cen(j) == 0 else MT11_e(s, loc(i), loc(j)) if cen(j) == 1 else MT12_e(loc(i), loc(j))) if cen(i) == 1 else (MT02_e(loc(j), loc(i)) if cen(j) == 0 else MT12_e(loc(j), loc(i)) if cen(j) == 1 else MT22_e(loc(i), loc(j))))
    @table(3)
    def MS02_d(k: Nat) -> Real:
        return (x - R0) ** 2 + (z - R0) ** 2 if k == 0 else (x - R0) ** 2 + (z - R0) ** 2 if k == 1 else (R0 - R0) ** 2 + (R0 - R0) ** 2
    @table(nex(ty), nex(0))
    def MS02_dd(i: Nat, j: Nat) -> Nat:
        return dg(ty, i) + dg(0, j) + 2 * 0
    @table(nex(ty), nex(0), vn(0))
    def MS02_v(i: Nat, j: Nat, t: Nat) -> Real:
        return 0.5 / (ex(ty, i) + ex(0, j) + vb(0, t))
    @table(nex(ty), nex(0), vn(0))
    def MS02_K(i: Nat, j: Nat, t: Nat) -> Real:
        return vc(0, t) * (exp(-2 * MS02_v(i, j, t) * (ex(ty, i) * (ex(0, j) * MS02_d(0) + vb(0, t) * MS02_d(1)) + vb(0, t) * ex(0, j) * MS02_d(2))) * sqrt(2 * pi * MS02_v(i, j, t)) ** 3)
    @table(nex(ty), nex(0), vn(0))
    def MS02_ux(i: Nat, j: Nat, t: Nat) -> Real:
        return 2 * MS02_v(i, j, t) * (ex(0, j) * (R0 - x) + vb(0, t) * (R0 - x))
    @table(nex(ty), nex(0), vn(0))
    def MS02_uz(i: Nat, j: Nat, t: Nat) -> Real:
        return 2 * MS02_v(i, j, t) * (ex(0, j) * (R0 - z) + vb(0, t) * (R0 - z))
    @table(nex(ty), nex(0), 5, vn(0))
    def MS02_X(i: Nat, j: Nat, n: Nat, t: Nat) -> Real:
        return mo(n, MS02_ux(i, j, t), MS02_v(i, j, t)) if n <= MS02_dd(i, j) else 0
    @table(nex(ty), nex(0), 5, vn(0))
    def MS02_Z(i: Nat, j: Nat, n: Nat, t: Nat) -> Real:
        return mo(n, MS02_uz(i, j, t), MS02_v(i, j, t)) if n <= MS02_dd(i, j) else 0
    @table(nex(ty), nex(0), (5 + 1) // 2, vn(0))
    def MS02_Y(i: Nat, j: Nat, n: Nat, t: Nat) -> Real:
        return MS02_K(i, j, t) * mo(2 * n, 0, MS02_v(i, j, t)) if 2 * n <= MS02_dd(i, j) else 0
    def MS02_m3(i: Nat, j: Nat, p: Nat, q: Nat, r: Nat) -> Real:
        return sum(MS02_X(i, j, p, t) * MS02_Y(i, j, q, t) * MS02_Z(i, j, r, t) for t in range(vn(0)))
    @table(nex(ty), nex(0), 22)
    def MS02_m(i: Nat, j: Nat, n: Nat) -> Real:
        return MS02_m3(i, j, mx(n), my(n), mz(n)) if md(n) + 2 * 0 <= MS02_dd(i, j) else 0
    def MS02_mm(i: Nat, j: Nat, n: Nat) -> Real:
        return MS02_m3(i, j, mx(n) + 2, my(n), mz(n)) + MS02_m3(i, j, mx(n), my(n) + 1, mz(n)) + MS02_m3(i, j, mx(n), my(n), mz(n) + 2) if md(n) + 2 * 0 <= MS02_dd(i, j) else 0
    @table(nrd(ty), nex(0), 22)
    def MS02_s1(r: Nat, j: Nat, n: Nat) -> Real:
        return (sum(rc(ty, r, i) * MS02_m(rlo(ty, r) + i, j, n) for i in range(rn(ty, r))) if 0 == 0 else sum(rc(ty, r, i) * ((2 * real(rl(ty, r)) + 3) * ex(ty, rlo(ty, r) + i) * MS02_m(rlo(ty, r) + i, j, n) - 2 * ex(ty, rlo(ty, r) + i) ** 2 * MS02_mm(rlo(ty, r) + i, j, n)) for i in range(rn(ty, r)))) if md(n) <= rl(ty, r) + dg(0, j) else 0
    @table(nrd(ty), nrd(0), 22)
    def MS02_s2(r: Nat, q: Nat, n: Nat) -> Real:
        return sum(rc(0, q, j) * MS02_s1(r, rlo(0, q) + j, n) for j in range(rn(0, q))) if md(n) <= rl(ty, r) + rl(0, q) else 0
    @table(4, 7, 20)
    def MS02_Sh(l: Nat, m: Nat, e: Nat) -> Real:
        return ySh(l, m, e, x - R0, z - R0) if m <= 2 * l and e < NM(l) else 0
    def MS02_e0(l: Nat, m: Nat, e: Nat, r: Nat, q: Nat) -> Real:
        return sum(MS02_Sh(l, m, f) * MS02_s2(r, q, mix(e, f)) if (py(e) + py(f)) % 2 == 0 else 0 for f in range(NM(l)))
    @table(nfn(ty), nfn(0))
    def MS02_e(i: Nat, j: Nat) -> Real:
        return sum(yc(kl(ty, i), km(ty, i), t) * MS02_e0(kl(0, j), km(0, j), ym(kl(ty, i), km(ty, i), t), kr(ty, i), kr(0, j)) for t in range(yn(kl(ty, i), km(ty, i))))
    @table(3)
    def MS12_d(k: Nat) -> Real:
        return (x - R0) ** 2 + (z - sd(s)) ** 2 if k == 0 else (x - R0) ** 2 + (z - R0) ** 2 if k == 1 else (R0 - R0) ** 2 + (sd(s) - R0) ** 2
    @table(nex(ty), nex(1))
    def MS12_dd(i: Nat, j: Nat) -> Nat:
        return dg(ty, i) + dg(1, j) + 2 * 0
    @table(nex(ty), nex(1), vn(0))
    def MS12_v(i: Nat, j: Nat, t: Nat) -> Real:
        return 0.5 / (ex(ty, i) + ex(1, j) + vb(0, t))
    @table(nex(ty), nex(1), vn(0))
    def MS12_K(i: Nat, j: Nat, t: Nat) -> Real:
        return vc(0, t) * (exp(-2 * MS12_v(i, j, t) * (ex(ty, i) * (ex(1, j) * MS12_d(0) + vb(0, t) * MS12_d(1)) + vb(0, t) * ex(1, j) * MS12_d(2))) * sqrt(2 * pi * MS12_v(i, j, t)) ** 3)
    @table(nex(ty), nex(1), vn(0))
    def MS12_ux(i: Nat, j: Nat, t: Nat) -> Real:
        return 2 * MS12_v(i, j, t) * (ex(1, j) * (R0 - x) + vb(0, t) * (R0 - x))
    @table(nex(ty), nex(1), vn(0))
    def MS12_uz(i: Nat, j: Nat, t: Nat) -> Real:
        return 2 * MS12_v(i, j, t) * (ex(1, j) * (sd(s) - z) + vb(0, t) * (R0 - z))
    @table(nex(ty), nex(1), 4, vn(0))
    def MS12_X(i: Nat, j: Nat, n: Nat, t: Nat) -> Real:
        return mo(n, MS12_ux(i, j, t), MS12_v(i, j, t)) if n <= MS12_dd(i, j) else 0
    @table(nex(ty), nex(1), 4, vn(0))
    def MS12_Z(i: Nat, j: Nat, n: Nat, t: Nat) -> Real:
        return mo(n, MS12_uz(i, j, t), MS12_v(i, j, t)) if n <= MS12_dd(i, j) else 0
    @table(nex(ty), nex(1), (4 + 1) // 2, vn(0))
    def MS12_Y(i: Nat, j: Nat, n: Nat, t: Nat) -> Real:
        return MS12_K(i, j, t) * mo(2 * n, 0, MS12_v(i, j, t)) if 2 * n <= MS12_dd(i, j) else 0
    def MS12_m3(i: Nat, j: Nat, p: Nat, q: Nat, r: Nat) -> Real:
        return sum(MS12_X(i, j, p, t) * MS12_Y(i, j, q, t) * MS12_Z(i, j, r, t) for t in range(vn(0)))
    @table(nex(ty), nex(1), 13)
    def MS12_m(i: Nat, j: Nat, n: Nat) -> Real:
        return MS12_m3(i, j, mx(n), my(n), mz(n)) if md(n) + 2 * 0 <= MS12_dd(i, j) else 0
    def MS12_mm(i: Nat, j: Nat, n: Nat) -> Real:
        return MS12_m3(i, j, mx(n) + 2, my(n), mz(n)) + MS12_m3(i, j, mx(n), my(n) + 1, mz(n)) + MS12_m3(i, j, mx(n), my(n), mz(n) + 2) if md(n) + 2 * 0 <= MS12_dd(i, j) else 0
    @table(nrd(ty), nex(1), 13)
    def MS12_s1(r: Nat, j: Nat, n: Nat) -> Real:
        return (sum(rc(ty, r, i) * MS12_m(rlo(ty, r) + i, j, n) for i in range(rn(ty, r))) if 0 == 0 else sum(rc(ty, r, i) * ((2 * real(rl(ty, r)) + 3) * ex(ty, rlo(ty, r) + i) * MS12_m(rlo(ty, r) + i, j, n) - 2 * ex(ty, rlo(ty, r) + i) ** 2 * MS12_mm(rlo(ty, r) + i, j, n)) for i in range(rn(ty, r)))) if md(n) <= rl(ty, r) + dg(1, j) else 0
    @table(nrd(ty), nrd(1), 13)
    def MS12_s2(r: Nat, q: Nat, n: Nat) -> Real:
        return sum(rc(1, q, j) * MS12_s1(r, rlo(1, q) + j, n) for j in range(rn(1, q))) if md(n) <= rl(ty, r) + rl(1, q) else 0
    @table(4, 7, 20)
    def MS12_Sh(l: Nat, m: Nat, e: Nat) -> Real:
        return ySh(l, m, e, x - R0, z - sd(s)) if m <= 2 * l and e < NM(l) else 0
    def MS12_e0(l: Nat, m: Nat, e: Nat, r: Nat, q: Nat) -> Real:
        return sum(MS12_Sh(l, m, f) * MS12_s2(r, q, mix(e, f)) if (py(e) + py(f)) % 2 == 0 else 0 for f in range(NM(l)))
    @table(nfn(ty), nfn(1))
    def MS12_e(i: Nat, j: Nat) -> Real:
        return sum(yc(kl(ty, i), km(ty, i), t) * MS12_e0(kl(1, j), km(1, j), ym(kl(ty, i), km(ty, i), t), kr(ty, i), kr(1, j)) for t in range(yn(kl(ty, i), km(ty, i))))
    @table(3)
    def MS20_d(k: Nat) -> Real:
        return (R0 - x) ** 2 + (R0 - z) ** 2 if k == 0 else (R0 - R0) ** 2 + (R0 - R0) ** 2 if k == 1 else (x - R0) ** 2 + (z - R0) ** 2
    @table(nex(3), nex(2))
    def MS20_dd(i: Nat, j: Nat) -> Nat:
        return dg(3, i) + dg(2, j) + 2 * 0
    @table(nex(3), nex(2), vn(0))
    def MS20_v(i: Nat, j: Nat, t: Nat) -> Real:
        return 0.5 / (ex(3, i) + ex(2, j) + vb(0, t))
    @table(nex(3), nex(2), vn(0))
    def MS20_K(i: Nat, j: Nat, t: Nat) -> Real:
        return vc(0, t) * (exp(-2 * MS20_v(i, j, t) * (ex(3, i) * (ex(2, j) * MS20_d(0) + vb(0, t) * MS20_d(1)) + vb(0, t) * ex(2, j) * MS20_d(2))) * sqrt(2 * pi * MS20_v(i, j, t)) ** 3)
    @table(nex(3), nex(2), vn(0))
    def MS20_ux(i: Nat, j: Nat, t: Nat) -> Real:
        return 2 * MS20_v(i, j, t) * (ex(2, j) * (x - R0) + vb(0, t) * (R0 - R0))
    @table(nex(3), nex(2), vn(0))
    def MS20_uz(i: Nat, j: Nat, t: Nat) -> Real:
        return 2 * MS20_v(i, j, t) * (ex(2, j) * (z - R0) + vb(0, t) * (R0 - R0))
    @table(nex(3), nex(2), 4, vn(0))
    def MS20_X(i: Nat, j: Nat, n: Nat, t: Nat) -> Real:
        return mo(n, MS20_ux(i, j, t), MS20_v(i, j, t)) if n <= MS20_dd(i, j) else 0
    @table(nex(3), nex(2), 4, vn(0))
    def MS20_Z(i: Nat, j: Nat, n: Nat, t: Nat) -> Real:
        return mo(n, MS20_uz(i, j, t), MS20_v(i, j, t)) if n <= MS20_dd(i, j) else 0
    @table(nex(3), nex(2), (4 + 1) // 2, vn(0))
    def MS20_Y(i: Nat, j: Nat, n: Nat, t: Nat) -> Real:
        return MS20_K(i, j, t) * mo(2 * n, 0, MS20_v(i, j, t)) if 2 * n <= MS20_dd(i, j) else 0
    def MS20_m3(i: Nat, j: Nat, p: Nat, q: Nat, r: Nat) -> Real:
        return sum(MS20_X(i, j, p, t) * MS20_Y(i, j, q, t) * MS20_Z(i, j, r, t) for t in range(vn(0)))
    @table(nex(3), nex(2), 13)
    def MS20_m(i: Nat, j: Nat, n: Nat) -> Real:
        return MS20_m3(i, j, mx(n), my(n), mz(n)) if md(n) + 2 * 0 <= MS20_dd(i, j) else 0
    def MS20_mm(i: Nat, j: Nat, n: Nat) -> Real:
        return MS20_m3(i, j, mx(n) + 2, my(n), mz(n)) + MS20_m3(i, j, mx(n), my(n) + 1, mz(n)) + MS20_m3(i, j, mx(n), my(n), mz(n) + 2) if md(n) + 2 * 0 <= MS20_dd(i, j) else 0
    @table(nrd(3), nex(2), 13)
    def MS20_s1(r: Nat, j: Nat, n: Nat) -> Real:
        return (sum(rc(3, r, i) * MS20_m(rlo(3, r) + i, j, n) for i in range(rn(3, r))) if 0 == 0 else sum(rc(3, r, i) * ((2 * real(rl(3, r)) + 3) * ex(3, rlo(3, r) + i) * MS20_m(rlo(3, r) + i, j, n) - 2 * ex(3, rlo(3, r) + i) ** 2 * MS20_mm(rlo(3, r) + i, j, n)) for i in range(rn(3, r)))) if md(n) <= rl(3, r) + dg(2, j) else 0
    @table(nrd(3), nrd(2), 13)
    def MS20_s2(r: Nat, q: Nat, n: Nat) -> Real:
        return sum(rc(2, q, j) * MS20_s1(r, rlo(2, q) + j, n) for j in range(rn(2, q))) if md(n) <= rl(3, r) + rl(2, q) else 0
    @table(4, 7, 20)
    def MS20_Sh(l: Nat, m: Nat, e: Nat) -> Real:
        return ySh(l, m, e, R0 - x, R0 - z) if m <= 2 * l and e < NM(l) else 0
    def MS20_e0(l: Nat, m: Nat, e: Nat, r: Nat, q: Nat) -> Real:
        return sum(MS20_Sh(l, m, f) * MS20_s2(r, q, mix(e, f)) if (py(e) + py(f)) % 2 == 0 else 0 for f in range(NM(l)))
    @table(nfn(3), nfn(2))
    def MS20_e(i: Nat, j: Nat) -> Real:
        return sum(yc(kl(3, i), km(3, i), t) * MS20_e0(kl(2, j), km(2, j), ym(kl(3, i), km(3, i), t), kr(3, i), kr(2, j)) for t in range(yn(kl(3, i), km(3, i))))
    @table(3)
    def MS21_d(k: Nat) -> Real:
        return (R0 - x) ** 2 + (sd(s) - z) ** 2 if k == 0 else (R0 - R0) ** 2 + (sd(s) - R0) ** 2 if k == 1 else (x - R0) ** 2 + (z - R0) ** 2
    @table(nex(4), nex(2))
    def MS21_dd(i: Nat, j: Nat) -> Nat:
        return dg(4, i) + dg(2, j) + 2 * 0
    @table(nex(4), nex(2), vn(0))
    def MS21_v(i: Nat, j: Nat, t: Nat) -> Real:
        return 0.5 / (ex(4, i) + ex(2, j) + vb(0, t))
    @table(nex(4), nex(2), vn(0))
    def MS21_K(i: Nat, j: Nat, t: Nat) -> Real:
        return vc(0, t) * (exp(-2 * MS21_v(i, j, t) * (ex(4, i) * (ex(2, j) * MS21_d(0) + vb(0, t) * MS21_d(1)) + vb(0, t) * ex(2, j) * MS21_d(2))) * sqrt(2 * pi * MS21_v(i, j, t)) ** 3)
    @table(nex(4), nex(2), vn(0))
    def MS21_ux(i: Nat, j: Nat, t: Nat) -> Real:
        return 2 * MS21_v(i, j, t) * (ex(2, j) * (x - R0) + vb(0, t) * (R0 - R0))
    @table(nex(4), nex(2), vn(0))
    def MS21_uz(i: Nat, j: Nat, t: Nat) -> Real:
        return 2 * MS21_v(i, j, t) * (ex(2, j) * (z - sd(s)) + vb(0, t) * (R0 - sd(s)))
    @table(nex(4), nex(2), 4, vn(0))
    def MS21_X(i: Nat, j: Nat, n: Nat, t: Nat) -> Real:
        return mo(n, MS21_ux(i, j, t), MS21_v(i, j, t)) if n <= MS21_dd(i, j) else 0
    @table(nex(4), nex(2), 4, vn(0))
    def MS21_Z(i: Nat, j: Nat, n: Nat, t: Nat) -> Real:
        return mo(n, MS21_uz(i, j, t), MS21_v(i, j, t)) if n <= MS21_dd(i, j) else 0
    @table(nex(4), nex(2), (4 + 1) // 2, vn(0))
    def MS21_Y(i: Nat, j: Nat, n: Nat, t: Nat) -> Real:
        return MS21_K(i, j, t) * mo(2 * n, 0, MS21_v(i, j, t)) if 2 * n <= MS21_dd(i, j) else 0
    def MS21_m3(i: Nat, j: Nat, p: Nat, q: Nat, r: Nat) -> Real:
        return sum(MS21_X(i, j, p, t) * MS21_Y(i, j, q, t) * MS21_Z(i, j, r, t) for t in range(vn(0)))
    @table(nex(4), nex(2), 13)
    def MS21_m(i: Nat, j: Nat, n: Nat) -> Real:
        return MS21_m3(i, j, mx(n), my(n), mz(n)) if md(n) + 2 * 0 <= MS21_dd(i, j) else 0
    def MS21_mm(i: Nat, j: Nat, n: Nat) -> Real:
        return MS21_m3(i, j, mx(n) + 2, my(n), mz(n)) + MS21_m3(i, j, mx(n), my(n) + 1, mz(n)) + MS21_m3(i, j, mx(n), my(n), mz(n) + 2) if md(n) + 2 * 0 <= MS21_dd(i, j) else 0
    @table(nrd(4), nex(2), 13)
    def MS21_s1(r: Nat, j: Nat, n: Nat) -> Real:
        return (sum(rc(4, r, i) * MS21_m(rlo(4, r) + i, j, n) for i in range(rn(4, r))) if 0 == 0 else sum(rc(4, r, i) * ((2 * real(rl(4, r)) + 3) * ex(4, rlo(4, r) + i) * MS21_m(rlo(4, r) + i, j, n) - 2 * ex(4, rlo(4, r) + i) ** 2 * MS21_mm(rlo(4, r) + i, j, n)) for i in range(rn(4, r)))) if md(n) <= rl(4, r) + dg(2, j) else 0
    @table(nrd(4), nrd(2), 13)
    def MS21_s2(r: Nat, q: Nat, n: Nat) -> Real:
        return sum(rc(2, q, j) * MS21_s1(r, rlo(2, q) + j, n) for j in range(rn(2, q))) if md(n) <= rl(4, r) + rl(2, q) else 0
    @table(4, 7, 20)
    def MS21_Sh(l: Nat, m: Nat, e: Nat) -> Real:
        return ySh(l, m, e, R0 - x, sd(s) - z) if m <= 2 * l and e < NM(l) else 0
    def MS21_e0(l: Nat, m: Nat, e: Nat, r: Nat, q: Nat) -> Real:
        return sum(MS21_Sh(l, m, f) * MS21_s2(r, q, mix(e, f)) if (py(e) + py(f)) % 2 == 0 else 0 for f in range(NM(l)))
    @table(nfn(4), nfn(2))
    def MS21_e(i: Nat, j: Nat) -> Real:
        return sum(yc(kl(4, i), km(4, i), t) * MS21_e0(kl(2, j), km(2, j), ym(kl(4, i), km(4, i), t), kr(4, i), kr(2, j)) for t in range(yn(kl(4, i), km(4, i))))
    @table(3)
    def MS22_d(k: Nat) -> Real:
        return (x - x) ** 2 + (z - z) ** 2 if k == 0 else (x - R0) ** 2 + (z - R0) ** 2 if k == 1 else (x - R0) ** 2 + (z - R0) ** 2
    @table(nex(ty), nex(2))
    def MS22_dd(i: Nat, j: Nat) -> Nat:
        return dg(ty, i) + dg(2, j) + 2 * 0
    @table(nex(ty), nex(2), vn(0))
    def MS22_v(i: Nat, j: Nat, t: Nat) -> Real:
        return 0.5 / (ex(ty, i) + ex(2, j) + vb(0, t))
    @table(nex(ty), nex(2), vn(0))
    def MS22_K(i: Nat, j: Nat, t: Nat) -> Real:
        return vc(0, t) * (exp(-2 * MS22_v(i, j, t) * (ex(ty, i) * (ex(2, j) * MS22_d(0) + vb(0, t) * MS22_d(1)) + vb(0, t) * ex(2, j) * MS22_d(2))) * sqrt(2 * pi * MS22_v(i, j, t)) ** 3)
    @table(nex(ty), nex(2), vn(0))
    def MS22_ux(i: Nat, j: Nat, t: Nat) -> Real:
        return 2 * MS22_v(i, j, t) * (ex(2, j) * (x - x) + vb(0, t) * (R0 - x))
    @table(nex(ty), nex(2), vn(0))
    def MS22_uz(i: Nat, j: Nat, t: Nat) -> Real:
        return 2 * MS22_v(i, j, t) * (ex(2, j) * (z - z) + vb(0, t) * (R0 - z))
    @table(nex(ty), nex(2), 3, vn(0))
    def MS22_X(i: Nat, j: Nat, n: Nat, t: Nat) -> Real:
        return mo(n, MS22_ux(i, j, t), MS22_v(i, j, t)) if n <= MS22_dd(i, j) else 0
    @table(nex(ty), nex(2), 3, vn(0))
    def MS22_Z(i: Nat, j: Nat, n: Nat, t: Nat) -> Real:
        return mo(n, MS22_uz(i, j, t), MS22_v(i, j, t)) if n <= MS22_dd(i, j) else 0
    @table(nex(ty), nex(2), (3 + 1) // 2, vn(0))
    def MS22_Y(i: Nat, j: Nat, n: Nat, t: Nat) -> Real:
        return MS22_K(i, j, t) * mo(2 * n, 0, MS22_v(i, j, t)) if 2 * n <= MS22_dd(i, j) else 0
    def MS22_m3(i: Nat, j: Nat, p: Nat, q: Nat, r: Nat) -> Real:
        return sum(MS22_X(i, j, p, t) * MS22_Y(i, j, q, t) * MS22_Z(i, j, r, t) for t in range(vn(0)))
    @table(nex(ty), nex(2), 7)
    def MS22_m(i: Nat, j: Nat, n: Nat) -> Real:
        return MS22_m3(i, j, mx(n), my(n), mz(n)) if md(n) + 2 * 0 <= MS22_dd(i, j) else 0
    def MS22_mm(i: Nat, j: Nat, n: Nat) -> Real:
        return MS22_m3(i, j, mx(n) + 2, my(n), mz(n)) + MS22_m3(i, j, mx(n), my(n) + 1, mz(n)) + MS22_m3(i, j, mx(n), my(n), mz(n) + 2) if md(n) + 2 * 0 <= MS22_dd(i, j) else 0
    @table(nrd(ty), nex(2), 7)
    def MS22_s1(r: Nat, j: Nat, n: Nat) -> Real:
        return (sum(rc(ty, r, i) * MS22_m(rlo(ty, r) + i, j, n) for i in range(rn(ty, r))) if 0 == 0 else sum(rc(ty, r, i) * ((2 * real(rl(ty, r)) + 3) * ex(ty, rlo(ty, r) + i) * MS22_m(rlo(ty, r) + i, j, n) - 2 * ex(ty, rlo(ty, r) + i) ** 2 * MS22_mm(rlo(ty, r) + i, j, n)) for i in range(rn(ty, r)))) if md(n) <= rl(ty, r) + dg(2, j) else 0
    @table(nrd(ty), nrd(2), 7)
    def MS22_s2(r: Nat, q: Nat, n: Nat) -> Real:
        return sum(rc(2, q, j) * MS22_s1(r, rlo(2, q) + j, n) for j in range(rn(2, q))) if md(n) <= rl(ty, r) + rl(2, q) else 0
    @table(4, 7, 20)
    def MS22_Sh(l: Nat, m: Nat, e: Nat) -> Real:
        return ySh(l, m, e, x - x, z - z) if m <= 2 * l and e < NM(l) else 0
    def MS22_e0(l: Nat, m: Nat, e: Nat, r: Nat, q: Nat) -> Real:
        return sum(MS22_Sh(l, m, f) * MS22_s2(r, q, mix(e, f)) if (py(e) + py(f)) % 2 == 0 else 0 for f in range(NM(l)))
    @table(nfn(ty), nfn(2))
    def MS22_e(i: Nat, j: Nat) -> Real:
        return sum(yc(kl(ty, i), km(ty, i), t) * MS22_e0(kl(2, j), km(2, j), ym(kl(ty, i), km(ty, i), t), kr(ty, i), kr(2, j)) for t in range(yn(kl(ty, i), km(ty, i))))
    @table(35, 137)
    def MS(i: Nat, j: Nat) -> Real:
        return ((MS00_e(s, loc(j), flo(i)) if cen(j) == 0 else MS01_e(s, loc(j), flo(i)) if cen(j) == 1 else MS02_e(loc(j), flo(i))) if fcn(i) == 0 else (MS10_e(s, loc(j), flo(i)) if cen(j) == 0 else MS11_e(s, loc(j), flo(i)) if cen(j) == 1 else MS12_e(loc(j), flo(i))) if fcn(i) == 1 else (MS20_e(loc(j), flo(i)) if cen(j) == 0 else MS21_e(loc(j), flo(i)) if cen(j) == 1 else MS22_e(loc(j), flo(i))))
    @table(3)
    def MF02_d(k: Nat) -> Real:
        return (R0 - x) ** 2 + (R0 - z) ** 2 if k == 0 else (R0 - R0) ** 2 + (R0 - R0) ** 2 if k == 1 else (x - R0) ** 2 + (z - R0) ** 2
    @table(nex(0), nex(2))
    def MF02_dd(i: Nat, j: Nat) -> Nat:
        return dg(0, i) + dg(2, j) + 2 * 0
    @table(nex(0), nex(2), vn(0))
    def MF02_v(i: Nat, j: Nat, t: Nat) -> Real:
        return 0.5 / (ex(0, i) + ex(2, j) + vb(0, t))
    @table(nex(0), nex(2), vn(0))
    def MF02_K(i: Nat, j: Nat, t: Nat) -> Real:
        return vc(0, t) * (exp(-2 * MF02_v(i, j, t) * (ex(0, i) * (ex(2, j) * MF02_d(0) + vb(0, t) * MF02_d(1)) + vb(0, t) * ex(2, j) * MF02_d(2))) * sqrt(2 * pi * MF02_v(i, j, t)) ** 3)
    @table(nex(0), nex(2), vn(0))
    def MF02_ux(i: Nat, j: Nat, t: Nat) -> Real:
        return 2 * MF02_v(i, j, t) * (ex(2, j) * (x - R0) + vb(0, t) * (R0 - R0))
    @table(nex(0), nex(2), vn(0))
    def MF02_uz(i: Nat, j: Nat, t: Nat) -> Real:
        return 2 * MF02_v(i, j, t) * (ex(2, j) * (z - R0) + vb(0, t) * (R0 - R0))
    @table(nex(0), nex(2), 3, vn(0))
    def MF02_X(i: Nat, j: Nat, n: Nat, t: Nat) -> Real:
        return mo(n, MF02_ux(i, j, t), MF02_v(i, j, t)) if n <= MF02_dd(i, j) else 0
    @table(nex(0), nex(2), 3, vn(0))
    def MF02_Z(i: Nat, j: Nat, n: Nat, t: Nat) -> Real:
        return mo(n, MF02_uz(i, j, t), MF02_v(i, j, t)) if n <= MF02_dd(i, j) else 0
    @table(nex(0), nex(2), (3 + 1) // 2, vn(0))
    def MF02_Y(i: Nat, j: Nat, n: Nat, t: Nat) -> Real:
        return MF02_K(i, j, t) * mo(2 * n, 0, MF02_v(i, j, t)) if 2 * n <= MF02_dd(i, j) else 0
    def MF02_m3(i: Nat, j: Nat, p: Nat, q: Nat, r: Nat) -> Real:
        return sum(MF02_X(i, j, p, t) * MF02_Y(i, j, q, t) * MF02_Z(i, j, r, t) for t in range(vn(0)))
    @table(nex(0), nex(2), 7)
    def MF02_m(i: Nat, j: Nat, n: Nat) -> Real:
        return MF02_m3(i, j, mx(n), my(n), mz(n)) if md(n) + 2 * 0 <= MF02_dd(i, j) else 0
    def MF02_mm(i: Nat, j: Nat, n: Nat) -> Real:
        return MF02_m3(i, j, mx(n) + 2, my(n), mz(n)) + MF02_m3(i, j, mx(n), my(n) + 1, mz(n)) + MF02_m3(i, j, mx(n), my(n), mz(n) + 2) if md(n) + 2 * 0 <= MF02_dd(i, j) else 0
    @table(nrd(0), nex(2), 7)
    def MF02_s1(r: Nat, j: Nat, n: Nat) -> Real:
        return (sum(rc(0, r, i) * MF02_m(rlo(0, r) + i, j, n) for i in range(rn(0, r))) if 0 == 0 else sum(rc(0, r, i) * ((2 * real(rl(0, r)) + 3) * ex(0, rlo(0, r) + i) * MF02_m(rlo(0, r) + i, j, n) - 2 * ex(0, rlo(0, r) + i) ** 2 * MF02_mm(rlo(0, r) + i, j, n)) for i in range(rn(0, r)))) if md(n) <= rl(0, r) + dg(2, j) else 0
    @table(nrd(0), nrd(2), 7)
    def MF02_s2(r: Nat, q: Nat, n: Nat) -> Real:
        return sum(rc(2, q, j) * MF02_s1(r, rlo(2, q) + j, n) for j in range(rn(2, q))) if md(n) <= rl(0, r) + rl(2, q) else 0
    @table(4, 7, 20)
    def MF02_Sh(l: Nat, m: Nat, e: Nat) -> Real:
        return ySh(l, m, e, R0 - x, R0 - z) if m <= 2 * l and e < NM(l) else 0
    def MF02_e0(l: Nat, m: Nat, e: Nat, r: Nat, q: Nat) -> Real:
        return sum(MF02_Sh(l, m, f) * MF02_s2(r, q, mix(e, f)) if (py(e) + py(f)) % 2 == 0 else 0 for f in range(NM(l)))
    @table(nfn(0), nfn(2))
    def MF02_e(i: Nat, j: Nat) -> Real:
        return sum(yc(kl(0, i), km(0, i), t) * MF02_e0(kl(2, j), km(2, j), ym(kl(0, i), km(0, i), t), kr(0, i), kr(2, j)) for t in range(yn(kl(0, i), km(0, i))))
    @table(3)
    def MF12_d(k: Nat) -> Real:
        return (R0 - x) ** 2 + (sd(s) - z) ** 2 if k == 0 else (R0 - R0) ** 2 + (sd(s) - R0) ** 2 if k == 1 else (x - R0) ** 2 + (z - R0) ** 2
    @table(nex(1), nex(2))
    def MF12_dd(i: Nat, j: Nat) -> Nat:
        return dg(1, i) + dg(2, j) + 2 * 0
    @table(nex(1), nex(2), vn(0))
    def MF12_v(i: Nat, j: Nat, t: Nat) -> Real:
        return 0.5 / (ex(1, i) + ex(2, j) + vb(0, t))
    @table(nex(1), nex(2), vn(0))
    def MF12_K(i: Nat, j: Nat, t: Nat) -> Real:
        return vc(0, t) * (exp(-2 * MF12_v(i, j, t) * (ex(1, i) * (ex(2, j) * MF12_d(0) + vb(0, t) * MF12_d(1)) + vb(0, t) * ex(2, j) * MF12_d(2))) * sqrt(2 * pi * MF12_v(i, j, t)) ** 3)
    @table(nex(1), nex(2), vn(0))
    def MF12_ux(i: Nat, j: Nat, t: Nat) -> Real:
        return 2 * MF12_v(i, j, t) * (ex(2, j) * (x - R0) + vb(0, t) * (R0 - R0))
    @table(nex(1), nex(2), vn(0))
    def MF12_uz(i: Nat, j: Nat, t: Nat) -> Real:
        return 2 * MF12_v(i, j, t) * (ex(2, j) * (z - sd(s)) + vb(0, t) * (R0 - sd(s)))
    @table(nex(1), nex(2), 2, vn(0))
    def MF12_X(i: Nat, j: Nat, n: Nat, t: Nat) -> Real:
        return mo(n, MF12_ux(i, j, t), MF12_v(i, j, t)) if n <= MF12_dd(i, j) else 0
    @table(nex(1), nex(2), 2, vn(0))
    def MF12_Z(i: Nat, j: Nat, n: Nat, t: Nat) -> Real:
        return mo(n, MF12_uz(i, j, t), MF12_v(i, j, t)) if n <= MF12_dd(i, j) else 0
    @table(nex(1), nex(2), (2 + 1) // 2, vn(0))
    def MF12_Y(i: Nat, j: Nat, n: Nat, t: Nat) -> Real:
        return MF12_K(i, j, t) * mo(2 * n, 0, MF12_v(i, j, t)) if 2 * n <= MF12_dd(i, j) else 0
    def MF12_m3(i: Nat, j: Nat, p: Nat, q: Nat, r: Nat) -> Real:
        return sum(MF12_X(i, j, p, t) * MF12_Y(i, j, q, t) * MF12_Z(i, j, r, t) for t in range(vn(0)))
    @table(nex(1), nex(2), 3)
    def MF12_m(i: Nat, j: Nat, n: Nat) -> Real:
        return MF12_m3(i, j, mx(n), my(n), mz(n)) if md(n) + 2 * 0 <= MF12_dd(i, j) else 0
    def MF12_mm(i: Nat, j: Nat, n: Nat) -> Real:
        return MF12_m3(i, j, mx(n) + 2, my(n), mz(n)) + MF12_m3(i, j, mx(n), my(n) + 1, mz(n)) + MF12_m3(i, j, mx(n), my(n), mz(n) + 2) if md(n) + 2 * 0 <= MF12_dd(i, j) else 0
    @table(nrd(1), nex(2), 3)
    def MF12_s1(r: Nat, j: Nat, n: Nat) -> Real:
        return (sum(rc(1, r, i) * MF12_m(rlo(1, r) + i, j, n) for i in range(rn(1, r))) if 0 == 0 else sum(rc(1, r, i) * ((2 * real(rl(1, r)) + 3) * ex(1, rlo(1, r) + i) * MF12_m(rlo(1, r) + i, j, n) - 2 * ex(1, rlo(1, r) + i) ** 2 * MF12_mm(rlo(1, r) + i, j, n)) for i in range(rn(1, r)))) if md(n) <= rl(1, r) + dg(2, j) else 0
    @table(nrd(1), nrd(2), 3)
    def MF12_s2(r: Nat, q: Nat, n: Nat) -> Real:
        return sum(rc(2, q, j) * MF12_s1(r, rlo(2, q) + j, n) for j in range(rn(2, q))) if md(n) <= rl(1, r) + rl(2, q) else 0
    @table(4, 7, 20)
    def MF12_Sh(l: Nat, m: Nat, e: Nat) -> Real:
        return ySh(l, m, e, R0 - x, sd(s) - z) if m <= 2 * l and e < NM(l) else 0
    def MF12_e0(l: Nat, m: Nat, e: Nat, r: Nat, q: Nat) -> Real:
        return sum(MF12_Sh(l, m, f) * MF12_s2(r, q, mix(e, f)) if (py(e) + py(f)) % 2 == 0 else 0 for f in range(NM(l)))
    @table(nfn(1), nfn(2))
    def MF12_e(i: Nat, j: Nat) -> Real:
        return sum(yc(kl(1, i), km(1, i), t) * MF12_e0(kl(2, j), km(2, j), ym(kl(1, i), km(1, i), t), kr(1, i), kr(2, j)) for t in range(yn(kl(1, i), km(1, i))))
    @table(3)
    def MF22_d(k: Nat) -> Real:
        return (x - x) ** 2 + (z - z) ** 2 if k == 0 else (x - R0) ** 2 + (z - R0) ** 2 if k == 1 else (x - R0) ** 2 + (z - R0) ** 2
    @table(nex(2), nex(2))
    def MF22_dd(i: Nat, j: Nat) -> Nat:
        return dg(2, i) + dg(2, j) + 2 * 0
    @table(nex(2), nex(2), vn(0))
    def MF22_v(i: Nat, j: Nat, t: Nat) -> Real:
        return 0.5 / (ex(2, i) + ex(2, j) + vb(0, t))
    @table(nex(2), nex(2), vn(0))
    def MF22_K(i: Nat, j: Nat, t: Nat) -> Real:
        return vc(0, t) * (exp(-2 * MF22_v(i, j, t) * (ex(2, i) * (ex(2, j) * MF22_d(0) + vb(0, t) * MF22_d(1)) + vb(0, t) * ex(2, j) * MF22_d(2))) * sqrt(2 * pi * MF22_v(i, j, t)) ** 3)
    @table(nex(2), nex(2), vn(0))
    def MF22_ux(i: Nat, j: Nat, t: Nat) -> Real:
        return 2 * MF22_v(i, j, t) * (ex(2, j) * (x - x) + vb(0, t) * (R0 - x))
    @table(nex(2), nex(2), vn(0))
    def MF22_uz(i: Nat, j: Nat, t: Nat) -> Real:
        return 2 * MF22_v(i, j, t) * (ex(2, j) * (z - z) + vb(0, t) * (R0 - z))
    @table(nex(2), nex(2), 1, vn(0))
    def MF22_X(i: Nat, j: Nat, n: Nat, t: Nat) -> Real:
        return mo(n, MF22_ux(i, j, t), MF22_v(i, j, t)) if n <= MF22_dd(i, j) else 0
    @table(nex(2), nex(2), 1, vn(0))
    def MF22_Z(i: Nat, j: Nat, n: Nat, t: Nat) -> Real:
        return mo(n, MF22_uz(i, j, t), MF22_v(i, j, t)) if n <= MF22_dd(i, j) else 0
    @table(nex(2), nex(2), (1 + 1) // 2, vn(0))
    def MF22_Y(i: Nat, j: Nat, n: Nat, t: Nat) -> Real:
        return MF22_K(i, j, t) * mo(2 * n, 0, MF22_v(i, j, t)) if 2 * n <= MF22_dd(i, j) else 0
    def MF22_m3(i: Nat, j: Nat, p: Nat, q: Nat, r: Nat) -> Real:
        return sum(MF22_X(i, j, p, t) * MF22_Y(i, j, q, t) * MF22_Z(i, j, r, t) for t in range(vn(0)))
    @table(nex(2), nex(2), 1)
    def MF22_m(i: Nat, j: Nat, n: Nat) -> Real:
        return MF22_m3(i, j, mx(n), my(n), mz(n)) if md(n) + 2 * 0 <= MF22_dd(i, j) else 0
    def MF22_mm(i: Nat, j: Nat, n: Nat) -> Real:
        return MF22_m3(i, j, mx(n) + 2, my(n), mz(n)) + MF22_m3(i, j, mx(n), my(n) + 1, mz(n)) + MF22_m3(i, j, mx(n), my(n), mz(n) + 2) if md(n) + 2 * 0 <= MF22_dd(i, j) else 0
    @table(nrd(2), nex(2), 1)
    def MF22_s1(r: Nat, j: Nat, n: Nat) -> Real:
        return (sum(rc(2, r, i) * MF22_m(rlo(2, r) + i, j, n) for i in range(rn(2, r))) if 0 == 0 else sum(rc(2, r, i) * ((2 * real(rl(2, r)) + 3) * ex(2, rlo(2, r) + i) * MF22_m(rlo(2, r) + i, j, n) - 2 * ex(2, rlo(2, r) + i) ** 2 * MF22_mm(rlo(2, r) + i, j, n)) for i in range(rn(2, r)))) if md(n) <= rl(2, r) + dg(2, j) else 0
    @table(nrd(2), nrd(2), 1)
    def MF22_s2(r: Nat, q: Nat, n: Nat) -> Real:
        return sum(rc(2, q, j) * MF22_s1(r, rlo(2, q) + j, n) for j in range(rn(2, q))) if md(n) <= rl(2, r) + rl(2, q) else 0
    @table(4, 7, 20)
    def MF22_Sh(l: Nat, m: Nat, e: Nat) -> Real:
        return ySh(l, m, e, x - x, z - z) if m <= 2 * l and e < NM(l) else 0
    def MF22_e0(l: Nat, m: Nat, e: Nat, r: Nat, q: Nat) -> Real:
        return sum(MF22_Sh(l, m, f) * MF22_s2(r, q, mix(e, f)) if (py(e) + py(f)) % 2 == 0 else 0 for f in range(NM(l)))
    @table(nfn(2), nfn(2))
    def MF22_e(i: Nat, j: Nat) -> Real:
        return sum(yc(kl(2, i), km(2, i), t) * MF22_e0(kl(2, j), km(2, j), ym(kl(2, i), km(2, i), t), kr(2, i), kr(2, j)) for t in range(yn(kl(2, i), km(2, i))))
    @table(35, 35)
    def MF(i: Nat, j: Nat) -> Real:
        return ((MF00_e(s, flo(i), flo(j)) if fcn(j) == 0 else MF01_e(s, flo(i), flo(j)) if fcn(j) == 1 else MF02_e(flo(i), flo(j))) if fcn(i) == 0 else (MF01_e(s, flo(j), flo(i)) if fcn(j) == 0 else MF11_e(s, flo(i), flo(j)) if fcn(j) == 1 else MF12_e(flo(i), flo(j))) if fcn(i) == 1 else (MF02_e(flo(j), flo(i)) if fcn(j) == 0 else MF12_e(flo(j), flo(i)) if fcn(j) == 1 else MF22_e(flo(i), flo(j))))
    a0_n = nhd(3)
    a0_w = su(s, 0) * tw(ty, 0)
    a0_r = min(aS(3), 1 + aS(3) - a0_w)
    a0_wr = a0_w ** 2 / a0_r
    @table(a0_n + 2)
    def a0_ei(i: Nat) -> Nat:
        return off(0) + i if i < a0_n else 135 + (i - a0_n)
    @table(2)
    def a0_Dc(k: Nat) -> Real:
        return sDc(s, 0, k)
    @table(2, 135)
    def a0_y1(k: Nat, i: Nat) -> Real:
        return V0(135 + k, i) if cen(i) == k else 0
    @table(2, 135)
    def a0_y2(k: Nat, i: Nat) -> Real:
        return a0_y1(k, i) + (V0(135 + k, i) - sum(MT(i, j) * a0_y1(k, j) for j in range(135)) if cen(i) == 0 else 0)
    @table(2, 135)
    def a0_y(k: Nat, i: Nat) -> Real:
        return a0_y2(k, i) + (V0(135 + k, i) - sum(MT(i, j) * a0_y2(k, j) for j in range(135)) if cen(i) == k else 0)
    @table(2)
    def a0_t(k: Nat) -> Real:
        return (a0_Dc(k) + sum(a0_y(k, i) * (sum(MT(i, j) * a0_y(k, j) for j in range(135)) - 2 * V0(135 + k, i)) for i in range(135))) / dcs(0, k)
    def a0_Re(i: Nat, j: Nat) -> Real:
        return (RR(3, 1, i, j) if j < a0_n else 0) if i < a0_n else a0_t(i - a0_n) if i == j else 0
    @table(a0_n + 2, a0_n + 2)
    def a0_G(i: Nat, j: Nat) -> Real:
        return V0(a0_ei(i), a0_ei(j)) + a0_r * a0_Re(i, j)
    @table(2, a0_n)
    def a0_u(k: Nat, j: Nat) -> Real:
        return a0_G(a0_n + k, j) / a0_G(j, j)
    @table(a0_n + 2, 135)
    def a0_B(i: Nat, k: Nat) -> Real:
        return V0(a0_ei(i), k) if i < a0_n else V0(a0_ei(i), k) - sum(a0_u(i - a0_n, j) * V0(a0_ei(j), k) for j in range(a0_n))
    @table(a0_n + 2, a0_n + 2)
    def a0_G1(i: Nat, k: Nat) -> Real:
        return a0_G(i, k) if i < a0_n else a0_G(i, k) - sum(a0_u(i - a0_n, j) * a0_G(j, k) for j in range(a0_n))
    @table(a0_n + 2, a0_n + 2)
    def a0_G2(i: Nat, k: Nat) -> Real:
        return a0_G1(i, k) if k < a0_n else a0_G1(i, k) - sum(a0_u(k - a0_n, j) * a0_G1(i, j) for j in range(a0_n))
    @table(a0_n + 2)
    def a0_D(i: Nat) -> Real:
        return sum(abs(a0_G2(i, k)) + abs(a0_G2(k, i)) for k in range(a0_n + 2)) / 2 + 1e-12
    @table(135, a0_n + 2)
    def a0_BD(i: Nat, k: Nat) -> Real:
        return a0_B(k, i) / a0_D(k)
    def a0_N(i: Nat, j: Nat) -> Real:
        return a0_w * V0(i, j) + a0_wr * (V0(i, j) - sum(a0_BD(i, k) * a0_B(k, j) for k in range(a0_n + 2)))
    a1_n = nhd(4)
    a1_w = su(s, 1) * tw(ty, 1)
    a1_r = min(aS(4), 1 + aS(4) - a1_w)
    a1_wr = a1_w ** 2 / a1_r
    @table(a1_n + 2)
    def a1_ei(i: Nat) -> Nat:
        return off(1) + i if i < a1_n else 135 + (i - a1_n)
    @table(2)
    def a1_Dc(k: Nat) -> Real:
        return sDc(s, 1, k)
    @table(2, 135)
    def a1_y1(k: Nat, i: Nat) -> Real:
        return V1(135 + k, i) if cen(i) == k else 0
    @table(2, 135)
    def a1_y2(k: Nat, i: Nat) -> Real:
        return a1_y1(k, i) + (V1(135 + k, i) - sum(MT(i, j) * a1_y1(k, j) for j in range(135)) if cen(i) == 1 else 0)
    @table(2, 135)
    def a1_y(k: Nat, i: Nat) -> Real:
        return a1_y2(k, i) + (V1(135 + k, i) - sum(MT(i, j) * a1_y2(k, j) for j in range(135)) if cen(i) == k else 0)
    @table(2)
    def a1_t(k: Nat) -> Real:
        return (a1_Dc(k) + sum(a1_y(k, i) * (sum(MT(i, j) * a1_y(k, j) for j in range(135)) - 2 * V1(135 + k, i)) for i in range(135))) / dcs(1, k)
    def a1_Re(i: Nat, j: Nat) -> Real:
        return (RR(4, 1, i, j) if j < a1_n else 0) if i < a1_n else a1_t(i - a1_n) if i == j else 0
    @table(a1_n + 2, a1_n + 2)
    def a1_G(i: Nat, j: Nat) -> Real:
        return V1(a1_ei(i), a1_ei(j)) + a1_r * a1_Re(i, j)
    @table(2, a1_n)
    def a1_u(k: Nat, j: Nat) -> Real:
        return a1_G(a1_n + k, j) / a1_G(j, j)
    @table(a1_n + 2, 135)
    def a1_B(i: Nat, k: Nat) -> Real:
        return V1(a1_ei(i), k) if i < a1_n else V1(a1_ei(i), k) - sum(a1_u(i - a1_n, j) * V1(a1_ei(j), k) for j in range(a1_n))
    @table(a1_n + 2, a1_n + 2)
    def a1_G1(i: Nat, k: Nat) -> Real:
        return a1_G(i, k) if i < a1_n else a1_G(i, k) - sum(a1_u(i - a1_n, j) * a1_G(j, k) for j in range(a1_n))
    @table(a1_n + 2, a1_n + 2)
    def a1_G2(i: Nat, k: Nat) -> Real:
        return a1_G1(i, k) if k < a1_n else a1_G1(i, k) - sum(a1_u(k - a1_n, j) * a1_G1(i, j) for j in range(a1_n))
    @table(a1_n + 2)
    def a1_D(i: Nat) -> Real:
        return sum(abs(a1_G2(i, k)) + abs(a1_G2(k, i)) for k in range(a1_n + 2)) / 2 + 1e-12
    @table(135, a1_n + 2)
    def a1_BD(i: Nat, k: Nat) -> Real:
        return a1_B(k, i) / a1_D(k)
    def a1_N(i: Nat, j: Nat) -> Real:
        return a1_w * V1(i, j) + a1_wr * (V1(i, j) - sum(a1_BD(i, k) * a1_B(k, j) for k in range(a1_n + 2)))
    a2_n = nhd(ty)
    a2_w = real(1)
    a2_r = min(aS(ty), 1 + aS(ty) - a2_w)
    a2_wr = a2_w ** 2 / a2_r
    @table(a2_n + 2)
    def a2_ei(i: Nat) -> Nat:
        return off(2) + i if i < a2_n else 135 + (i - a2_n)
    @table(2)
    def a2_Dc(k: Nat) -> Real:
        return Dco(ty, k + 3, kr(k + 3, loc(135 + k)), x ** 2 + (z if k == 0 else z - sd(s)) ** 2)
    @table(2, 135)
    def a2_y1(k: Nat, i: Nat) -> Real:
        return V2(135 + k, i) if cen(i) == k else 0
    @table(2, 135)
    def a2_y2(k: Nat, i: Nat) -> Real:
        return a2_y1(k, i) + (V2(135 + k, i) - sum(MT(i, j) * a2_y1(k, j) for j in range(135)) if cen(i) == 2 else 0)
    @table(2, 135)
    def a2_y(k: Nat, i: Nat) -> Real:
        return a2_y2(k, i) + (V2(135 + k, i) - sum(MT(i, j) * a2_y2(k, j) for j in range(135)) if cen(i) == k else 0)
    @table(2)
    def a2_t(k: Nat) -> Real:
        return (a2_Dc(k) + sum(a2_y(k, i) * (sum(MT(i, j) * a2_y(k, j) for j in range(135)) - 2 * V2(135 + k, i)) for i in range(135))) / dcs(2, k)
    def a2_Re(i: Nat, j: Nat) -> Real:
        return (RR(ty, 1, i, j) if j < a2_n else 0) if i < a2_n else a2_t(i - a2_n) if i == j else 0
    @table(a2_n + 2, a2_n + 2)
    def a2_G(i: Nat, j: Nat) -> Real:
        return V2(a2_ei(i), a2_ei(j)) + a2_r * a2_Re(i, j)
    @table(2, a2_n)
    def a2_u(k: Nat, j: Nat) -> Real:
        return a2_G(a2_n + k, j) / a2_G(j, j)
    @table(a2_n + 2, 135)
    def a2_B(i: Nat, k: Nat) -> Real:
        return V2(a2_ei(i), k) if i < a2_n else V2(a2_ei(i), k) - sum(a2_u(i - a2_n, j) * V2(a2_ei(j), k) for j in range(a2_n))
    @table(a2_n + 2, a2_n + 2)
    def a2_G1(i: Nat, k: Nat) -> Real:
        return a2_G(i, k) if i < a2_n else a2_G(i, k) - sum(a2_u(i - a2_n, j) * a2_G(j, k) for j in range(a2_n))
    @table(a2_n + 2, a2_n + 2)
    def a2_G2(i: Nat, k: Nat) -> Real:
        return a2_G1(i, k) if k < a2_n else a2_G1(i, k) - sum(a2_u(k - a2_n, j) * a2_G1(i, j) for j in range(a2_n))
    @table(a2_n + 2)
    def a2_D(i: Nat) -> Real:
        return sum(abs(a2_G2(i, k)) + abs(a2_G2(k, i)) for k in range(a2_n + 2)) / 2 + 1e-12
    @table(135, a2_n + 2)
    def a2_BD(i: Nat, k: Nat) -> Real:
        return a2_B(k, i) / a2_D(k)
    def a2_N(i: Nat, j: Nat) -> Real:
        return a2_w * V2(i, j) + a2_wr * (V2(i, j) - sum(a2_BD(i, k) * a2_B(k, j) for k in range(a2_n + 2)))
    def R1(i: Nat, j: Nat) -> Real:
        return RR(stt(ty, fcn(i)), 0, flo(i), flo(j)) if fcn(i) == fcn(j) else 0
    @table(35, 35)
    def Rf(i: Nat, j: Nat) -> Real:
        return (R1(i, j) + R1(j, i)) / 2
    @table(35, 35)
    def Q1(i: Nat, j: Nat) -> Real:
        return (jO(s, i, j) + 2 * sum(vsh(g, pcl(i, j), k) * jL(s, k, i, j) for k in range(jM(s, pcl(i, j)))) if i < 27 and j < 27 else 0) + sum(vph(g, k, i) * vph(g, k, j) for k in range(vK(g)))
    @table(35, 35)
    def Q0(i: Nat, j: Nat) -> Real:
        return (Q1(i, j) + Q1(j, i)) / 2
    @table(35, 35)
    def QX(i: Nat, j: Nat) -> Real:
        return sum(Q0(i, k) * Rf(k, j) for k in range(35))
    th = sqrt(abs(sum(sum(QX(i, j) * QX(j, i) for j in range(35)) for i in range(35))) + 1e-13)
    @table(35, 35)
    def Q2(i: Nat, j: Nat) -> Real:
        return Q0(i, j) - 1 / (1 - th) * sum(QX(i, k) * Q0(k, j) for k in range(35))
    @table(35, 35)
    def Q3(i: Nat, j: Nat) -> Real:
        return (Q2(i, j) + Q2(j, i)) / 2
    @table(35, 135)
    def QS(f: Nat, j: Nat) -> Real:
        return sum(Q3(f, k) * MS(k, j) for k in range(35))
    @table(135, 135)
    def Z135(i: Nat, j: Nat) -> Real:
        return MT(i, j) - a0_N(i, j) - a1_N(i, j) - a2_N(i, j) + sum(MS(f, i) * QS(f, j) for f in range(35)) if j <= i else 0
    @table(134)
    def L134(i: Nat) -> Real:
        return Z135(134, i) / Z135(134, 134)
    @table(134, 134)
    def Z134(i: Nat, j: Nat) -> Real:
        return Z135(i, j) - L134(i) * Z135(134, j) if j <= i else 0
    @table(133)
    def L133(i: Nat) -> Real:
        return Z134(133, i) / Z134(133, 133)
    @table(133, 133)
    def Z133(i: Nat, j: Nat) -> Real:
        return Z134(i, j) - L133(i) * Z134(133, j) if j <= i else 0
    @table(132)
    def L132(i: Nat) -> Real:
        return Z133(132, i) / Z133(132, 132)
    @table(132, 132)
    def Z132(i: Nat, j: Nat) -> Real:
        return Z133(i, j) - L132(i) * Z133(132, j) if j <= i else 0
    @table(131)
    def L131(i: Nat) -> Real:
        return Z132(131, i) / Z132(131, 131)
    … (782 more lines like those above)
        return Z2(i, j) - L1(i) * Z2(1, j) if j <= i else 0
    return jC(s) + sum(sum(vsh(g, c, k) ** 2 for k in range(jM(s, c))) for c in range(4)) + 2 * sum(sum(sum(vph(g, k, i) * MF(i, j) * vph(g, k, j) for j in range(35)) for i in range(35)) for k in range(vK(g))) if (3 <= 3 and 3 < cnt(0) and min(3 - 3, 2) == 0 and 0 < a0_r and all(off(0) + i < 135 and cen(off(0) + i) == 0 and loc(off(0) + i) == i for i in range(a0_n))) and (3 <= 4 and 4 < cnt(0) and min(4 - 3, 2) == 1 and 0 < a1_r and all(off(1) + i < 135 and cen(off(1) + i) == 1 and loc(off(1) + i) == i for i in range(a1_n))) and (3 <= ty and ty < cnt(0) and min(ty - 3, 2) == 2 and 0 < a2_r and … (2735 more characters)
assert all(cen(135 + k) == k and kl(k + 3, loc(135 + k)) == 0 and all(0 < rc(k + 3, kr(k + 3, loc(135 + k)), i) for i in range(rn(k + 3, kr(k + 3, loc(135 + k))))) for k in range(2))

def gS(g: Nat) -> Nat: ...
def gY(g: Nat) -> Nat: ...
def gX(g: Nat) -> Real: ...
def gZ(g: Nat) -> Real: ...
def gLone(a: Nat) -> Nat: ...
def nS(k: Nat) -> Nat: ...
def nK(k: Nat) -> Nat: ...
def nB(k: Nat, i: Nat) -> Real: ...
def nC(k: Nat, i: Nat) -> Nat: ...
def nR(k: Nat, c: Nat) -> Real: ...
def sE(s: Nat) -> Real: ...
def sT(s: Nat) -> Real: ...
def sFar(s: Nat) -> Nat: ...
def sRoot(s: Nat) -> Nat: ...
def gPar(i: Nat) -> Real: ...
@table(cnt(4))
def gVal(g: Nat) -> Real:
    return vert(g, gS(g), gY(g), gX(g), gZ(g))
def gEx(a: Nat) -> Real:
    return (0 if pth(a) == 0 else gVal(gLone(a))) + 10 * pkap(a)
def gCr(c: Nat, D: Real) -> Real:
    return cZ(c) * (1 - 1 / 0.974) / D
def gPr(c: Nat, r: Real, D: Real, h: Real, u: Real) -> Real:
    return gCr(c, D) if r == 0 else cZ(c) * ((3 - u / r ** 2) / (2 * r) - 2 * cnn(c, 2) / sqrt(pi) / 0.974 * (boys(0, max(cnn(c, 2) ** 2 * (u - h), 0)) * exp(max(-(cnn(c, 2) ** 2 * (u - h)), 0))))
def gFar(g: Nat) -> Real:
    return su(gS(g), 0) * gCr(0, pD(gY(g), 0)) + su(gS(g), 1) * gCr(1, pD(gY(g), 1)) - (gVal(g) + 10 * Vq(gY(g), 0) + gEx(gY(g))) / 1.0002
def gZc(s: Nat, c: Nat) -> Real:
    return 0 if c == 0 else sd(s)
def gDi(k: Nat, z: Real) -> Real:
    return nB(k, 0) ** 2 + max(0, max(nB(k, 2) - z, z - nB(k, 3))) ** 2
def gVe(k: Nat, a: Nat, g: Nat) -> Real:
    return sum(su(nS(k), c) * gPr(c, nR(k, c), pD(a, c), ph(a) ** 2 / 2, gX(g) ** 2 + (gZ(g) - gZc(nS(k), c)) ** 2) for c in range(2)) - (gVal(g) + gEx(a)) / 1.0002
GK = CC0 - (10 * (pkap(3) + pkap(4)) + 0.0135) / 1.0002
assert all(gS(g) < cnt(1) and gVal(g) < 1000 and all(su(gS(g), c) == 0 or su(gS(g), c) == 1 for c in range(2)) for g in range(cnt(4)))
assert all(a < 5 or (pw(a, 0) == tw(a, 0) and pw(a, 1) == tw(a, 1) and (pth(a) == 0 or (gLone(a) < cnt(4) and su(gS(gLone(a)), 0) == 0 and su(gS(gLone(a)), 1) == 0 and gY(gLone(a)) == pl(a)))) for a in range(cnt(3)))
assert all(1 < nK(k) or (all(k < nC(k, i) and nC(k, i) < cnt(5) and nS(nC(k, i)) == nS(k) and nB(nC(k, i), 2 - 2 * nK(k)) == nB(k, 2 - 2 * nK(k)) and nB(nC(k, i), 3 - 2 * nK(k)) == nB(k, 3 - 2 * nK(k)) for i in range(2)) and nB(nC(k, 0), 2 * nK(k)) == nB(k, 2 * nK(k)) and nB(nC(k, 0), 2 * nK(k) + 1) == nB(nC(k, 1), 2 * nK(k)) and nB(nC(k, 1), 2 * nK(k) + 1) == nB(k, 2 * nK(k) + 1)) for k in range(cnt(5)))
assert all(nK(k) < 2 or (0 <= nB(k, 0) and 5 <= gY(nC(k, 0)) and gY(nC(k, 0)) < cnt(3) and all(nC(k, i) < cnt(4) and gS(nC(k, i)) == nS(k) and gY(nC(k, i)) == gY(nC(k, 0)) for i in range(4)) and all((su(nS(k), c) == 0 or pD(gY(nC(k, 0)), c) ** 2 <= gDi(k, gZc(nS(k), c))) and (0 < nR(k, c) or (nR(k, c) == 0 and 0 < pD(gY(nC(k, 0)), c))) for c in range(2))) for k in range(cnt(5)))
assert all(nK(k) != 2 or (nR(k, 0) == 0 and nR(k, 1) == 0 and sE(nS(k)) <= gFar(nC(k, 0))) for k in range(cnt(5)))
assert all(nK(k) < 3 or (gX(nC(k, 1)) == gX(nC(k, 3)) and gZ(nC(k, 1)) == gZ(nC(k, 0)) and gX(nC(k, 2)) == gX(nC(k, 0)) and gZ(nC(k, 2)) == gZ(nC(k, 3)) and gX(nC(k, 0)) <= nB(k, 0) and nB(k, 1) <= gX(nC(k, 3)) and gZ(nC(k, 0)) <= nB(k, 2) and nB(k, 3) <= gZ(nC(k, 3)) and (gX(nC(k, 3)) - gX(nC(k, 0))) ** 2 + (gZ(nC(k, 3)) - gZ(nC(k, 0))) ** 2 <= 2 * ph(gY(nC(k, 0))) ** 2 and all(sE(nS(k)) <= gVe(k, gY(nC(k, 0)), nC(k, i)) for i in range(4))) for k in range(cnt(5)))
assert all(sRoot(s) < cnt(5) and nS(sRoot(s)) == s and nB(sRoot(s), 0) == 0 and nB(sRoot(s), 1) == 64 and nB(sRoot(s), 2) == -32 and nB(sRoot(s), 3) == 32 and 0 < sd(s) and sd(s) <= 16 and sFar(s) < cnt(4) and gS(sFar(s)) == s and 5 <= gY(sFar(s)) and gY(sFar(s)) < cnt(3) and sE(s) <= gFar(sFar(s)) and all(0 < pD(gY(sFar(s)), c) and pD(gY(sFar(s)), c) <= 16 for c in range(2)) for s in range(cnt(6) + 2))
assert all(su(s, 0) == 1 and su(s, 1) == 1 and all(gPar(0) * (2 * (sT(s + i) / sd(s)) - (sT(s + i) / sd(s)) ** 2) <= GK + 15 * (1 / sd(s) - erf(cnn(0, 1) * sd(s)) / sd(s) / 0.974) + sE(s) for i in range(2)) for s in range(cnt(6)))
GI = GK + 15 * (1 - 1 / 0.974) / sT(cnt(6)) - 10 * (gPar(4) + 1.25 / gPar(3) ** 2) / 1.0002
assert sT(0) == 0 and su(cnt(6), 0) == 1 and su(cnt(6), 1) == 0 and su(cnt(6) + 1, 0) == 0 and su(cnt(6) + 1, 1) == 1 and 0 < gPar(1) and 0 < gPar(2) and 0 < gPar(3) and gPar(1) + gPar(2) + gPar(3) <= sT(cnt(6)) and Vq(3, gPar(1) ** 2) <= gPar(4) and Vq(4, gPar(2) ** 2) <= gPar(4) and pD(gY(sFar(cnt(6))), 0) + pD(gY(sFar(cnt(6) + 1)), 1) <= sT(cnt(6)) and gPar(0) <= GI + sE(cnt(6)) + gFar(sFar(cnt(6) + 1)) and gPar(0) <= GI + gFar(sFar(cnt(6))) + sE(cnt(6) + 1)
assert gPar(0) < 0 and -40.954 <= gPar(0)

def ule(p: Nat) -> Real: ...
def uX(p: Nat, k: Nat) -> Real: ...
def uC(s: Nat, i: Nat, p: Nat) -> Real: ...
def uM(i: Nat) -> Nat: ...
@table(uM(0))
def ua(p: Nat) -> Real:
    return exp(ule(p))
@table(uM(0), uM(0))
def uK(p: Nat, q: Nat) -> Real:
    return qm_product(ua(p), uX(p, 0), 0, ua(q), uX(q, 0), 0, 0) * qm_product(ua(p), uX(p, 1), 0, ua(q), uX(q, 1), 0, 0) * qm_product(ua(p), uX(p, 2), 0, ua(q), uX(q, 2), 0, 0)
@table(uM(0), uM(0), 3)
def uP(p: Nat, q: Nat, k: Nat) -> Real:
    return (ua(p) * uX(p, k) + ua(q) * uX(q, k)) / (ua(p) + ua(q))
def uo(p: Nat, q: Nat, k: Nat) -> Real:
    return qm_overlap(ua(p), uX(p, k), 0, ua(q), uX(q, k), 0)
def us(p: Nat, q: Nat, k: Nat) -> Real:
    return qm_slopes(ua(p), uX(p, k), 0, ua(q), uX(q, k), 0)
@table(uM(0), uM(0))
def uS(p: Nat, q: Nat) -> Real:
    return uo(p, q, 0) * uo(p, q, 1) * uo(p, q, 2)
def uV(p: Nat, q: Nat, z: Real) -> Real:
    return 2 * pi / (ua(p) + ua(q)) * uK(p, q) * boys(0, (ua(p) + ua(q)) * (uP(p, q, 0) ** 2 + uP(p, q, 1) ** 2 + (uP(p, q, 2) - z) ** 2))
@table(uM(0), uM(0))
def uH(p: Nat, q: Nat) -> Real:
    return (us(p, q, 0) * uo(p, q, 1) * uo(p, q, 2) + uo(p, q, 0) * us(p, q, 1) * uo(p, q, 2) + uo(p, q, 0) * uo(p, q, 1) * us(p, q, 2)) / 2 - (5 * uV(p, q, 0) + 3 * uV(p, q, 4.4) + uV(p, q, -2.3))
def uR(p: Nat, q: Nat, r: Nat, s: Nat) -> Real:
    a = ua(p) + ua(q)
    b = ua(r) + ua(s)
    return 2 * pi ** 2 * sqrt(pi / (a + b)) / (a * b) * uK(p, q) * uK(r, s) * boys(0, a * b / (a + b) * ((uP(p, q, 0) - uP(r, s, 0)) ** 2 + (uP(p, q, 1) - uP(r, s, 1)) ** 2 + (uP(p, q, 2) - uP(r, s, 2)) ** 2))
@table(uM(0), uM(0), uM(0), uM(0))
def uT(p: Nat, q: Nat, r: Nat, s: Nat) -> Real:
    return uR(p, q, r, s) if q <= p and s <= r and r <= p else 0
def uG(p: Nat, q: Nat, r: Nat, s: Nat) -> Real:
    return uT(max(p, q), min(p, q), max(r, s), min(r, s)) if max(r, s) <= max(p, q) else uT(max(r, s), min(r, s), max(p, q), min(p, q))
@table(2, 5, 5)
def uW(s: Nat, i: Nat, j: Nat) -> Real:
    return sum(uC(s, j, p) * sum(uS(p, q) * uC(s, i, q) for q in range(uM(0))) for p in range(uM(0))) - sum(uW(s, k, j) * uW(s, k, i) / uW(s, k, k) for k in range(i))
@table(2, 5, uM(0))
def uU(s: Nat, i: Nat, p: Nat) -> Real:
    return (uC(s, i, p) - sum(uW(s, k, i) / sqrt(uW(s, k, k)) * uU(s, k, p) for k in range(i))) / sqrt(uW(s, i, i))
@table(2, uM(0), uM(0))
def uD(s: Nat, p: Nat, q: Nat) -> Real:
    return sum(uU(s, i, p) * uU(s, i, q) for i in range(5))
uE = 15 / 4.4 + 5 / 2.3 + 3 / 6.7 + sum(sum((uD(0, p, q) + uD(1, p, q)) * uH(p, q) for q in range(uM(0))) for p in range(uM(0))) + sum(sum(sum(sum(((uD(0, p, q) + uD(1, p, q)) * (uD(0, r, s) + uD(1, r, s)) - uD(0, p, s) * uD(0, q, r) - uD(1, p, s) * uD(1, q, r)) * uG(p, q, r, s) for s in range(uM(0))) for r in range(uM(0))) for q in range(uM(0))) for p in range(uM(0))) / 2
assert all(all(0 < uW(s, i, i) for i in range(5)) for s in range(2))
assert uE < -32.554
```

## Proof

Comments that start with `-->` or `/->` are Lean's own output: what is new in the first goal and its hypotheses before the next tactic, apart from very long entries. In them, … is a subterm that hasn't changed since that goal or hypothesis was last shown.

```lean
-- Left out here: 1282 repetitive declarations (Config, unit, unitOf, …, orbitals_of_gramSchmidt).
section
noncomputable section
namespace LB
open QM MeasureTheory Finset
@[fun_prop] theorem rapid_g1 {a : ℝ} (h : 0 < a) : Rapid fun r : ℝ => Real.exp (-a * r ^ 2) := by
  have : Rapid fun r : ℝ => Real.exp (-a * ‖r - 0‖ ^ 2) := by fun_prop (disch := positivity)
  simpa using this
theorem rapid_rad {f : ℝ → ℝ} (h : Rapid f) (A : Space) : Rapid fun x : Space => f ‖x - A‖ := by
  have : Rapid fun x : Space => f ‖x‖ := ⟨h.measurable.comp measurable_norm, fun n =>
    let ⟨C, hC⟩ := h.decay n; ⟨C, fun x => by simpa using hC ‖x‖⟩⟩
  exact this.comp (A := fun x => x - A) (by fun_prop)
theorem ion {f : ℝ → ℝ} (h : Rapid f) {s} : Integrable f (volume.restrict s) := h.integrable.integrableOn
theorem ftc {F f : ℝ → ℝ} (hF : Rapid F) (hf : Rapid f) (h : ∀ r, HasDerivAt F (f r) r) (a : ℝ) :
    ∫ r in Set.Ioi a, f r = -F a := by
  rw [integral_Ioi_of_hasDerivAt_of_tendsto' (fun r _ => h r) (ion hf)
    (tendsto_zero_of_hasDerivAt_of_integrableOn_Ioi (a := a) (fun r _ => h r) (ion hf) (ion hF)), zero_sub]
structure Pr (f G : ℝ → ℝ) : Prop where
  rf : Rapid f
  rG : Rapid G
  d : ∀ r, HasDerivAt G (-(r * f r)) r
theorem Pr.cG {f G} (h : Pr f G) : Continuous G := continuous_iff_continuousAt.2 fun r => (h.d r).continuousAt
theorem Pr.sum {ι} (s : Finset ι) (c : ι → ℝ) {f G : ι → ℝ → ℝ} (h : ∀ i, Pr (f i) (G i)) :
    Pr (fun r => ∑ i ∈ s, c i * f i r) fun r => ∑ i ∈ s, c i * G i r := by
  have h1 := fun i => (h i).rf
  --> h1 : ∀ (i : ι), Rapid (f i)
  have h2 := fun i => (h i).rG
  --> h2 : ∀ (i : ι), Rapid (G i)
  refine ⟨by fun_prop, by fun_prop, fun r => ?_⟩
  --> r : ℝ  ⊢ HasDerivAt (fun r => ∑ i ∈ s, c i * G i r) (-(r * ∑ i ∈ s, c i * f i r)) r
  refine (HasDerivAt.fun_sum fun i _ => ((h i).d r).const_mul (c i)).congr_deriv ?_
  --> ⊢ ∑ i ∈ s, c i * -(r * f i r) = -(r * ∑ i ∈ s, c i * f i r)
  rw [mul_sum, ← sum_neg_distrib]; /-> ⊢ ∑ i ∈ s, c i * -(r * f i r) = ∑ x ∈ s, -(r * (c x * f x r)) -/ exact sum_congr rfl fun _ _ => by ring
theorem Pr.sub {f G f' G'} (h : Pr f G) (h' : Pr f' G') : Pr (fun r => f r - f' r) fun r => G r - G' r := by
  obtain ⟨a, b, c⟩ := h; obtain ⟨a', b', c'⟩ := h'
  --> a : Rapid f;  b : Rapid G;  c : ∀ (r : ℝ), HasDerivAt G (-(r * f r)) r;  a' : Rapid f';  b' : Rapid G'
  --> c' : ∀ (r : ℝ), HasDerivAt G' (-(r * f' r)) r
  exact ⟨by fun_prop, by fun_prop, fun r => ((c r).fun_sub (c' r)).congr_deriv (by ring)⟩
def xi (l : ℕ) (R : ℝ → ℝ) (r : ℝ) : ℝ := r * deriv R r + (l + 1) * R r
def ip (f g : ℝ → ℝ) : ℝ := ∫ r in Set.Ioi 0, f r * g r
variable {R f g G : ℝ → ℝ} {l : ℕ}
theorem test_der (h : Test R) : Test (deriv R) := ⟨(contDiff_infty_iff_deriv.1 h.smooth).2, h.compact.deriv⟩
theorem test_hd (h : Test R) (r) : HasDerivAt R (deriv R r) r := (h.smooth.differentiable (by simp) r).hasDerivAt
theorem xi_rc (h : Test R) (l) : Rapid (xi l R) ∧ Continuous (xi l R) := by
  have a := h.rapid; have b := (test_der h).rapid
  --> a : Rapid R;  b : Rapid (deriv R)
  have c := h.smooth.continuous; have d := (test_der h).smooth.continuous
  --> c : Continuous R;  d : Continuous (deriv R)
  unfold xi; generalize deriv R = S at *; /-> S : ℝ → ℝ;  b : Rapid S;  d : Continuous S  ⊢ (Rapid fun r => r * S r + (↑l + 1) * R r) ∧ Continuous fun r => r * S r + (↑l + 1) * R r -/ exact ⟨by fun_prop, by fun_prop⟩
theorem hY (h : Test R) (l r) : HasDerivAt (fun r => r ^ (l + 1) * R r) (r ^ l * xi l R r) r :=
  ((hasDerivAt_pow (l + 1) r).fun_mul (test_hd h r)).congr_deriv (by simp [xi]; ring)
theorem Pr.func (h : Pr f G) (hR : Test R) (l) :
    ∫ r in Set.Ioi 0, r ^ 2 * (r ^ l * f r * R r) = ip (fun r => r ^ l * G r) (xi l R) := by
  have a := hR.rapid; have b := (xi_rc hR l).1; have c := h.rf; have d := h.rG
  --> a : Rapid R;  b : Rapid (xi l R);  c : Rapid f;  d : Rapid G
  have := ftc (F := fun r => G r * (r ^ (l + 1) * R r)) (f := fun r => r ^ l * G r * xi l R r - r ^ 2 * (r ^ l * f r * R r))
    (by fun_prop) (by fun_prop) (fun r => ((h.d r).fun_mul (hY hR l r)).congr_deriv (by ring)) 0
  --> this : ∫ (r : ℝ) in Set.Ioi 0, r ^ l * G r * xi l R r - r ^ 2 * (r ^ l * f r * R r) = -(G 0 * (0 ^ (l + 1) * R 0))
  rw [integral_sub (ion (by fun_prop)) (ion (by fun_prop))] at this
  --> this : (∫ (a : ℝ) in Set.Ioi 0, a ^ l * G a * xi l R a) - ∫ (a : ℝ) in Set.Ioi 0, a ^ 2 * (a ^ l * f a * R a) = -(G 0 * (0 ^ (l + 1) * R 0))
  simp at this; unfold ip; /-> this : (∫ (a : ℝ) in Set.Ioi 0, a ^ l * G a * xi l R a) - ∫ (a : ℝ) in Set.Ioi 0, a ^ 2 * (a ^ l * f a * R a) = 0  ⊢ … = ∫ (r : ℝ) in Set.Ioi 0, (fun r => r ^ l * G r) r * xi l R r -/ linarith
theorem radE (hR : Test R) {V : ℝ → ℝ} (hV : Rapid V) (ε σ l) : radialEnergy (fun _ => ε) (fun r => -σ * V r) l R =
    ε / 2 * ip (xi l R) (xi l R) - σ * ∫ r in Set.Ioi 0, r * V r * (r * R r ^ 2) := by
  have a := hR.rapid; have b := (xi_rc hR l).1; have c := (test_der hR).rapid
  --> a : Rapid R;  b : Rapid (xi l R);  c : Rapid (deriv R)
  have d := test_hd hR
  --> d : ∀ (r : ℝ), HasDerivAt R (deriv R r) r
  have e : ∀ r, xi l R r = r * deriv R r + (l + 1) * R r := fun _ => rfl
  unfold radialEnergy ip
  --> ⊢ ∫ (r : ℝ) in Set.Ioi 0, (fun x => ε) r * ((r ^ 2 * deriv R r ^ 2 + ↑l * (↑l + 1) * R r ^ 2) / 2) + r ^ 2 * (fun r => -σ * V r) r * R r ^ 2 = (ε / 2 * ∫ (r : ℝ) in Set.Ioi 0, xi l R r * xi l R r) - …
  generalize deriv R = S at *
  --> S : ℝ → ℝ;  c : Rapid S;  d : ∀ (r : ℝ), HasDerivAt R (S r) r
  --> e : ∀ (r : ℝ), xi l R r = r * S r + (↑l + 1) * R r
  --> ⊢ ∫ (r : ℝ) in Set.Ioi 0, (fun x => ε) r * ((r ^ 2 * S r ^ 2 + ↑l * (↑l + 1) * R r ^ 2) / 2) + … = …
  have := ftc (F := fun r => r * (R r * R r)) (f := fun r => R r * R r + 2 * r * R r * S r)
    (by fun_prop) (by fun_prop) (fun r => ((hasDerivAt_id' r).fun_mul ((d r).fun_mul (d r))).congr_deriv (by ring)) 0
  --> this : ∫ (r : ℝ) in Set.Ioi 0, R r * R r + 2 * r * R r * S r = -(0 * (R 0 * R 0))
  trans ∫ r in Set.Ioi 0, (ε / 2 * (xi l R r * xi l R r) - σ * (r * V r * (r * R r ^ 2)) - ε / 2 * (l + 1) * (R r * R r + 2 * r * R r * S r))
  --> ⊢ … = ∫ (r : ℝ) in Set.Ioi 0, ε / 2 * (xi l R r * xi l R r) - σ * (r * V r * (r * R r ^ 2)) - ε / 2 * (↑l + 1) * (R r * R r + 2 * r * R r * S r)
  · congr 1; ext r; rw [e]; /-> r : ℝ  ⊢ … = ε / 2 * ((r * S r + (↑l + 1) * R r) * (r * S r + (↑l + 1) * R r)) - σ * (r * V r * (r * R r ^ 2)) - … -/ ring
  --> ⊢ ∫ (r : ℝ) in Set.Ioi 0, ε / 2 * (xi l R r * xi l R r) - σ * (r * V r * (r * R r ^ 2)) - ε / 2 * (↑l + 1) * (R r * R r + 2 * r * R r * S r) = …
  rw [integral_sub (ion (by fun_prop)) (ion (by fun_prop)), integral_sub (ion (by fun_prop)) (ion (by fun_prop))]
  --> ⊢ ((∫ (a : ℝ) in Set.Ioi 0, ε / 2 * (xi l R a * xi l R a)) - ∫ (a : ℝ) in Set.Ioi 0, σ * (a * V a * (a * R a ^ 2))) - ∫ (a : ℝ) in Set.Ioi 0, ε / 2 * (↑l + 1) * (R a * R a + 2 * a * R a * S a) = …
  simp only [integral_const_mul, this]; /-> ⊢ ((ε / 2 * ∫ (a : ℝ) in Set.Ioi 0, xi l R a * xi l R a) - σ * ∫ (a : ℝ) in Set.Ioi 0, a * V a * (a * R a ^ 2)) - ε / 2 * (↑l + 1) * -(0 * (R 0 * R 0)) = (ε / 2 * ∫ (a : ℝ) in Set.Ioi 0, xi l R a * xi l R a) - σ * ∫ (a : ℝ) in Set.Ioi 0, a * V a * (a * R a ^ 2) -/ ring
theorem ip_nn (f) : 0 ≤ ip f f := integral_nonneg fun _ => mul_self_nonneg _
theorem ip_comm (f g) : ip f g = ip g f := by simp [ip, mul_comm]
theorem ip_sq (hf : Rapid f) (hg : Rapid g) (t : ℝ) :
    ip (fun r => f r - t * g r) (fun r => f r - t * g r) = ip f f - 2 * t * ip g f + t ^ 2 * ip g g := by
  unfold ip
  --> ⊢ ∫ (r : ℝ) in Set.Ioi 0, (fun r => f r - t * g r) r * (fun r => f r - t * g r) r = ((∫ (r : ℝ) in Set.Ioi 0, f r * f r) - 2 * t * ∫ (r : ℝ) in Set.Ioi 0, g r * f r) + t ^ 2 * ∫ (r : ℝ) in Set.Ioi 0, g r * g r
  rw [← integral_const_mul, ← integral_const_mul, ← integral_sub (ion (by fun_prop)) (ion (by fun_prop)),
    ← integral_add (ion (by fun_prop)) (ion (by fun_prop))]
  --> ⊢ … = ∫ (a : ℝ) in Set.Ioi 0, f a * f a - 2 * t * (g a * f a) + t ^ 2 * (g a * g a)
  congr 1; ext r; /-> r : ℝ  ⊢ … = f r * f r - 2 * t * (g r * f r) + t ^ 2 * (g r * g r) -/ ring
def cm (l : ℕ) (a b : ℝ) : ℝ := (b ^ (2 * l + 1) - a ^ (2 * l + 1)) / (2 * l + 1)
theorem cm_pos {a b : ℝ} (h0 : 0 ≤ a) (h : a < b) (l) : 0 < cm l a b :=
  div_pos (sub_pos.2 (pow_lt_pow_left₀ h h0 (by simp))) (by positivity)
theorem cs1 (hf : Continuous f) {a b : ℝ} (h : a ≤ b) (l) :
    (∫ s in a..b, s ^ l * f s) ^ 2 ≤ cm l a b * ∫ s in a..b, f s * f s := by
  have : ∀ t, 0 ≤ cm l a b * (t * t) + (2 * ∫ s in a..b, s ^ l * f s) * t + ∫ s in a..b, f s * f s := fun t => by
    --> t : ℝ
    --> ⊢ 0 ≤ cm l a b * (t * t) + (2 * ∫ (s : ℝ) in a..b, s ^ l * f s) * t + ∫ (s : ℝ) in a..b, f s * f s
    have : 0 ≤ ∫ s in a..b, (t * t * s ^ (2 * l) + 2 * t * (s ^ l * f s) + f s * f s) :=
      intervalIntegral.integral_nonneg h fun s _ => (sq_nonneg (t * s ^ l + f s)).trans_eq (by ring)
    simp (disch := apply Continuous.intervalIntegrable; fun_prop) only [intervalIntegral.integral_add,
      intervalIntegral.integral_const_mul, integral_pow] at this
    --> this : 0 ≤ (t * t * ((b ^ (2 * l + 1) - a ^ (2 * l + 1)) / (↑(2 * l) + 1)) + 2 * t * ∫ (x : ℝ) in a..b, x ^ l * f x) + ∫ (x : ℝ) in a..b, f x * f x
    unfold cm; push_cast at this; /-> this : 0 ≤ (t * t * ((b ^ (2 * l + 1) - a ^ (2 * l + 1)) / (2 * ↑l + 1)) + …) + ∫ (x : ℝ) in a..b, f x * f x  ⊢ 0 ≤ (b ^ (2 * l + 1) - a ^ (2 * l + 1)) / (2 * ↑l + 1) * (t * t) + … + ∫ (s : ℝ) in a..b, f s * f s -/ linarith
  have := discrim_le_zero this
  --> this : discrim (cm l a b) (2 * ∫ (s : ℝ) in a..b, s ^ l * f s) (∫ (s : ℝ) in a..b, f s * f s) ≤ 0
  unfold discrim at this; /-> this : (2 * ∫ (s : ℝ) in a..b, s ^ l * f s) ^ 2 - 4 * cm l a b * ∫ (s : ℝ) in a..b, f s * f s ≤ 0 -/ linarith
theorem le_ip (hf : Rapid f) {b : ℝ} (h : 0 ≤ b) : ∫ s in 0..b, f s * f s ≤ ip f f := by
  rw [intervalIntegral.integral_of_le h]
  --> ⊢ ∫ (x : ℝ) in Set.Ioc 0 b, f x * f x ∂volume ≤ ip f f
  exact setIntegral_mono_set (ion (by fun_prop)) (.of_forall fun _ => mul_self_nonneg _) (.of_forall fun _ h => h.1)
variable {x : ℕ → ℝ}
theorem bessel (x0 : x 0 = 0) (hx : StrictMono x) (hf : Rapid f) (cf : Continuous f) (l n) :
    ∑ i ∈ range n, (∫ s in x i..x (i + 1), s ^ l * f s) ^ 2 / cm l (x i) (x (i + 1)) ≤ ip f f := by
  have p : ∀ i, 0 ≤ x i := fun i => x0 ▸ hx.monotone i.zero_le
  refine le_trans (sum_le_sum fun i _ => (div_le_iff₀' (cm_pos (p i) (hx i.lt_succ_self) l)).2 (cs1 cf (hx i.lt_succ_self).le l)) ?_
  --> ⊢ ∑ i ∈ range n, ∫ (s : ℝ) in x i..x i.succ, f s * f s ≤ ip f f
  rw [intervalIntegral.sum_integral_adjacent_intervals (a := x) fun _ _ => (cf.fun_mul cf).intervalIntegrable _ _, x0]
  --> ⊢ ∫ (x : ℝ) in 0..x n, f x * f x ≤ ip f f
  exact le_ip hf (p n)
theorem fd1 (x0 : x 0 = 0) (hx : StrictMono x) (hR : Test R) {V Φ} (hV : Pr V Φ) (V0 : ∀ r, 0 ≤ V r) {n} {θ μ : ℝ} (hθ : 0 < θ) (μ0 : 0 ≤ μ)
    (v : ℕ → ℝ) (hv : ∀ k, v k = (Φ (x (k + 1)) - Φ (x (k + 2))) / x (k + 1) ^ (2 * l + 1))
    (hμ : ∀ k < n, (1 + 1 / θ) * v k * cm l (x (k + 1)) (x (k + 2)) ≤ μ) :
    ∫ r in Set.Ioi 0, r * V r * (r * R r ^ 2) ≤ (1 + θ) * ∑ k ∈ range n, v k * (∫ s in 0..x (k + 1), s ^ l * xi l R s) ^ 2 +
      (μ + (Φ 0 - Φ (x 1)) + Φ (x (n + 1))) * ip (xi l R) (xi l R) := by
  obtain ⟨rξ, cξ⟩ := xi_rc hR l
  --> rξ : Rapid (xi l R);  cξ : Continuous (xi l R)
  have rV := hV.rf; have rR := hR.rapid
  --> rV : Rapid V;  rR : Rapid R
  have p : ∀ i, 0 < x (i + 1) := fun i => x0 ▸ hx i.succ_pos
  have Y : ∀ a b, ∫ s in a..b, s ^ l * xi l R s = b ^ (l + 1) * R b - a ^ (l + 1) * R a := fun a b =>
    intervalIntegral.integral_eq_sub_of_hasDerivAt (fun r _ => hY hR l r) (Continuous.intervalIntegrable (by fun_prop) _ _)
  generalize xi l R = ξ at *
  --> ξ : ℝ → ℝ;  rξ : Rapid ξ;  cξ : Continuous ξ
  --> Y : ∀ (a b : ℝ), ∫ (s : ℝ) in a..b, s ^ l * ξ s = b ^ (l + 1) * R b - a ^ (l + 1) * R a
  --> ⊢ … ≤ (1 + θ) * ∑ k ∈ range n, v k * (∫ (s : ℝ) in 0..x (k + 1), s ^ l * ξ s) ^ 2 + … * ip ξ ξ
  have i1 : Rapid fun r => r * V r * (r * R r ^ 2) := by fun_prop
  have i2 : ∀ a b, IntervalIntegrable (fun s => ξ s * ξ s) volume a b := (cξ.fun_mul cξ).intervalIntegrable
  have e0 : ∀ a b, a ≤ b → 0 ≤ ∫ s in a..b, ξ s * ξ s := fun a b h => intervalIntegral.integral_nonneg h fun _ _ => mul_self_nonneg _
  have A : ∀ r, 0 < r → r * R r ^ 2 ≤ ip ξ ξ := fun r hr => by
    --> r : ℝ;  hr : 0 < r  ⊢ r * R r ^ 2 ≤ ip ξ ξ
    have h := cs1 cξ hr.le l
    --> h : (∫ (s : ℝ) in 0..r, s ^ l * ξ s) ^ 2 ≤ cm l 0 r * ∫ (s : ℝ) in 0..r, ξ s * ξ s
    have h2 : cm l 0 r ≤ r ^ (2 * l + 1) := by
      simp only [cm, zero_pow (Nat.succ_ne_zero _), sub_zero]
      --> ⊢ r ^ (2 * l + 1) / (2 * ↑l + 1) ≤ r ^ (2 * l + 1)
      exact div_le_self (by positivity) (by simp)
    have := h.trans (mul_le_mul h2 (le_ip rξ hr.le) (e0 _ _ hr.le) (by positivity))
    --> this : (∫ (s : ℝ) in 0..r, s ^ l * ξ s) ^ 2 ≤ r ^ (2 * l + 1) * ip ξ ξ
    refine le_of_mul_le_mul_left (le_trans (le_of_eq ?_) this) (by positivity)
    --> ⊢ r ^ (2 * l + 1) * (r * R r ^ 2) = (∫ (s : ℝ) in 0..r, s ^ l * ξ s) ^ 2
    rw [Y]; simp; /-> ⊢ r ^ (2 * l + 1) * (r * R r ^ 2) = (r ^ (l + 1) * R r) ^ 2 -/ ring
  have B : ∀ a b C, 0 ≤ a → a ≤ b → (∀ r, a < r → r < b → r * R r ^ 2 ≤ C) → ∫ r in a..b, r * V r * (r * R r ^ 2) ≤ (Φ a - Φ b) * C := by
    intro a b C ha hb h
    --> a b C : ℝ;  ha : 0 ≤ a;  hb : a ≤ b;  h : ∀ (r : ℝ), a < r → r < b → r * R r ^ 2 ≤ C
    have i3 : Rapid fun r => r * V r * C := by fun_prop
    refine (intervalIntegral.integral_mono_on_of_le_Ioo hb i1.integrable.intervalIntegrable i3.integrable.intervalIntegrable
      fun r hr => mul_le_mul_of_nonneg_left (h r hr.1 hr.2) (mul_nonneg (ha.trans hr.1.le) (V0 r))).trans_eq ?_
    --> ⊢ ∫ (u : ℝ) in a..b, u * V u * C = (Φ a - Φ b) * C
    rw [intervalIntegral.integral_eq_sub_of_hasDerivAt (f := fun r => Φ r * -C) (fun r _ => ((hV.d r).mul_const _).congr_deriv (by ring))
      i3.integrable.intervalIntegrable]; /-> ⊢ Φ b * -C - Φ a * -C = (Φ a - Φ b) * C -/ ring
  have C : ∀ k ∈ range n, ∫ r in x (k + 1)..x (k + 1 + 1), r * V r * (r * R r ^ 2) ≤
      (1 + θ) * (v k * (∫ s in 0..x (k + 1), s ^ l * ξ s) ^ 2) + μ * ∫ s in x (k + 1)..x (k + 1 + 1), ξ s * ξ s := by
    intro k hk
    --> k : ℕ;  hk : k ∈ range n
    have ha := p k; have hb : x (k + 1) ≤ x (k + 2) := hx.monotone (by omega)
    --> ha : 0 < x (k + 1)
    have h1 := mul_le_mul_of_nonneg_right (hμ k (mem_range.1 hk)) (e0 _ _ hb)
    --> h1 : (1 + 1 / θ) * v k * cm l (x (k + 1)) (x (k + 2)) * ∫ (s : ℝ) in x (k + 1)..x (k + 2), ξ s * ξ s ≤ μ * ∫ (s : ℝ) in x (k + 1)..x (k + 2), ξ s * ξ s
    rw [hv] at h1 ⊢
    --> h1 : (1 + 1 / θ) * ((Φ (x (k + 1)) - Φ (x (k + 2))) / x (k + 1) ^ (2 * l + 1)) * cm l (x (k + 1)) (x (k + 2)) * … ≤ …
    --> ⊢ … ≤ (1 + θ) * ((Φ (x (k + 1)) - Φ (x (k + 2))) / x (k + 1) ^ (2 * l + 1) * …) + …
    rw [show k + 1 + 1 = k + 2 from rfl]
    --> ⊢ ∫ (r : ℝ) in x (k + 1)..x (k + 2), r * V r * (r * R r ^ 2) ≤ … + μ * ∫ (s : ℝ) in x (k + 1)..x (k + 2), ξ s * ξ s
    generalize x (k + 1) = a at *; generalize x (k + 2) = b at *
    --> a : ℝ;  ha : 0 < a;  b : ℝ;  hb : a ≤ b
    --> h1 : (1 + 1 / θ) * ((Φ a - Φ b) / a ^ (2 * l + 1)) * cm l a b * ∫ (s : ℝ) in a..b, ξ s * ξ s ≤ μ * ∫ (s : ℝ) in a..b, ξ s * ξ s
    --> ⊢ ∫ (r : ℝ) in a..b, r * V r * (r * R r ^ 2) ≤ (1 + θ) * ((Φ a - Φ b) / a ^ (2 * l + 1) * (∫ (s : ℝ) in 0..a, s ^ l * ξ s) ^ 2) + μ * ∫ (s : ℝ) in a..b, ξ s * ξ s
    refine (B a b (((1 + θ) * (∫ s in 0..a, s ^ l * ξ s) ^ 2 + (1 + 1 / θ) * (cm l a b * ∫ s in a..b, ξ s * ξ s)) / a ^ (2 * l + 1))
      ha.le hb fun r r1 r2 => ?_).trans (le_trans (le_of_eq (by ring)) (add_le_add le_rfl h1))
    --> r : ℝ;  r1 : a < r;  r2 : r < b
    --> ⊢ r * R r ^ 2 ≤ ((1 + θ) * … + (1 + 1 / θ) * (cm l a b * ∫ (s : ℝ) in a..b, ξ s * ξ s)) / a ^ (2 * l + 1)
    have r0 := ha.trans r1
    --> r0 : 0 < r
    have h2 : (∫ s in a..r, s ^ l * ξ s) ^ 2 ≤ cm l a b * ∫ s in a..b, ξ s * ξ s :=
      (cs1 cξ r1.le l).trans (mul_le_mul (by unfold cm; gcongr) (by
        --> ⊢ ∫ (s : ℝ) in a..r, ξ s * ξ s ≤ ∫ (s : ℝ) in a..b, ξ s * ξ s
        linarith [intervalIntegral.integral_add_adjacent_intervals (i2 a r) (i2 r b), e0 r b r2.le]) (e0 _ _ r1.le) (cm_pos ha.le (r1.trans r2) l).le)
    rw [le_div_iff₀ (by positivity)]
    --> ⊢ r * R r ^ 2 * a ^ (2 * l + 1) ≤ … + …
    calc _ ≤ r * R r ^ 2 * r ^ (2 * l + 1) := by gcongr
      _ = ((∫ s in 0..a, s ^ l * ξ s) + ∫ s in a..r, s ^ l * ξ s) ^ 2 := by rw [Y, Y]; simp; /-> ⊢ r * R r ^ 2 * r ^ (2 * l + 1) = (r ^ (l + 1) * R r) ^ 2 -/ ring
      _ ≤ (1 + θ) * (∫ s in 0..a, s ^ l * ξ s) ^ 2 + (1 + 1 / θ) * (∫ s in a..r, s ^ l * ξ s) ^ 2 := by
        generalize (∫ s in 0..a, s ^ l * ξ s) = u; generalize (∫ s in a..r, s ^ l * ξ s) = w
        --> u w : ℝ  ⊢ (u + w) ^ 2 ≤ (1 + θ) * u ^ 2 + (1 + 1 / θ) * w ^ 2
        have : 0 ≤ (θ * u - w) ^ 2 / θ := by positivity
        rw [← sub_nonneg]; /-> ⊢ 0 ≤ (1 + θ) * u ^ 2 + (1 + 1 / θ) * w ^ 2 - (u + w) ^ 2 -/ exact this.trans_eq (by field_simp; /-> ⊢ (θ * u - w) ^ 2 = θ * u ^ 2 * (1 + θ) + w ^ 2 * (θ + 1) - θ * (u + w) ^ 2 -/ ring)
      _ ≤ _ := by gcongr
  have C := sum_le_sum C
  --> C : ∑ i ∈ range n, ∫ (r : ℝ) in x (i + 1)..x (i + 1 + 1), r * V r * (r * R r ^ 2) ≤ ∑ i ∈ range n, ((1 + θ) * (v i * (∫ (s : ℝ) in 0..x (i + 1), s ^ l * ξ s) ^ 2) + μ * ∫ (s : ℝ) in x (i + 1)..x (i + 1 + 1), ξ s * ξ s)
  rw [sum_add_distrib, ← mul_sum, ← mul_sum, intervalIntegral.sum_integral_adjacent_intervals (a := fun k => x (k + 1)) fun _ _ => i1.integrable.intervalIntegrable,
    intervalIntegral.sum_integral_adjacent_intervals (a := fun k => x (k + 1)) fun _ _ => i2 _ _] at C
  --> C : ∫ (x : ℝ) in x (0 + 1)..x (n + 1), x * V x * (x * R x ^ 2) ≤ (1 + θ) * ∑ i ∈ range n, v i * … + μ * ∫ (x : ℝ) in x (0 + 1)..x (n + 1), ξ x * ξ x
  have D : ∫ s in x (0 + 1)..x (n + 1), ξ s * ξ s ≤ ip ξ ξ := by
    linarith [intervalIntegral.integral_add_adjacent_intervals (i2 0 (x (0 + 1))) (i2 _ (x (n + 1))), e0 _ _ (p 0).le, le_ip rξ (p n).le]
  have E := B 0 (x (0 + 1)) _ le_rfl (p 0).le fun r h _ => A r h
  --> E : ∫ (r : ℝ) in 0..x (0 + 1), r * V r * (r * R r ^ 2) ≤ (Φ 0 - Φ (x (0 + 1))) * ip ξ ξ
  have F : ∫ r in Set.Ioi (x (n + 1)), r * V r * (r * R r ^ 2) ≤ Φ (x (n + 1)) * ip ξ ξ := by
    refine (setIntegral_mono_on (g := fun r => r * V r * ip ξ ξ) (ion i1) (ion (by fun_prop)) measurableSet_Ioi fun r hr =>
      mul_le_mul_of_nonneg_left (A r ((p n).trans hr)) (mul_nonneg ((p n).trans hr).le (V0 r))).trans_eq ?_
    --> ⊢ ∫ (x : ℝ) in Set.Ioi (x (n + 1)), x * V x * ip ξ ξ = Φ (x (n + 1)) * ip ξ ξ
    have := ftc hV.rG (by fun_prop) hV.d (x (n + 1))
    --> this : ∫ (r : ℝ) in Set.Ioi (x (n + 1)), -(r * V r) = -Φ (x (n + 1))
    rw [integral_neg, neg_inj] at this
    --> this : ∫ (a : ℝ) in Set.Ioi (x (n + 1)), a * V a = Φ (x (n + 1))
    rw [integral_mul_const, this]
  rw [← intervalIntegral.integral_interval_add_Ioi (b := x (n + 1)) (ion i1) (ion i1)]
  --> ⊢ (∫ (x : ℝ) in 0..x (n + 1), x * V x * (x * R x ^ 2)) + ∫ (x : ℝ) in Set.Ioi (x (n + 1)), x * V x * (x * R x ^ 2) ∂volume ≤ …
  simp only [zero_add] at C D E
  --> C : ∫ (x : ℝ) in x 1..x (n + 1), x * V x * (x * R x ^ 2) ≤ … + μ * ∫ (x : ℝ) in x 1..x (n + 1), ξ x * ξ x
  --> D : ∫ (s : ℝ) in x 1..x (n + 1), ξ s * ξ s ≤ ip ξ ξ
  --> E : ∫ (r : ℝ) in 0..x 1, r * V r * (r * R r ^ 2) ≤ (Φ 0 - Φ (x 1)) * ip ξ ξ
  linarith [mul_le_mul_of_nonneg_left D μ0, intervalIntegral.integral_add_adjacent_intervals (a := 0) (b := x 1) (c := x (n + 1)) i1.integrable.intervalIntegrable i1.integrable.intervalIntegrable]
def SecV (V : ℝ → ℝ) (l K : ℕ) (G : ℕ → ℝ → ℝ) (e : ℝ) : Prop := ∃ Λ : ℝ, ∀ R, Test R →
  ∫ r in Set.Ioi 0, r * V r * (r * R r ^ 2) ≤ e * ip (xi l R) (xi l R) + Λ * ∑ k ∈ range K, ip (fun r => r ^ l * G k r) (xi l R) ^ 2
theorem quad_sum (n K : ℕ) (X w : ℕ → ℝ) (u : ℕ → ℕ → ℝ) : ∑ i ∈ range n, ∑ j ∈ range n, X i * (∑ k ∈ range K, w k * (u k i * u k j)) * X j =
    ∑ k ∈ range K, w k * (∑ i ∈ range n, u k i * X i) ^ 2 := by
  simp only [sq, sum_mul, mul_sum]
  rw [eq_comm, sum_comm]; refine sum_congr rfl fun i _ => ?_
  rw [sum_comm]; exact sum_congr rfl fun j _ => sum_congr rfl fun k _ => by ring
theorem fd2 (x0 : x 0 = 0) (hx : StrictMono x) {V Φ} (hV : Pr V Φ) (V0 : ∀ r, 0 ≤ V r) {n K} {θ μ Λ e : ℝ} (hθ : 0 < θ) (μ0 : 0 ≤ μ) (Λ0 : 0 ≤ Λ)
    (v : ℕ → ℝ) (hv : ∀ k, v k = (Φ (x (k + 1)) - Φ (x (k + 2))) / x (k + 1) ^ (2 * l + 1))
    (hμ : ∀ k < n, (1 + 1 / θ) * v k * cm l (x (k + 1)) (x (k + 2)) ≤ μ) {t G : ℕ → ℝ → ℝ} (hG : ∀ k, Pr (t k) (G k))
    (γ : ℕ → ℕ → ℝ) (hγ : ∀ k i, γ k i = (∫ s in x i..x (i + 1), s ^ l * (s ^ l * G k s)) / cm l (x i) (x (i + 1)))
    (hη : 2 * Λ * ∑ k ∈ range K, (ip (fun r => r ^ l * G k r) (fun r => r ^ l * G k r) - ∑ i ∈ range n, γ k i ^ 2 * cm l (x i) (x (i + 1))) ≤ e)
    (H : Numerics.psd n fun i j => (if i = j then e / cm l (x i) (x (i + 1)) else 0) + ∑ k ∈ range K, Λ * (γ k i * γ k j) -
      ∑ k ∈ range n, if max i j ≤ k then (1 + θ) * v k else 0) : SecV V l K G (e + (μ + (Φ 0 - Φ (x 1)) + Φ (x (n + 1)))) := by
  refine ⟨2 * Λ, fun R hR => (fd1 x0 hx hR hV V0 hθ μ0 v hv hμ).trans ?_⟩
  --> R : ℝ → ℝ;  hR : Test R
  --> ⊢ (1 + θ) * ∑ k ∈ range n, v k * (∫ (s : ℝ) in 0..x (k + 1), s ^ l * xi l R s) ^ 2 + … * ip (xi l R) (xi l R) ≤ (e + (μ + (Φ 0 - Φ (x 1)) + Φ (x (n + 1)))) * ip (xi l R) (xi l R) + 2 * Λ * ∑ k ∈ range K, ip (fun r => r ^ l * G k r) (xi l R) ^ 2
  obtain ⟨rξ, cξ⟩ := xi_rc hR l
  --> rξ : Rapid (xi l R);  cξ : Continuous (xi l R)
  generalize xi l R = ξ at *
  --> ξ : ℝ → ℝ;  rξ : Rapid ξ;  cξ : Continuous ξ
  --> ⊢ (1 + θ) * ∑ k ∈ range n, v k * (∫ (s : ℝ) in 0..x (k + 1), s ^ l * ξ s) ^ 2 + … * ip ξ ξ ≤ … * ip ξ ξ + 2 * Λ * ∑ k ∈ range K, ip (fun r => r ^ l * G k r) ξ ^ 2
  have mp : ∀ i, 0 < cm l (x i) (x (i + 1)) := fun i => cm_pos (x0 ▸ hx.monotone i.zero_le) (hx i.lt_succ_self) l
  obtain ⟨X, hX⟩ : ∃ X : ℕ → ℝ, ∀ i, ∫ s in x i..x (i + 1), s ^ l * ξ s = X i := ⟨_, fun _ => rfl⟩
  have D0 := sub_nonneg.2 (bessel x0 hx rξ cξ l n)
  --> D0 : 0 ≤ ip ξ ξ - ∑ i ∈ range n, (∫ (s : ℝ) in x i..x (i + 1), s ^ l * ξ s) ^ 2 / cm l (x i) (x (i + 1))
  simp only [hX] at D0
  --> D0 : 0 ≤ ip ξ ξ - ∑ x_1 ∈ range n, X x_1 ^ 2 / cm l (x x_1) (x (x_1 + 1))
  have Z : ∀ k ∈ range K, Λ * (∑ i ∈ range n, γ k i * X i) ^ 2 ≤ 2 * Λ * (ip (fun r => r ^ l * G k r) (fun r => r ^ l * G k r) - ∑ i ∈ range n, γ k i ^ 2 * cm l (x i) (x (i + 1))) *
      (ip ξ ξ - ∑ i ∈ range n, X i ^ 2 / cm l (x i) (x (i + 1))) + 2 * Λ * ip (fun r => r ^ l * G k r) ξ ^ 2 := by
    intro k _
    --> k : ℕ;  a✝ : k ∈ range K
    have a := (hG k).rG; have b := (hG k).cG
    --> a : Rapid (G k);  b : Continuous (G k)
    have := discrim_le_zero (a := ip (fun r => r ^ l * G k r) (fun r => r ^ l * G k r) - ∑ i ∈ range n, γ k i ^ 2 * cm l (x i) (x (i + 1)))
      (b := 2 * (∑ i ∈ range n, γ k i * X i - ip (fun r => r ^ l * G k r) ξ)) (c := ip ξ ξ - ∑ i ∈ range n, X i ^ 2 / cm l (x i) (x (i + 1))) fun t => by
      --> hG : ∀ (k : ℕ), Pr (t✝ k) (G k);  t : ℝ
      --> ⊢ 0 ≤ … * (t * t) + 2 * (∑ i ∈ range n, γ k i * X i - ip (fun r => r ^ l * G k r) ξ) * t + …
      have := bessel x0 hx (f := fun r => ξ r - t * (r ^ l * G k r)) (by fun_prop) (by fun_prop) l n
      --> this : ∑ i ∈ range n, (∫ (s : ℝ) in x i..x (i + 1), s ^ l * (ξ s - t * (s ^ l * G k s))) ^ 2 / cm l (x i) (x (i + 1)) ≤ ip (fun r => ξ r - t * (r ^ l * G k r)) fun r => ξ r - t * (r ^ l * G k r)
      rw [ip_sq rξ (by fun_prop), sum_congr rfl (g := fun i => X i ^ 2 / cm l (x i) (x (i + 1)) - 2 * t * (γ k i * X i) + t ^ 2 * (γ k i ^ 2 * cm l (x i) (x (i + 1))))] at this
      --> this : ∑ i ∈ range n, (X i ^ 2 / cm l (x i) (x (i + 1)) - 2 * t * (γ k i * X i) + t ^ 2 * (γ k i ^ 2 * cm l (x i) (x (i + 1)))) ≤ ip ξ ξ - 2 * t * ip (fun r => r ^ l * G k r) ξ + t ^ 2 * ip (fun r => r ^ l * G k r) fun r => r ^ l * G k r
      · simp only [sum_add_distrib, sum_sub_distrib, ← mul_sum] at this; /-> this : ∑ x_1 ∈ range n, X x_1 ^ 2 / cm l (x x_1) (x (x_1 + 1)) - 2 * t * ∑ i ∈ range n, γ k i * X i + t ^ 2 * ∑ i ∈ range n, γ k i ^ 2 * cm l (x i) (x (i + 1)) ≤ … -/ linarith
      --> this : … ≤ ip ξ ξ - 2 * t * ip (fun r => r ^ l * G k r) ξ + t ^ 2 * ip (fun r => r ^ l * G k r) fun r => r ^ l * G k r
      --> ⊢ ∀ x_1 ∈ range n, (∫ (s : ℝ) in x x_1..x (x_1 + 1), s ^ l * (ξ s - t * (s ^ l * G k s))) ^ 2 / cm l (x x_1) (x (x_1 + 1)) = X x_1 ^ 2 / cm l (x x_1) (x (x_1 + 1)) - 2 * t * (γ k x_1 * X x_1) + t ^ 2 * (γ k x_1 ^ 2 * cm l (x x_1) (x (x_1 + 1)))
      intro i _
      --> i : ℕ;  a✝ : i ∈ range n
      --> ⊢ (∫ (s : ℝ) in x i..x (i + 1), s ^ l * (ξ s - t * (s ^ l * G k s))) ^ 2 / cm l (x i) (x (i + 1)) = X i ^ 2 / cm l (x i) (x (i + 1)) - 2 * t * (γ k i * X i) + t ^ 2 * (γ k i ^ 2 * cm l (x i) (x (i + 1)))
      simp (disch := apply Continuous.intervalIntegrable; fun_prop) only [mul_sub, mul_left_comm _ t, intervalIntegral.integral_sub, intervalIntegral.integral_const_mul, hX, hγ]
      --> ⊢ (X i - t * ∫ (x : ℝ) in x i..x (i + 1), x ^ l * (x ^ l * G k x)) ^ 2 / cm l (x i) (x (i + 1)) = X i ^ 2 / cm l (x i) (x (i + 1)) - 2 * t * ((∫ (s : ℝ) in x i..x (i + 1), s ^ l * (s ^ l * G k s)) / cm l (x i) (x (i + 1)) * X i) + t ^ 2 * (((∫ (s : ℝ) in x i..x (i + 1), s ^ l * (s ^ l * G k s)) / cm l (x i) (x (i + 1))) ^ 2 * cm l (x i) (x (i + 1)))
      have := (mp i).ne'
      --> this : cm l (x i) (x (i + 1)) ≠ 0
      generalize (∫ s in x i..x (i + 1), s ^ l * (s ^ l * G k s)) = w
      --> w : ℝ
      --> ⊢ (X i - t * w) ^ 2 / cm l (x i) (x (i + 1)) = X i ^ 2 / cm l (x i) (x (i + 1)) - 2 * t * (w / cm l (x i) (x (i + 1)) * X i) + t ^ 2 * ((w / cm l (x i) (x (i + 1))) ^ 2 * cm l (x i) (x (i + 1)))
      field_simp; /-> ⊢ (X i - t * w) ^ 2 = X i * (X i - t * w * 2) + t ^ 2 * w ^ 2 -/ ring
    --> this : discrim ((ip (fun r => r ^ l * G k r) fun r => r ^ l * G k r) - ∑ i ∈ range n, γ k i ^ 2 * cm l (x i) (x (i + 1))) (2 * (∑ i ∈ range n, γ k i * X i - ip (fun r => r ^ l * G k r) ξ)) (ip ξ ξ - ∑ i ∈ range n, X i ^ 2 / cm l (x i) (x (i + 1))) ≤ 0
    unfold discrim at this
    --> this : … ^ 2 - 4 * ((ip (fun r => r ^ l * G k r) fun r => r ^ l * G k r) - ∑ i ∈ range n, γ k i ^ 2 * cm l (x i) (x (i + 1))) * … ≤ 0
    nlinarith [mul_le_mul_of_nonneg_left this Λ0, mul_nonneg Λ0 (sq_nonneg (∑ i ∈ range n, γ k i * X i - 2 * ip (fun r => r ^ l * G k r) ξ))]
  have Z := sum_le_sum Z
  --> Z : ∑ i ∈ range K, Λ * (∑ i_1 ∈ range n, γ i i_1 * X i_1) ^ 2 ≤ ∑ i ∈ range K, (2 * Λ * ((ip (fun r => r ^ l * G i r) fun r => r ^ l * G i r) - ∑ i_1 ∈ range n, γ i i_1 ^ 2 * cm l (x i_1) (x (i_1 + 1))) * … + 2 * Λ * ip (fun r => r ^ l * G i r) ξ ^ 2)
  rw [sum_add_distrib, ← sum_mul, ← mul_sum (a := 2 * Λ), ← mul_sum (a := 2 * Λ)] at Z
  --> Z : … ≤ (2 * Λ * ∑ i ∈ range K, …) * … + 2 * Λ * ∑ i ∈ range K, ip (fun r => r ^ l * G i r) ξ ^ 2
  have H := H X
  have e1 : ∀ i j k : ℕ, (if max i j ≤ k then (1 + θ) * v k else 0) = (1 + θ) * v k * ((if i ≤ k then 1 else 0) * if j ≤ k then 1 else 0) := by
    intro i j k; /-> i j k : ℕ -/ by_cases h : i ≤ k <;> by_cases h' : j ≤ k <;> simp [h, h']
  have e2 : ∀ a b c d f : ℝ, a * (b + c - d) * f = a * b * f + a * c * f - a * d * f := by intros; /-> ⊢ a✝ * (b✝ + c✝ - d✝) * f✝ = a✝ * b✝ * f✝ + a✝ * c✝ * f✝ - a✝ * d✝ * f✝ -/ ring
  simp only [e1, e2, sum_add_distrib, sum_sub_distrib] at H
  --> H : 0 ≤ ∑ x_1 ∈ range n, ∑ x_2 ∈ range n, (X x_1 * if x_1 = x_2 then e / cm l (x x_1) (x (x_1 + 1)) else 0) * X x_2 + ∑ x ∈ range n, ∑ x_1 ∈ range n, (X x * ∑ k ∈ range K, Λ * (γ k x * γ k x_1)) * X x_1 - ∑ x ∈ range n, ∑ x_1 ∈ range n, (X x * ∑ x_2 ∈ range n, (1 + θ) * v x_2 * ((if x ≤ x_2 then 1 else 0) * if x_1 ≤ x_2 then 1 else 0)) * X x_1
  rw [quad_sum, quad_sum] at H
  --> H : 0 ≤ … + ∑ k ∈ range K, Λ * (∑ i ∈ range n, γ k i * X i) ^ 2 - ∑ k ∈ range n, (1 + θ) * v k * (∑ i ∈ range n, (if i ≤ k then 1 else 0) * X i) ^ 2
  have e3 : ∑ k ∈ range n, (1 + θ) * v k * (∑ i ∈ range n, (if i ≤ k then 1 else 0) * X i) ^ 2 = (1 + θ) * ∑ k ∈ range n, v k * (∫ s in 0..x (k + 1), s ^ l * ξ s) ^ 2 := by
    rw [mul_sum]; refine sum_congr rfl fun k hk => ?_
    --> k : ℕ;  hk : k ∈ range n  ⊢ … = (1 + θ) * (v k * …)
    have := intervalIntegral.sum_integral_adjacent_intervals (a := x) (n := k + 1) (f := fun s => s ^ l * ξ s) (μ := volume) fun _ _ => Continuous.intervalIntegrable (by fun_prop) _ _
    --> this : ∑ k ∈ range (k + 1), ∫ (x : ℝ) in x k..x (k + 1), x ^ l * ξ x = ∫ (x : ℝ) in x 0..x (k + 1), x ^ l * ξ x
    rw [x0] at this
    --> this : ∑ k ∈ range (k + 1), ∫ (x : ℝ) in x k..x (k + 1), x ^ l * ξ x = ∫ (x : ℝ) in 0..x (k + 1), x ^ l * ξ x
    rw [← this, mul_assoc]; congr 3
    --> ⊢ ∑ i ∈ range n, (if i ≤ k then 1 else 0) * X i = ∑ k ∈ range (k + 1), ∫ (x : ℝ) in x k..x (k + 1), x ^ l * ξ x
    simp only [hX, ite_mul, one_mul, zero_mul, ← sum_filter]; congr 1; ext i; simp at hk ⊢; /-> i : ℕ;  hk : k < n  ⊢ i ≤ k → i < n -/ omega
  have e4 : ∑ i ∈ range n, ∑ j ∈ range n, X i * (if i = j then e / cm l (x i) (x (i + 1)) else 0) * X j = e * ∑ i ∈ range n, X i ^ 2 / cm l (x i) (x (i + 1)) := by
    rw [mul_sum]; refine sum_congr rfl fun i hi => ?_
    --> i : ℕ;  hi : i ∈ range n  ⊢ … = e * (X i ^ 2 / cm l (x i) (x (i + 1)))
    simp [mem_range.1 hi]; /-> ⊢ X i * (e / cm l (x i) (x (i + 1))) * X i = e * (X i ^ 2 / cm l (x i) (x (i + 1))) -/ ring
  rw [e3, e4] at H
  --> H : 0 ≤ e * ∑ i ∈ range n, X i ^ 2 / cm l (x i) (x (i + 1)) + … - (1 + θ) * ∑ k ∈ range n, v k * (∫ (s : ℝ) in 0..x (k + 1), s ^ l * ξ s) ^ 2
  linarith [mul_le_mul_of_nonneg_right hη D0]
def YF (A : Space) (l : ℕ) (m : ℤ) (f : ℝ → ℝ) (x : Space) : ℝ := f ‖x - A‖ * solidHarmonic l m (x - A)
theorem rapid_YF (h : Rapid f) (A l m) : Rapid (YF A l m f) := by
  have a := rapid_rad h A
  --> a : Rapid fun x => f ‖x - A‖
  have b : Slow fun x => solidHarmonic l m (x - A) := ((tempered_solidHarmonic l m).comp (by fun_prop)).slow
  have : ∀ f g : Space → ℝ, Rapid f → Slow g → Rapid fun x => f x * g x := by intros; /-> f✝ g✝ : Space → ℝ;  a✝¹ : Rapid f✝;  a✝ : Slow g✝  ⊢ Rapid fun x => f✝ x * g✝ x -/ fun_prop
  exact this _ _ a b
theorem Pr.func3 (h : Pr f G) {u : Space → ℝ} (hu : Test u) (A) {m : ℤ} (hm : m ∈ Icc (-l : ℤ) l) :
    ∫ x, YF A l m f x * u x = ip (fun r => r ^ l * G r) (xi l (partialWave A l m u)) := by
  have := rapid_YF h.rf A l m
  --> this : Rapid (YF A l m f)
  rw [← h.func (by fun_prop), ← integral_timesHarmonic_mul (R := fun r => r ^ l * f r)] <;> simp only [timesHarmonic_pow_mul hm]
  --> ⊢ ∫ (x : Space), YF A l m f x * u x = ∫ (x : Space), f ‖x - A‖ * solidHarmonic l m (x - A) * u x
  · rfl
  --> ⊢ Integrable (fun x => f ‖x - A‖ * solidHarmonic l m (x - A) * u x) volume
  · show Integrable fun x => YF A l m f x * u x; fun_prop
theorem waves {V : ℝ → ℝ} (rV : Rapid V) (cV : Continuous V) (A : Space) {L : ℕ} {K : ℕ → ℕ} {t G : ℕ → ℕ → ℝ → ℝ} {e : ℕ → ℝ} {σ ε : ℝ} (σ0 : 0 ≤ σ) (ε0 : 0 ≤ ε)
    (hG : ∀ l k, Pr (t l k) (G l k)) (hS : ∀ l < L, SecV V l (K l) (G l) (e l)) (he : ∀ l < L, 0 < ε / 2 - σ * e l)
    (tail : ∀ r, σ * (r ^ 2 * V r) ≤ ε * (L * (L + 1)) / 2) {f Gf : ℕ → ℤ → ℝ → ℝ} (hf : ∀ l m, Pr (f l m) (Gf l m))
    {q : Space → ℝ} (hq : Trial q) (orth : ∀ l < L, ∀ m ∈ Icc (-l : ℤ) l, ∀ k < K l, ∫ x, YF A l m (t l k) x * q x = 0) :
    σ * (∫ x, V ‖x - A‖ * (q x * q x)) - ε * form₁ (fun _ => 0) q q ≤ ∑ l ∈ range L, ∑ m ∈ Icc (-l : ℤ) l,
      (ip (fun r => r ^ l * Gf l m r) (fun r => r ^ l * Gf l m r) / (ε / 2 - σ * e l) - 2 * ∫ x, YF A l m (f l m) x * q x) := by
  choose! Λ hΛ using hS
  --> Λ : ℕ → ℝ
  --> hΛ : ∀ l < L, ∀ (R : ℝ → ℝ), Test R → ∫ (r : ℝ) in Set.Ioi 0, r * V r * (r * R r ^ 2) ≤ e l * ip (xi l R) (xi l R) + Λ l * ∑ k ∈ range (K l), ip (fun r => r ^ l * G l k r) (xi l R) ^ 2
  have r3 := rapid_rad rV A
  --> r3 : Rapid fun x => V ‖x - A‖
  have w0 : Weight fun _ : Space => (0 : ℝ) := by fun_prop
  --> w0 : Weight fun x => 0
  have key : ∀ u, Test u → σ * (∫ x, V ‖x - A‖ * (u x * u x)) - ε * form₁ (fun _ => 0) u u ≤ ∑ l ∈ range L, ∑ m ∈ Icc (-l : ℤ) l,
      (ip (fun r => r ^ l * Gf l m r) (fun r => r ^ l * Gf l m r) / (ε / 2 - σ * e l) - 2 * (∫ x, YF A l m (f l m) x * u x) +
        σ * Λ l * ∑ k ∈ range (K l), (∫ x, YF A l m (t l k) x * u x) ^ 2) := by
    intro u hu
    --> u : Space → ℝ;  hu : Test u
    have h := sum_radialEnergy_le (w := fun _ => ε) (v := fun r => -σ * V r) A L hu (fun _ _ => ε0) continuous_const.locallyIntegrable
      (Continuous.locallyIntegrable (by fun_prop)) measurable_const (by fun_prop) fun R _ => integral_nonneg fun r => by
        --> R : ℝ → ℝ;  x✝ : Test R;  r : ℝ
        --> ⊢ 0 r ≤ (fun x => ε) r * ((r ^ 2 * deriv R r ^ 2 + ↑L * (↑L + 1) * R r ^ 2) / 2) + r ^ 2 * (fun r => -σ * V r) r * R r ^ 2
        have := mul_le_mul_of_nonneg_right (tail r) (sq_nonneg (R r))
        --> this : σ * (r ^ 2 * V r) * R r ^ 2 ≤ ε * (↑L * (↑L + 1)) / 2 * R r ^ 2
        have : 0 ≤ ε * (r ^ 2 * deriv R r ^ 2) := by positivity
        show (0:ℝ) ≤ _; beta_reduce; /-> ⊢ 0 ≤ ε * ((r ^ 2 * deriv R r ^ 2 + ↑L * (↑L + 1) * R r ^ 2) / 2) + r ^ 2 * (-σ * V r) * R r ^ 2 -/ linarith
    --> h : ∑ l ∈ range L, ∑ m ∈ Icc (-↑l) ↑l, radialEnergy (fun x => ε) (fun r => -σ * V r) l (partialWave A l m u) ≤ ∫ (x : Space), ε * (gradSq u x / 2) + -σ * V ‖x - A‖ * u x ^ 2
    have e1 : ∀ W : Space → ℝ, Rapid W → ∫ x, (ε * (gradSq u x / 2) + -σ * W x * u x ^ 2) = ε * form₁ (fun _ => 0) u u - σ * ∫ x, W x * (u x * u x) := by
      intro W hW
      --> W : Space → ℝ;  hW : Rapid W
      rw [form₁_self w0 hu.trial, integral_add (by fun_prop) (by fun_prop)]
      --> ⊢ (∫ (a : Space), ε * (gradSq u a / 2)) + ∫ (a : Space), -σ * W a * u a ^ 2 = ε * ((∫ (x : Space), gradSq u x) / 2 + ∫ (x : Space), 0 * u x ^ 2) - …
      simp only [mul_assoc, integral_const_mul, integral_div, sq]; /-> ⊢ ε * ((∫ (a : Space), gradSq u a) / 2) + -σ * ∫ (a : Space), W a * (u a * u a) = ε * ((∫ (a : Space), gradSq u a) / 2 + 0 * ∫ (a : Space), u a * u a) - … -/ ring
    --> e1 : ∀ (W : Space → ℝ), Rapid W → ∫ (x : Space), ε * (gradSq u x / 2) + -σ * W x * u x ^ 2 = ε * form₁ (fun x => 0) u u - σ * ∫ (x : Space), W x * (u x * u x)
    rw [e1 _ r3, ← neg_le_neg_iff, neg_sub] at h
    --> h : (σ * ∫ (x : Space), V ‖x - A‖ * (u x * u x)) - ε * form₁ (fun x => 0) u u ≤ -…
    refine h.trans ?_
    --> ⊢ -∑ l ∈ range L, ∑ m ∈ Icc (-↑l) ↑l, radialEnergy (fun x => ε) (fun r => -σ * V r) l (partialWave A l m u) ≤ …
    simp only [← sum_neg_distrib]
    --> ⊢ ∑ x ∈ range L, ∑ x_1 ∈ Icc (-↑x) ↑x, -radialEnergy (fun x => ε) (fun r => -σ * V r) x (partialWave A x x_1 u) ≤ …
    refine sum_le_sum fun l hl => sum_le_sum fun m hm => ?_
    --> l : ℕ;  hl : l ∈ range L;  m : ℤ;  hm : m ∈ Icc (-↑l) ↑l
    --> ⊢ -radialEnergy (fun x => ε) (fun r => -σ * V r) l (partialWave A l m u) ≤ … + …
    have hR := test_partialWave hu A l m
    --> hR : Test (partialWave A l m u)
    simp only [(hf l m).func3 hu A hm, fun k => (hG l k).func3 hu A hm, radE hR rV]
    --> ⊢ -(ε / 2 * ip (xi l (partialWave A l m u)) (xi l (partialWave A l m u)) - σ * ∫ (r : ℝ) in Set.Ioi 0, r * V r * (r * partialWave A l m u r ^ 2)) ≤ … - 2 * ip (fun r => r ^ l * Gf l m r) (xi l (partialWave A l m u)) + σ * Λ l * ∑ x ∈ range (K l), ip (fun r => r ^ l * G l x r) (xi l (partialWave A l m u)) ^ 2
    have h1 := mul_le_mul_of_nonneg_left (hΛ l (mem_range.1 hl) _ hR) σ0
    --> h1 : σ * ∫ (r : ℝ) in Set.Ioi 0, r * V r * (r * partialWave A l m u r ^ 2) ≤ σ * (e l * ip (xi l (partialWave A l m u)) (xi l (partialWave A l m u)) + Λ l * ∑ k ∈ range (K l), ip (fun r => r ^ l * G l k r) (xi l (partialWave A l m u)) ^ 2)
    have d := he l (mem_range.1 hl)
    --> d : 0 < ε / 2 - σ * e l
    have a := (hf l m).rG
    --> a : Rapid (Gf l m)
    have h2 := (ip_nn _).trans_eq (ip_sq (xi_rc hR l).1 (g := fun r => r ^ l * Gf l m r) (by fun_prop) (1 / (ε / 2 - σ * e l)))
    --> h2 : 0 ≤ ip (xi l (partialWave A l m u)) (xi l (partialWave A l m u)) - 2 * (1 / (ε / 2 - σ * e l)) * ip (fun r => r ^ l * Gf l m r) (xi l (partialWave A l m u)) + (1 / (ε / 2 - σ * e l)) ^ 2 * ip (fun r => r ^ l * Gf l m r) fun r => r ^ l * Gf l m r
    have : ∀ d a b c : ℝ, 0 < d → 0 ≤ a - 2 * (1 / d) * b + (1 / d) ^ 2 * c → 0 ≤ d * a - 2 * b + c / d := fun d a b c hd h =>
      (mul_nonneg hd.le h).trans_eq (by field_simp)
    linarith [this _ _ _ _ d h2]
  --> key : ∀ (u : Space → ℝ), Test u → (σ * ∫ (x : Space), V ‖x - A‖ * (u x * u x)) - ε * form₁ (fun x => 0) u u ≤ ∑ l ∈ range L, ∑ m ∈ Icc (-↑l) ↑l, (((ip (fun r => r ^ l * Gf l m r) fun r => r ^ l * Gf l m r) / (ε / 2 - σ * e l) - 2 * ∫ (x : Space), YF A l m (f l m) x * u x) + σ * Λ l * ∑ k ∈ range (K l), (∫ (x : Space), YF A l m (t l k) x * u x) ^ 2)
  obtain ⟨F, hF⟩ := hq.exists_approximates
  --> F : ℕ → Space → ℝ;  hF : Approximates F q
  refine (le_of_tendsto_of_tendsto' (b := Filter.atTop) ((((hF.value.mul hF.value).integral_mul r3.weight).const_mul σ).sub ((hF.tendsto_form₁ hF w0).const_mul ε))
    (tendsto_finsetSum _ fun l _ => tendsto_finsetSum _ fun m _ => (((hF.value.integral_mul (rapid_YF (hf l m).rf A l m).weight).const_mul 2).const_sub _).add
      ((tendsto_finsetSum _ fun k _ => (hF.value.integral_mul (rapid_YF (hG l k).rf A l m).weight).pow 2).const_mul _)) fun n => key _ (hF.test n)).trans_eq ?_
  --> ⊢ ∑ c ∈ range L, ∑ c_1 ∈ Icc (-↑c) ↑c, (((ip (fun r => r ^ c * Gf c c_1 r) fun r => r ^ c * Gf c c_1 r) / (ε / 2 - σ * e c) - 2 * ∫ (x : Space), YF A c c_1 (f c c_1) x * q x) + σ * Λ c * ∑ c_2 ∈ range (K c), (∫ (x : Space), YF A c c_1 (t c c_2) x * q x) ^ 2) = …
  refine sum_congr rfl fun l hl => sum_congr rfl fun m hm => ?_
  --> l : ℕ;  hl : l ∈ range L;  m : ℤ;  hm : m ∈ Icc (-↑l) ↑l
  --> ⊢ … + σ * Λ l * ∑ c ∈ range (K l), (∫ (x : Space), YF A l m (t l c) x * q x) ^ 2 = (ip (fun r => r ^ l * Gf l m r) fun r => r ^ l * Gf l m r) / (ε / 2 - σ * e l) - 2 * ∫ (x : Space), YF A l m (f l m) x * q x
  rw [sum_eq_zero fun k hk => by rw [orth l (mem_range.1 hl) m hm k (mem_range.1 hk)]; simp]; /-> ⊢ … + σ * Λ l * 0 = … -/ simp
end LB
end
end

-- Module Cert
section
noncomputable section
namespace LB
open QM MeasureTheory Finset
abbrev Sm (m : Space → ℝ) : Prop := ContDiff ℝ (⊤ : ℕ∞) m
def F1 (i : Fin 10) (W : Space → ℝ) (φ : Config 10 → ℝ) : ℝ :=
  ∫ x, (gradSqOf i φ x / 2 - W (x i) * φ x ^ 2)
def P2 (w : ℝ → ℝ) (m : Space → ℝ) (ψ : Config 10 → ℝ) : ℝ :=
  ∫ x, (∑ i, ∑ j ∈ Iio i, w ‖x i - x j‖ * (m (x i) ^ 2 * m (x j) ^ 2)) * ψ x ^ 2
structure Cert (w : ℝ → ℝ) (W : Space → ℝ) (c : ℝ) : Prop where
  cw : Continuous w
  w0 : ∀ r, 0 ≤ w r
  cW : Continuous W
  le : ∀ m, Sm m → (∀ x, m x ^ 2 ≤ 1) → ∀ ψ : Config 10 → ℝ, Test ψ → Pauli 5 ψ →
    0 ≤ ∑ i, F1 i W (fun x => m (x i) * ψ x) + P2 w m ψ + c * ∫ x, ψ x ^ 2
variable {w : ℝ → ℝ} {W W' m χ χ' : Space → ℝ} {c c' : ℝ} {ψ φ : Config 10 → ℝ}
theorem test_m (hm : Sm m) (h : Test ψ) (i : Fin 10) : Test fun x => m (x i) * ψ x :=
  ⟨(hm.comp (contDiff_apply ℝ Space i)).mul h.smooth, h.compact.mul_left⟩
theorem int_sq (h : Test φ) {f : Config 10 → ℝ} (hf : Continuous f) : Integrable fun x => f x * φ x ^ 2 :=
  Test.integrable_mul (by fun_prop) hf
theorem test_grad (h : Test φ) (i) : Test (fun x => gradSqOf i φ x) := by unfold gradSqOf; /-> ⊢ Test fun x => ∑ k, pd (unitOf i k) φ x ^ 2 -/ fun_prop
theorem int_grad (h : Test φ) (i) : Integrable (fun x => gradSqOf i φ x) := by
  simpa using (test_grad h i).integrable_mul (f := fun _ => 1) continuous_const
theorem int_F1 (h : Test φ) (hW : Continuous W) (i) : Integrable fun x => gradSqOf i φ x / 2 - W (x i) * φ x ^ 2 :=
  ((int_grad h i).div_const 2).sub (int_sq h (by fun_prop))
theorem F1_eq (h : Test φ) (hW : Continuous W) (i) :
    F1 i W φ = (∫ x, gradSqOf i φ x) / 2 - ∫ x, W (x i) * φ x ^ 2 := by
  rw [F1, integral_sub ((int_grad h i).div_const 2) (int_sq h (by fun_prop)), integral_div]
theorem Cert.mono (h : Cert w W c) (κ : ℝ) (hκ : 0 ≤ κ) (hW : Continuous W') (hle : ∀ x, W' x ≤ W x + κ)
    (hc : c + 10 * κ ≤ c') : Cert w W' c' := by
  refine ⟨h.cw, h.w0, hW, fun m hm h1 ψ hψ hP => ?_⟩
  --> m : Space → ℝ;  hm : Sm m;  h1 : ∀ (x : Space), m x ^ 2 ≤ 1;  ψ : Config 10 → ℝ;  hψ : Test ψ
  --> hP : Pauli 5 ψ
  --> ⊢ 0 ≤ (∑ i, F1 i W' fun x => m (x i) * ψ x) + P2 w m ψ + c' * ∫ (x : Config 10), ψ x ^ 2
  have a := h.le m hm h1 ψ hψ hP
  --> a : 0 ≤ (∑ i, F1 i W fun x => m (x i) * ψ x) + P2 w m ψ + c * ∫ (x : Config 10), ψ x ^ 2
  have b : ∀ i ∈ univ, F1 i W (fun x => m (x i) * ψ x) ≤ F1 i W' (fun x => m (x i) * ψ x) + κ * ∫ x, ψ x ^ 2 := by
    intro i _
    --> i : Fin 10;  a✝ : i ∈ univ
    have t := test_m hm hψ i
    --> t : Test fun x => m (x i) * ψ x
    rw [F1, F1, ← integral_const_mul, ← integral_add (int_F1 t hW i) (int_sq hψ continuous_const)]
    --> ⊢ ∫ (x : Config 10), gradSqOf i (fun x => m (x i) * ψ x) x / 2 - W (x i) * (m (x i) * ψ x) ^ 2 ≤ ∫ (a : Config 10), gradSqOf i (fun x => m (x i) * ψ x) a / 2 - W' (a i) * (m (a i) * ψ a) ^ 2 + κ * ψ a ^ 2
    refine integral_mono (int_F1 t h.cW i) ((int_F1 t hW i).add (int_sq hψ continuous_const)) fun x => ?_
    --> x : Config 10
    --> ⊢ … ≤ gradSqOf i (fun x => m (x i) * ψ x) x / 2 - W' (x i) * (m (x i) * ψ x) ^ 2 + κ * ψ x ^ 2
    have := mul_le_mul_of_nonneg_right (hle (x i)) (sq_nonneg (m (x i) * ψ x))
    --> this : W' (x i) * (m (x i) * ψ x) ^ 2 ≤ (W (x i) + κ) * (m (x i) * ψ x) ^ 2
    have := mul_le_mul_of_nonneg_right (h1 (x i)) (mul_nonneg hκ (sq_nonneg (ψ x)))
    --> this : m (x i) ^ 2 * (κ * ψ x ^ 2) ≤ 1 * (κ * ψ x ^ 2)
    dsimp only; nlinarith
  have b := sum_le_sum b
  --> b : (∑ i, F1 i W fun x => m (x i) * ψ x) ≤ ∑ i, ((F1 i W' fun x => m (x i) * ψ x) + κ * ∫ (x : Config 10), ψ x ^ 2)
  simp only [sum_add_distrib, sum_const, card_univ, Fintype.card_fin, nsmul_eq_mul, Nat.cast_ofNat] at b
  --> b : … ≤ (∑ x, F1 x W' fun x_1 => m (x_1 x) * ψ x_1) + 10 * (κ * ∫ (x : Config 10), ψ x ^ 2)
  have := mul_le_mul_of_nonneg_right hc (integral_nonneg (μ := volume) fun x => sq_nonneg (ψ x))
  --> this : (c + 10 * κ) * ∫ (x : Config 10), ψ x ^ 2 ≤ c' * ∫ (x : Config 10), ψ x ^ 2
  linarith
theorem Cert.mono' (h : Cert w W c) (hc : c ≤ c') : Cert w W c' :=
  h.mono 0 le_rfl h.cW (by simp) (by simpa)
theorem Cert.mix (h : Cert w W c) (h' : Cert w W' c') {t : ℝ} (h0 : 0 ≤ t) (h1 : t ≤ 1) :
    Cert w (fun x => (1 - t) * W x + t * W' x) ((1 - t) * c + t * c') := by
  have c1 := h.cW; have c2 := h'.cW
  --> c1 : Continuous W;  c2 : Continuous W'
  refine ⟨h.cw, h.w0, by fun_prop, fun m hm hm1 ψ hψ hP => ?_⟩
  --> m : Space → ℝ;  hm : Sm m;  hm1 : ∀ (x : Space), m x ^ 2 ≤ 1;  ψ : Config 10 → ℝ;  hψ : Test ψ
  --> hP : Pauli 5 ψ
  --> ⊢ 0 ≤ (∑ i, F1 i (fun x => (1 - t) * W x + t * W' x) fun x => m (x i) * ψ x) + P2 w m ψ + ((1 - t) * c + t * c') * ∫ (x : Config 10), ψ x ^ 2
  have a := mul_nonneg (sub_nonneg.2 h1) (h.le m hm hm1 ψ hψ hP)
  --> a : 0 ≤ (1 - t) * ((∑ i, F1 i W fun x => m (x i) * ψ x) + P2 w m ψ + c * ∫ (x : Config 10), ψ x ^ 2)
  have a' := mul_nonneg h0 (h'.le m hm hm1 ψ hψ hP)
  --> a' : 0 ≤ t * ((∑ i, F1 i W' fun x => m (x i) * ψ x) + P2 w m ψ + c' * ∫ (x : Config 10), ψ x ^ 2)
  have b : ∀ i, F1 i (fun x => (1 - t) * W x + t * W' x) (fun x => m (x i) * ψ x) =
      (1 - t) * F1 i W (fun x => m (x i) * ψ x) + t * F1 i W' (fun x => m (x i) * ψ x) := by
    intro i
    --> i : Fin 10
    have T := test_m hm hψ i
    --> T : Test fun x => m (x i) * ψ x
    simp only [F1, ← integral_const_mul]
    --> ⊢ ∫ (x : Config 10), gradSqOf i (fun x => m (x i) * ψ x) x / 2 - ((1 - t) * W (x i) + t * W' (x i)) * (m (x i) * ψ x) ^ 2 = (∫ (a : Config 10), (1 - t) * (gradSqOf i (fun x => m (x i) * ψ x) a / 2 - W (a i) * (m (a i) * ψ a) ^ 2)) + ∫ (a : Config 10), t * (gradSqOf i (fun x => m (x i) * ψ x) a / 2 - W' (a i) * (m (a i) * ψ a) ^ 2)
    rw [← integral_add ((int_F1 T c1 i).const_mul _) ((int_F1 T c2 i).const_mul _)]
    --> ⊢ … = ∫ (a : Config 10), … + …
    congr 1; ext x; /-> x : Config 10  ⊢ … = (1 - t) * (gradSqOf i (fun x => m (x i) * ψ x) x / 2 - W (x i) * (m (x i) * ψ x) ^ 2) + t * (gradSqOf i (fun x => m (x i) * ψ x) x / 2 - W' (x i) * (m (x i) * ψ x) ^ 2) -/ ring
  simp only [b, sum_add_distrib, ← mul_sum]
  --> ⊢ 0 ≤ (((1 - t) * ∑ i, F1 i W fun x => m (x i) * ψ x) + t * ∑ i, F1 i W' fun x => m (x i) * ψ x) + P2 w m ψ + …
  linarith
theorem Cert.shift (h : Cert w W c) (a : Space) : Cert w (fun x => W (x - a)) c := by
  have c1 := h.cW
  --> c1 : Continuous W
  refine ⟨h.cw, h.w0, by fun_prop, fun m hm hm1 ψ hψ hP => ?_⟩
  --> m : Space → ℝ;  hm : Sm m;  hm1 : ∀ (x : Space), m x ^ 2 ≤ 1;  ψ : Config 10 → ℝ;  hψ : Test ψ
  --> hP : Pauli 5 ψ
  --> ⊢ 0 ≤ (∑ i, F1 i (fun x => W (x - a)) fun x => m (x i) * ψ x) + P2 w m ψ + c * ∫ (x : Config 10), ψ x ^ 2
  have S := fun φ : Config 10 → ℝ => similarity (LinearIsometryEquiv.refl ℝ Space) a one_pos φ
  simp only [LinearIsometryEquiv.coe_refl, id, one_smul, one_pow, div_one, one_mul] at S
  --> S : ∀ (φ : Config 10 → ℝ), (∫ (x : Config 10), φ fun i => x i + a) = ∫ (x : Config 10), φ x ∧ (Test φ → Test fun x => φ fun i => x i + a) ∧ ∀ (j : Fin 10) (x : Config 10), gradSqOf j (fun x => φ fun i => x i + a) x = gradSqOf j φ fun i => x i + a
  have := h.le (fun x => m (x + a)) (hm.comp (by fun_prop)) (fun x => hm1 _) _ ((S ψ).2.1 hψ)
    (fun i j a1 a2 x => hP i j a1 a2 (fun i => x i + a))
  --> this : 0 ≤ ((∑ i, F1 i W fun x => m (x i + a) * ψ fun i => x i + a) + P2 w (fun x => m (x + a)) fun x => ψ fun i => x i + a) + c * ∫ (x : Config 10), (ψ fun i => x i + a) ^ 2
  convert this using 3
  --> ⊢ … = ∑ i, F1 i W fun x => m (x i + a) * ψ fun i => x i + a
  · refine sum_congr rfl fun i _ => ?_
    --> i : Fin 10;  x✝ : i ∈ univ
    --> ⊢ (F1 i (fun x => W (x - a)) fun x => m (x i) * ψ x) = F1 i W fun x => m (x i + a) * ψ fun i => x i + a
    rw [F1, F1, ← (S _).1]
    --> ⊢ ∫ (x : Config 10), (gradSqOf i (fun x => m (x i) * ψ x) fun i => x i + a) / 2 - W ((fun i => x i + a) i - a) * (m ((fun i => x i + a) i) * ψ fun i => x i + a) ^ 2 = ∫ (x : Config 10), gradSqOf i (fun x => m (x i + a) * ψ fun i => x i + a) x / 2 - W (x i) * (m (x i + a) * ψ fun i => x i + a) ^ 2
    simp only [(S fun x => m (x i) * ψ x).2.2, add_sub_cancel_right]
  --> ⊢ P2 w m ψ = P2 w (fun x => m (x + a)) fun x => ψ fun i => x i + a
  · rw [P2, P2, ← (S _).1]; /-> ⊢ ∫ (x : Config 10), (∑ i, ∑ j < i, w ‖(fun i => x i + a) i - (fun i => x i + a) j‖ * (m ((fun i => x i + a) i) ^ 2 * m ((fun i => x i + a) j) ^ 2)) * (ψ fun i => x i + a) ^ 2 = ∫ (x : Config 10), (∑ i, ∑ j < i, w ‖x i - x j‖ * (m (x i + a) ^ 2 * m (x j + a) ^ 2)) * (ψ fun i => x i + a) ^ 2 -/ simp only [add_sub_add_right_eq_sub]
  --> ⊢ ∫ (x : Config 10), ψ x ^ 2 = ∫ (x : Config 10), (ψ fun i => x i + a) ^ 2
  · exact ((S _).1).symm
theorem sm_pd (h : Sm χ) (v) : Sm (pd v χ) := (h.fderiv_right (by simp)).clm_apply contDiff_const
theorem cont_lap (h : Sm χ) : Continuous (lap χ) :=
  continuous_finsetSum _ fun k _ => (sm_pd (sm_pd h _) _).continuous
theorem int_G (hχ : Sm χ) (h : Test φ) (hW : Continuous W) (i) : Integrable fun x =>
    χ (x i) ^ 2 * gradSqOf i φ x / 2 - (W (x i) * χ (x i) ^ 2 + χ (x i) * lap χ (x i) / 2) * φ x ^ 2 := by
  have c1 := hχ.continuous; have c2 := cont_lap hχ
  --> c1 : Continuous χ;  c2 : Continuous (lap χ)
  exact (((test_grad h i).integrable_mul (by fun_prop)).div_const 2).sub (int_sq h (by fun_prop))
theorem F1_mul (hχ : Sm χ) (h : Test φ) (hW : Continuous W) (i) : F1 i W (fun x => χ (x i) * φ x) =
    ∫ x, (χ (x i) ^ 2 * gradSqOf i φ x / 2 - (W (x i) * χ (x i) ^ 2 + χ (x i) * lap χ (x i) / 2) * φ x ^ 2) := by
  have c1 := hχ.continuous; have c2 := cont_lap hχ
  --> c1 : Continuous χ;  c2 : Continuous (lap χ)
  have d : ∀ {f}, Sm f → ∀ k, pd (unitOf i k) (fun y : Config 10 => f (y i)) = fun y => pd (unit k) f (y i) := by
    intro f hf k; ext y; rw [pd_particle i i k (hf.differentiable (by simp) _)]; /-> f : Space → ℝ;  hf : Sm f;  k : Fin 3;  y : Config 10  ⊢ (if i = i then pd (unit k) f (y i) else 0) = pd (unit k) f (y i) -/ simp
  have e : ∫ x, gradSqOf i (fun x => χ (x i) * φ x) x =
      (∫ x, χ (x i) ^ 2 * gradSqOf i φ x) - ∫ x, χ (x i) * lap χ (x i) * φ x ^ 2 := by
    have T := test_m hχ h i
    --> T : Test fun x => χ (x i) * φ x
    simp only [gradSqOf, lap, mul_sum, sum_mul]
    --> ⊢ ∫ (x : Config 10), ∑ k, pd (unitOf i k) (fun x => χ (x i) * φ x) x ^ 2 = (∫ (x : Config 10), ∑ i_1, χ (x i) ^ 2 * pd (unitOf i i_1) φ x ^ 2) - ∫ (x : Config 10), ∑ i_1, χ (x i) * pd (unit i_1) (pd (unit i_1) χ) (x i) * φ x ^ 2
    rw [integral_finsetSum, integral_finsetSum, integral_finsetSum, ← sum_sub_distrib]
    --> ⊢ ∑ i_1, ∫ (a : Config 10), pd (unitOf i i_1) (fun x => χ (x i) * φ x) a ^ 2 = ∑ x, ((∫ (a : Config 10), χ (a i) ^ 2 * pd (unitOf i x) φ a ^ 2) - ∫ (a : Config 10), χ (a i) * pd (unit x) (pd (unit x) χ) (a i) * φ a ^ 2)
    · refine sum_congr rfl fun k _ => ?_
      --> k : Fin 3;  x✝ : k ∈ univ
      --> ⊢ ∫ (a : Config 10), pd (unitOf i k) (fun x => χ (x i) * φ x) a ^ 2 = (∫ (a : Config 10), χ (a i) ^ 2 * pd (unitOf i k) φ a ^ 2) - ∫ (a : Config 10), χ (a i) * pd (unit k) (pd (unit k) χ) (a i) * φ a ^ 2
      rw [integral_pd_mul_sq (f := fun x : Config 10 => χ (x i)) (hχ.comp (contDiff_apply ℝ Space i)) h, d hχ, d (sm_pd hχ _)]
    --> ⊢ ∀ i_1 ∈ univ, Integrable (fun x => χ (x i) * pd (unit i_1) (pd (unit i_1) χ) (x i) * φ x ^ 2) volume
    · intro k _; have := (sm_pd (sm_pd hχ (unit k)) (unit k)).continuous
      --> k : Fin 3;  a✝ : k ∈ univ;  this : Continuous (pd (unit k) (pd (unit k) χ))
      --> ⊢ Integrable (fun x => χ (x i) * pd (unit k) (pd (unit k) χ) (x i) * φ x ^ 2) volume
      exact int_sq h ((c1.mul this).comp (continuous_apply i))
    --> ⊢ ∀ i_1 ∈ univ, Integrable (fun x => χ (x i) ^ 2 * pd (unitOf i i_1) φ x ^ 2) volume
    · intro k _; /-> k : Fin 3;  a✝ : k ∈ univ  ⊢ Integrable (fun x => χ (x i) ^ 2 * pd (unitOf i k) φ x ^ 2) volume -/ exact int_sq (by fun_prop) (by fun_prop)
    --> ⊢ ∀ i_1 ∈ univ, Integrable (fun x => pd (unitOf i i_1) (fun x => χ (x i) * φ x) x ^ 2) volume
    · intro k _; generalize (fun x : Config 10 => χ (x i) * φ x) = g at T
      --> k : Fin 3;  a✝ : k ∈ univ;  g : Config 10 → ℝ;  T : Test g
      --> ⊢ Integrable (fun x => pd (unitOf i k) g x ^ 2) volume
      simpa using int_sq (φ := pd (unitOf i k) g) (f := fun _ => 1) (by fun_prop) (by fun_prop)
  rw [F1_eq (test_m hχ h i) hW, e, integral_sub (((test_grad h i).integrable_mul (by fun_prop)).div_const 2) (int_sq h (by fun_prop)), integral_div, sub_div, sub_sub]
  --> ⊢ (∫ (x : Config 10), χ (x i) ^ 2 * gradSqOf i φ x) / 2 - ((∫ (x : Config 10), χ (x i) * lap χ (x i) * φ x ^ 2) / 2 + ∫ (x : Config 10), W (x i) * (χ (x i) * φ x) ^ 2) = (∫ (a : Config 10), χ (a i) ^ 2 * gradSqOf i φ a) / 2 - ∫ (a : Config 10), (W (a i) * χ (a i) ^ 2 + χ (a i) * lap χ (a i) / 2) * φ a ^ 2
  congr 1
  --> ⊢ (∫ (x : Config 10), χ (x i) * lap χ (x i) * φ x ^ 2) / 2 + ∫ (x : Config 10), W (x i) * (χ (x i) * φ x) ^ 2 = ∫ (a : Config 10), (W (a i) * χ (a i) ^ 2 + χ (a i) * lap χ (a i) / 2) * φ a ^ 2
  rw [← integral_div, ← integral_add ((int_sq h (by fun_prop)).div_const 2) (int_sq (test_m hχ h i) (by fun_prop))]
  --> ⊢ ∫ (a : Config 10), χ (a i) * lap χ (a i) * φ a ^ 2 / 2 + W (a i) * (χ (a i) * φ a) ^ 2 = …
  congr 1; ext x; /-> x : Config 10  ⊢ χ (x i) * lap χ (x i) * φ x ^ 2 / 2 + W (x i) * (χ (x i) * φ x) ^ 2 = (W (x i) * χ (x i) ^ 2 + χ (x i) * lap χ (x i) / 2) * φ x ^ 2 -/ ring
theorem Cert.part (h : Cert w W c) (h' : Cert w W' c') (hχ : Sm χ) (hχ' : Sm χ') (h1 : ∀ x, χ x ^ 2 + χ' x ^ 2 ≤ 1) :
    Cert w (fun x => (W x * χ x ^ 2 + χ x * lap χ x / 2) + (W' x * χ' x ^ 2 + χ' x * lap χ' x / 2)) (c + c') := by
  have c1 := h.cW; have c2 := h'.cW; have c3 := hχ.continuous; have c4 := cont_lap hχ
  --> c1 : Continuous W;  c2 : Continuous W';  c3 : Continuous χ;  c4 : Continuous (lap χ)
  have c5 := hχ'.continuous; have c6 := cont_lap hχ'; have c7 := h.cw
  --> c5 : Continuous χ';  c6 : Continuous (lap χ');  c7 : Continuous w
  have cc : Continuous fun x => (W x * χ x ^ 2 + χ x * lap χ x / 2) + (W' x * χ' x ^ 2 + χ' x * lap χ' x / 2) := by fun_prop
  refine ⟨h.cw, h.w0, cc, fun m hm hm1 ψ hψ hP => ?_⟩
  --> m : Space → ℝ;  hm : Sm m;  hm1 : ∀ (x : Space), m x ^ 2 ≤ 1;  ψ : Config 10 → ℝ;  hψ : Test ψ
  --> hP : Pauli 5 ψ
  --> ⊢ 0 ≤ (∑ i, F1 i … fun x => m (x i) * ψ x) + P2 w m ψ + (c + c') * ∫ (x : Config 10), ψ x ^ 2
  have c8 := hm.continuous
  --> c8 : Continuous m
  have a := h.le (fun x => χ x * m x) (hχ.mul hm) (fun x => by
    --> x : Space  ⊢ (χ x * m x) ^ 2 ≤ 1
    rw [mul_pow]; exact mul_le_one₀ (by nlinarith [h1 x, sq_nonneg (χ' x)]) (sq_nonneg _) (hm1 x)) ψ hψ hP
  --> a : 0 ≤ (∑ i, F1 i W fun x => χ (x i) * m (x i) * ψ x) + P2 w (fun x => χ x * m x) ψ + c * ∫ (x : Config 10), ψ x ^ 2
  have a' := h'.le (fun x => χ' x * m x) (hχ'.mul hm) (fun x => by
    --> x : Space  ⊢ (χ' x * m x) ^ 2 ≤ 1
    rw [mul_pow]; exact mul_le_one₀ (by nlinarith [h1 x, sq_nonneg (χ x)]) (sq_nonneg _) (hm1 x)) ψ hψ hP
  --> a' : 0 ≤ (∑ i, F1 i W' fun x => χ' (x i) * m (x i) * ψ x) + P2 w (fun x => χ' x * m x) ψ + c' * ∫ (x : Config 10), ψ x ^ 2
  have b : ∀ i ∈ univ, F1 i W (fun x => χ (x i) * m (x i) * ψ x) + F1 i W' (fun x => χ' (x i) * m (x i) * ψ x) ≤
      F1 i (fun x => (W x * χ x ^ 2 + χ x * lap χ x / 2) + (W' x * χ' x ^ 2 + χ' x * lap χ' x / 2)) (fun x => m (x i) * ψ x) := by
    intro i _
    --> i : Fin 10;  a✝ : i ∈ univ
    have T := test_m hm hψ i
    --> T : Test fun x => m (x i) * ψ x
    simp only [mul_assoc]
    --> ⊢ ((F1 i W fun x => χ (x i) * (m (x i) * ψ x)) + F1 i W' fun x => χ' (x i) * (m (x i) * ψ x)) ≤ …
    rw [F1_mul hχ T c1, F1_mul hχ' T c2, ← integral_add (int_G hχ T c1 i) (int_G hχ' T c2 i)]
    --> ⊢ ∫ (a : Config 10), χ (a i) ^ 2 * gradSqOf i (fun x => m (x i) * ψ x) a / 2 - (W (a i) * χ (a i) ^ 2 + χ (a i) * lap χ (a i) / 2) * (m (a i) * ψ a) ^ 2 + (χ' (a i) ^ 2 * gradSqOf i (fun x => m (x i) * ψ x) a / 2 - (W' (a i) * χ' (a i) ^ 2 + χ' (a i) * lap χ' (a i) / 2) * (m (a i) * ψ a) ^ 2) ≤ …
    refine integral_mono ((int_G hχ T c1 i).add (int_G hχ' T c2 i)) (int_F1 T cc i) fun x => ?_
    --> x : Config 10
    --> ⊢ χ (x i) ^ 2 * gradSqOf i (fun x => m (x i) * ψ x) x / 2 - (W (x i) * χ (x i) ^ 2 + χ (x i) * lap χ (x i) / 2) * (m (x i) * ψ x) ^ 2 + (χ' (x i) ^ 2 * gradSqOf i (fun x => m (x i) * ψ x) x / 2 - (W' (x i) * χ' (x i) ^ 2 + χ' (x i) * lap χ' (x i) / 2) * (m (x i) * ψ x) ^ 2) ≤ gradSqOf i (fun x => m (x i) * ψ x) x / 2 - … (x i) * (fun x => m (x i) * ψ x) x ^ 2
    have : 0 ≤ gradSqOf i (fun x => m (x i) * ψ x) x := sum_nonneg fun _ _ => sq_nonneg _
    have := mul_le_mul_of_nonneg_right (h1 (x i)) this
    --> this : (χ (x i) ^ 2 + χ' (x i) ^ 2) * … ≤ 1 * gradSqOf i (fun x => m (x i) * ψ x) x
    dsimp only; /-> ⊢ … ≤ … - (W (x i) * χ (x i) ^ 2 + χ (x i) * lap χ (x i) / 2 + (W' (x i) * χ' (x i) ^ 2 + χ' (x i) * lap χ' (x i) / 2)) * (m (x i) * ψ x) ^ 2 -/ linarith
  have b := sum_le_sum b
  --> b : ∑ i, … ≤ ∑ i, …
  rw [sum_add_distrib] at b
  --> b : ((∑ x, F1 x W fun x_1 => χ (x_1 x) * m (x_1 x) * ψ x_1) + ∑ x, F1 x W' fun x_1 => χ' (x_1 x) * m (x_1 x) * ψ x_1) ≤ …
  have p : P2 w (fun x => χ x * m x) ψ + P2 w (fun x => χ' x * m x) ψ ≤ P2 w m ψ := by
    unfold P2
    --> ⊢ (∫ (x : Config 10), (∑ i, ∑ j < i, w ‖x i - x j‖ * ((fun x => χ x * m x) (x i) ^ 2 * (fun x => χ x * m x) (x j) ^ 2)) * ψ x ^ 2) + ∫ (x : Config 10), (∑ i, ∑ j < i, w ‖x i - x j‖ * ((fun x => χ' x * m x) (x i) ^ 2 * (fun x => χ' x * m x) (x j) ^ 2)) * ψ x ^ 2 ≤ ∫ (x : Config 10), (∑ i, ∑ j < i, w ‖x i - x j‖ * (m (x i) ^ 2 * m (x j) ^ 2)) * ψ x ^ 2
    rw [← integral_add (int_sq hψ (by fun_prop)) (int_sq hψ (by fun_prop))]
    --> ⊢ ∫ (a : Config 10), (∑ i, ∑ j < i, w ‖a i - a j‖ * ((fun x => χ x * m x) (a i) ^ 2 * (fun x => χ x * m x) (a j) ^ 2)) * ψ a ^ 2 + (∑ i, ∑ j < i, w ‖a i - a j‖ * ((fun x => χ' x * m x) (a i) ^ 2 * (fun x => χ' x * m x) (a j) ^ 2)) * ψ a ^ 2 ≤ …
    simp only [← add_mul, ← sum_add_distrib, ← mul_add]
    --> ⊢ ∫ (a : Config 10), (∑ x, ∑ x_1 < x, w ‖a x - a x_1‖ * ((χ (a x) * m (a x)) ^ 2 * (χ (a x_1) * m (a x_1)) ^ 2 + (χ' (a x) * m (a x)) ^ 2 * (χ' (a x_1) * m (a x_1)) ^ 2)) * ψ a ^ 2 ≤ …
    refine integral_mono (int_sq hψ (by fun_prop)) (int_sq hψ (by fun_prop)) fun x => ?_
    --> x : Config 10
    --> ⊢ (∑ x_1, ∑ x_2 < x_1, w ‖x x_1 - x x_2‖ * ((χ (x x_1) * m (x x_1)) ^ 2 * (χ (x x_2) * m (x x_2)) ^ 2 + (χ' (x x_1) * m (x x_1)) ^ 2 * (χ' (x x_2) * m (x x_2)) ^ 2)) * ψ x ^ 2 ≤ …
    refine mul_le_mul_of_nonneg_right (sum_le_sum fun i _ => sum_le_sum fun j _ => mul_le_mul_of_nonneg_left ?_ (h.w0 _)) (sq_nonneg _)
    --> i : Fin 10;  x✝¹ : i ∈ univ;  j : Fin 10;  x✝ : j ∈ Iio i
    --> ⊢ (χ (x i) * m (x i)) ^ 2 * (χ (x j) * m (x j)) ^ 2 + (χ' (x i) * m (x i)) ^ 2 * (χ' (x j) * m (x j)) ^ 2 ≤ m (x i) ^ 2 * m (x j) ^ 2
    have : χ (x i) ^ 2 * χ (x j) ^ 2 + χ' (x i) ^ 2 * χ' (x j) ^ 2 ≤ 1 := by
      have := mul_le_one₀ (h1 (x i)) (by positivity) (h1 (x j))
      --> this : (χ (x i) ^ 2 + χ' (x i) ^ 2) * (χ (x j) ^ 2 + χ' (x j) ^ 2) ≤ 1
      linarith [sq_nonneg (χ (x i) * χ' (x j)), sq_nonneg (χ' (x i) * χ (x j))]
    have := mul_le_mul_of_nonneg_right this (sq_nonneg (m (x i) * m (x j)))
    --> this : (χ (x i) ^ 2 * χ (x j) ^ 2 + χ' (x i) ^ 2 * χ' (x j) ^ 2) * (m (x i) * m (x j)) ^ 2 ≤ 1 * (m (x i) * m (x j)) ^ 2
    linarith
  linarith
theorem Cert.zero (h : Cert w W c) : Cert w (fun _ => 0) 0 := by
  refine ⟨h.cw, h.w0, by fun_prop, fun m hm hm1 ψ hψ hP => ?_⟩
  --> m : Space → ℝ;  hm : Sm m;  hm1 : ∀ (x : Space), m x ^ 2 ≤ 1;  ψ : Config 10 → ℝ;  hψ : Test ψ
  --> hP : Pauli 5 ψ
  --> ⊢ 0 ≤ (∑ i, F1 i (fun x => 0) fun x => m (x i) * ψ x) + P2 w m ψ + 0 * ∫ (x : Config 10), ψ x ^ 2
  simp only [F1, P2, zero_mul, sub_zero, add_zero, gradSqOf]
  --> ⊢ 0 ≤ (∑ i, ∫ (x : Config 10), (∑ k, pd (unitOf i k) (fun x => m (x i) * ψ x) x ^ 2) / 2) + ∫ (x : Config 10), (∑ i, ∑ j < i, w ‖x i - x j‖ * (m (x i) ^ 2 * m (x j) ^ 2)) * ψ x ^ 2
  refine add_nonneg (by positivity) (integral_nonneg fun x => mul_nonneg (sum_nonneg fun i _ => sum_nonneg fun j _ => mul_nonneg (h.w0 _) (by positivity)) (sq_nonneg _))
theorem Cert.mul (h : Cert w W c) (hχ : Sm χ) (h1 : ∀ x, χ x ^ 2 ≤ 1) :
    Cert w (fun x => W x * χ x ^ 2 + χ x * lap χ x / 2) c := by
  simpa using h.part (χ' := fun _ => 0) h.zero hχ contDiff_const (by simpa using h1)

theorem ramp {L : ℝ} (hL : 0 < L) (a : ℝ) : ∃ θ θ' : ℝ → ℝ, ContDiff ℝ (⊤ : ℕ∞) θ ∧ (∀ t, HasDerivAt θ (θ' t) t) ∧
    (∀ t, θ' t ^ 2 ≤ 2.5 / L ^ 2) ∧ (∀ t ≤ a, θ t = 0) ∧ ∀ t, a + L ≤ t → θ t = Real.pi / 2 := by
  let f : ContDiffBump (a + L / 2) := ⟨0.499 * L, L / 2, by positivity, by linarith⟩
  have cf : Continuous (f.normed volume) := f.continuous_normed
  have sp : Function.support (f.normed volume) = Set.Ioo a (a + L) := by
    rw [f.support_normed_eq, Real.ball_eq_Ioo]; simp only [f]; /-> ⊢ Set.Ioo (a + L / 2 - L / 2) (a + L / 2 + L / 2) = Set.Ioo a (a + L) -/ congr 1 <;> ring
  have D : ∀ t, HasDerivAt (fun t => Real.pi / 2 * ∫ s in a..t, f.normed volume s) (Real.pi / 2 * f.normed volume t) t :=
    fun t => (cf.integral_hasStrictDerivAt a t).hasDerivAt.const_mul _
  refine ⟨_, _, ?_, D, fun t => ?_, fun t ht => ?_, fun t ht => ?_⟩
  --> ⊢ ContDiff ℝ ↑⊤ fun t => Real.pi / 2 * ∫ (s : ℝ) in a..t, f.normed volume s
  · rw [contDiff_infty_iff_deriv]
    --> ⊢ (Differentiable ℝ …) ∧ ContDiff ℝ (↑⊤) (deriv fun t => Real.pi / 2 * ∫ (s : ℝ) in a..t, f.normed volume s)
    refine ⟨fun t => (D t).differentiableAt, ?_⟩
    --> ⊢ ContDiff ℝ (↑⊤) (deriv fun t => Real.pi / 2 * ∫ (s : ℝ) in a..t, f.normed volume s)
    rw [funext fun t => (D t).deriv]
    --> ⊢ ContDiff ℝ ↑⊤ fun t => Real.pi / 2 * f.normed volume t
    exact contDiff_const.mul f.contDiff_normed
  --> t : ℝ  ⊢ (Real.pi / 2 * f.normed volume t) ^ 2 ≤ 2.5 / L ^ 2
  · have h1 := f.normed_le_div_measure_closedBall_rIn volume t
    --> h1 : f.normed volume t ≤ 1 / volume.real (Metric.closedBall (a + L / 2) f.rIn)
    have h0 := f.nonneg_normed (μ := volume) t
    --> h0 : 0 ≤ f.normed volume t
    rw [Real.volume_real_closedBall f.rIn_pos.le] at h1
    --> h1 : f.normed volume t ≤ 1 / (2 * f.rIn)
    calc _ ≤ (3.15 / 2 * (1 / (2 * (0.499 * L)))) ^ 2 := by
          gcongr; /-> ⊢ Real.pi ≤ 3.15 -/ exact Real.pi_lt_d2.le
      _ ≤ _ := by field_simp; /-> ⊢ 3.15 ^ 2 ≤ 2 ^ 4 * 0.499 ^ 2 * 2.5 -/ norm_num
  --> t : ℝ;  ht : t ≤ a  ⊢ Real.pi / 2 * ∫ (s : ℝ) in a..t, f.normed volume s = 0
  · rw [intervalIntegral.integral_congr (g := fun _ => 0)]; /-> ⊢ Real.pi / 2 * ∫ (x : ℝ) in a..t, 0 = 0 -/ · simp
    --> ⊢ Set.EqOn (f.normed volume) (fun x => 0) (Set.uIcc a t)
    intro s hs
    --> s : ℝ;  hs : s ∈ Set.uIcc a t  ⊢ f.normed volume s = (fun x => 0) s
    rw [Set.uIcc_of_ge ht] at hs
    --> hs : s ∈ Set.Icc t a
    exact Function.notMem_support.1 (by rw [sp]; /-> ⊢ s ∉ Set.Ioo a (a + L) -/ exact fun h => h.1.not_ge hs.2)
  --> t : ℝ;  ht : a + L ≤ t  ⊢ Real.pi / 2 * ∫ (s : ℝ) in a..t, f.normed volume s = Real.pi / 2
  · rw [intervalIntegral.integral_eq_integral_of_support_subset, f.integral_normed, mul_one]
    --> ⊢ Function.support (f.normed volume) ⊆ Set.Ioc a t
    rw [sp]; /-> ⊢ Set.Ioo a (a + L) ⊆ Set.Ioc a t -/ exact fun s hs => ⟨hs.1, hs.2.le.trans ht⟩

theorem lap_cos_sin {θ : Space → ℝ} (h : Sm θ) (x) :
    Real.cos (θ x) * lap (fun x => Real.cos (θ x)) x + Real.sin (θ x) * lap (fun x => Real.sin (θ x)) x = -gradSq θ x := by
  simp only [lap, gradSq, mul_sum, ← sum_add_distrib, ← sum_neg_distrib]
  --> ⊢ ∑ x_1, (Real.cos (θ x) * pd (unit x_1) (pd (unit x_1) fun x => Real.cos (θ x)) x + Real.sin (θ x) * pd (unit x_1) (pd (unit x_1) fun x => Real.sin (θ x)) x) = ∑ x_1, -pd (unit x_1) θ x ^ 2
  refine sum_congr rfl fun k _ => ?_
  --> k : Fin 3;  x✝ : k ∈ univ
  --> ⊢ Real.cos (θ x) * pd (unit k) (pd (unit k) fun x => Real.cos (θ x)) x + Real.sin (θ x) * pd (unit k) (pd (unit k) fun x => Real.sin (θ x)) x = -pd (unit k) θ x ^ 2
  have d : Differentiable ℝ θ := h.differentiable (by simp)
  have d2 : Differentiable ℝ (pd (unit k) θ) := (sm_pd h _).differentiable (by simp)
  have e1 : pd (unit k) (fun x => Real.cos (θ x)) = _ := funext fun x => pd_comp (v := unit k) (Real.hasDerivAt_cos _) (d x)
  --> e1 : (pd (unit k) fun x => Real.cos (θ x)) = fun x => -Real.sin (θ x) * pd (unit k) θ x
  have e2 : pd (unit k) (fun x => Real.sin (θ x)) = _ := funext fun x => pd_comp (v := unit k) (Real.hasDerivAt_sin _) (d x)
  --> e2 : (pd (unit k) fun x => Real.sin (θ x)) = fun x => Real.cos (θ x) * pd (unit k) θ x
  rw [e1, e2,
    pd_mul (by fun_prop) (d2 x), pd_mul (by fun_prop) (d2 x), pd_comp (Real.hasDerivAt_cos _) (d x),
    pd_comp (p := fun t => -Real.sin t) (Real.hasDerivAt_sin _).neg (d x)]
  --> ⊢ Real.cos (θ x) * (-Real.cos (θ x) * pd (unit k) θ x * pd (unit k) θ x + -Real.sin (θ x) * pd (unit k) (pd (unit k) θ) x) + Real.sin (θ x) * (-Real.sin (θ x) * pd (unit k) θ x * pd (unit k) θ x + Real.cos (θ x) * pd (unit k) (pd (unit k) θ) x) = -pd (unit k) θ x ^ 2
  linear_combination (-pd (unit k) θ x ^ 2) * Real.sin_sq_add_cos_sq (θ x)

/-- Planar localisation: `W` lives below `a`, `W'` above `a + L`. -/
theorem Cert.ims (h : Cert w W c) (h' : Cert w W' c') (n : Space) (hn : ‖n‖ = 1) (a : ℝ) {L κ κ' : ℝ} (hL : 0 < L)
    (hκ : 0 ≤ κ) (hκ' : 0 ≤ κ') (t : ∀ x, a ≤ inner ℝ n x → W x ≤ κ) (t' : ∀ x, inner ℝ n x ≤ a + L → W' x ≤ κ') :
    Cert w (fun x => W x + W' x) (c + c' + 10 * (κ + κ' + 1.25 / L ^ 2)) := by
  obtain ⟨θ, θ', s, d, b, z0, z1⟩ := ramp hL a
  --> θ θ' : ℝ → ℝ;  s : ContDiff ℝ (↑⊤) θ;  d : ∀ (t : ℝ), HasDerivAt θ (θ' t) t
  --> b : ∀ (t : ℝ), θ' t ^ 2 ≤ 2.5 / L ^ 2;  z0 : ∀ t ≤ a, θ t = 0
  --> z1 : ∀ (t : ℝ), a + L ≤ t → θ t = Real.pi / 2
  have sm : Sm fun x => θ (inner ℝ n x) := s.comp (innerSL ℝ n).contDiff
  refine (h.part h' sm.cos sm.sin (fun x => by simp)).mono _ (by positivity) (h.cW.add h'.cW) (fun x => ?_) le_rfl
  --> x : Space
  --> ⊢ W x + W' x ≤ W x * Real.cos (θ (inner ℝ n x)) ^ 2 + Real.cos (θ (inner ℝ n x)) * lap (fun x => Real.cos (θ (inner ℝ n x))) x / 2 + (W' x * Real.sin (θ (inner ℝ n x)) ^ 2 + Real.sin (θ (inner ℝ n x)) * lap (fun x => Real.sin (θ (inner ℝ n x))) x / 2) + (κ + κ' + 1.25 / L ^ 2)
  have e := lap_cos_sin sm x
  --> e : Real.cos (θ (inner ℝ n x)) * lap (fun x => Real.cos (θ (inner ℝ n x))) x + Real.sin (θ (inner ℝ n x)) * lap (fun x => Real.sin (θ (inner ℝ n x))) x = -gradSq (fun x => θ (inner ℝ n x)) x
  have g : gradSq (fun x => θ (inner ℝ n x)) x = θ' (inner ℝ n x) ^ 2 := by
    have : ∀ k, pd (unit k) (fun x => θ (inner ℝ n x)) x = θ' (inner ℝ n x) * n k := by
      intro k
      --> k : Fin 3
      have := ((d _).comp_hasFDerivAt x (innerSL ℝ n).hasFDerivAt).fderiv
      --> this : fderiv ℝ (θ ∘ ⇑((innerSL ℝ) n)) x = θ' (((innerSL ℝ) n) x) • (innerSL ℝ) n
      rw [pd]; erw [this]; /-> ⊢ (θ' (((innerSL ℝ) n) x) • (innerSL ℝ) n) (unit k) = θ' (inner ℝ n x) * n.ofLp k -/ simp [unit, EuclideanSpace.inner_single_right]
    have n2 := EuclideanSpace.real_norm_sq_eq n
    --> n2 : ‖n‖ ^ 2 = ∑ i, n.ofLp i ^ 2
    simp only [gradSq, this, mul_pow, ← mul_sum, ← n2, hn]; /-> ⊢ θ' (inner ℝ n x) ^ 2 * 1 ^ 2 = θ' (inner ℝ n x) ^ 2 -/ ring
  have b1 : W x * Real.sin (θ (inner ℝ n x)) ^ 2 ≤ κ := by
    rcases le_total (inner ℝ n x) a with q | q
    --> q : inner ℝ n x ≤ a
    · simpa [z0 _ q]
    --> q : a ≤ inner ℝ n x
    · exact (mul_le_mul (t x q) (Real.sin_sq_le_one _) (sq_nonneg _) hκ).trans (by simp)
  have b2 : W' x * Real.cos (θ (inner ℝ n x)) ^ 2 ≤ κ' := by
    rcases le_total (a + L) (inner ℝ n x) with q | q
    --> q : a + L ≤ inner ℝ n x
    · simpa [z1 _ q]
    --> q : inner ℝ n x ≤ a + L
    · exact (mul_le_mul (t' x q) (Real.cos_sq_le_one _) (sq_nonneg _) hκ').trans (by simp)
  rw [Real.sin_sq] at b1; rw [Real.cos_sq'] at b2
  --> b1 : W x * (1 - Real.cos (θ (inner ℝ n x)) ^ 2) ≤ κ
  --> b2 : W' x * (1 - Real.sin (θ (inner ℝ n x)) ^ 2) ≤ κ'
  have : 2.5 / L ^ 2 = 2 * (1.25 / L ^ 2) := by ring
  linarith [b (inner ℝ n x)]
end LB
end
end

-- Module Atom
def Atom.Facts : Prop :=
  (∀ «a» : ℕ, «a» < ((Numerics.«cnt» (0 : ℕ)) - (3 : ℕ)) → (((4 : ℕ) ≤ (Numerics.«aL» («a» + (3 : ℕ)))) ∧ ((((1 : ℝ) + (Numerics.«aS» («a» + (3 : ℕ)))) * (∑ «t» ∈ Finset.range (Numerics.«vn» («a» + (3 : ℕ))), ((Numerics.«vc» («a» + (3 : ℕ)) «t») / ((Real.exp (1 : ℝ)) * … (the rest restates the numerics in Lean)
section
noncomputable section
namespace LB
open QM MeasureTheory Finset Numerics
set_option maxHeartbeats 200000
theorem gm_eq {p : ℝ} (hp : 0 < p) (n : ℕ) : ∫ r in Set.Ioi 0, r ^ (2 * n) * Real.exp (-p * r ^ 2) = gm n p := …  -- left out, as it's proved elsewhere
def gq (A B x r : ℝ) : ℝ := (A + B * r ^ 2) * Real.exp (-x * r ^ 2)
def il (l : ℕ) (f g : ℝ → ℝ) := ip (fun r => r ^ l * f r) fun r => r ^ l * g r
theorem il_comm (l f g) : il l f g = il l g f := ip_comm _ _
theorem gp_eq {x y : ℝ} (hx : 0 < x) (hy : 0 < y) (l A B C D) : il l (gq A B x) (gq C D y) = gp l A B C D (x + y) := by
  have hp := add_pos hx hy
  --> hp : 0 < x + y
  have e : ∀ r : ℝ, r ^ l * gq A B x r * (r ^ l * gq C D y r) = A * C * (r ^ (2 * l) * Real.exp (-(x + y) * r ^ 2)) + (A * D + B * C) * (r ^ (2 * (l + 1)) * Real.exp (-(x + y) * r ^ 2)) + B * D * (r ^ (2 * (l + 1 + 1)) * Real.exp (-(x + y) * r ^ 2)) := fun r => by
    --> r : ℝ
    --> ⊢ r ^ l * gq A B x r * (r ^ l * gq C D y r) = A * C * (r ^ (2 * l) * Real.exp (-(x + y) * r ^ 2)) + (A * D + B * C) * (r ^ (2 * (l + 1)) * Real.exp (-(x + y) * r ^ 2)) + B * D * (r ^ (2 * (l + 1 + 1)) * Real.exp (-(x + y) * r ^ 2))
    rw [neg_add, add_mul (-x), Real.exp_add]; unfold gq; /-> ⊢ r ^ l * ((A + B * r ^ 2) * Real.exp (-x * r ^ 2)) * (r ^ l * ((C + D * r ^ 2) * Real.exp (-y * r ^ 2))) = A * C * (r ^ (2 * l) * (Real.exp (-x * r ^ 2) * Real.exp (-y * r ^ 2))) + (A * D + B * C) * (r ^ (2 * (l + 1)) * (Real.exp (-x * r ^ 2) * Real.exp (-y * r ^ 2))) + B * D * (r ^ (2 * (l + 1 + 1)) * (Real.exp (-x * r ^ 2) * Real.exp (-y * r ^ 2))) -/ ring
  simp only [il, ip, e]
  --> ⊢ ∫ (r : ℝ) in Set.Ioi 0, A * C * (r ^ (2 * l) * Real.exp (-(x + y) * r ^ 2)) + (A * D + B * C) * (r ^ (2 * (l + 1)) * Real.exp (-(x + y) * r ^ 2)) + B * D * (r ^ (2 * (l + 1 + 1)) * Real.exp (-(x + y) * r ^ 2)) = gp l A B C D (x + y)
  generalize x + y = p at *
  --> p : ℝ;  hp : 0 < p
  --> e : ∀ (r : ℝ), … = A * C * (r ^ (2 * l) * Real.exp (-p * r ^ 2)) + (A * D + B * C) * (r ^ (2 * (l + 1)) * Real.exp (-p * r ^ 2)) + B * D * (r ^ (2 * (l + 1 + 1)) * Real.exp (-p * r ^ 2))
  --> ⊢ ∫ (r : ℝ) in Set.Ioi 0, A * C * (r ^ (2 * l) * Real.exp (-p * r ^ 2)) + (A * D + B * C) * (r ^ (2 * (l + 1)) * Real.exp (-p * r ^ 2)) + B * D * (r ^ (2 * (l + 1 + 1)) * Real.exp (-p * r ^ 2)) = gp l A B C D p
  rw [integral_add (ion (by fun_prop (disch := positivity))) (ion (by fun_prop (disch := positivity))), integral_add (ion (by fun_prop (disch := positivity))) (ion (by fun_prop (disch := positivity)))]
  --> ⊢ ((∫ (a : ℝ) in Set.Ioi 0, A * C * (a ^ (2 * l) * Real.exp (-p * a ^ 2))) + ∫ (a : ℝ) in Set.Ioi 0, (A * D + B * C) * (a ^ (2 * (l + 1)) * Real.exp (-p * a ^ 2))) + ∫ (a : ℝ) in Set.Ioi 0, B * D * (a ^ (2 * (l + 1 + 1)) * Real.exp (-p * a ^ 2)) = gp l A B C D p
  simp only [integral_const_mul, gm_eq hp, gp, gm, prod_range_succ]; push_cast; ring
theorem il_sum {ι} (s : Finset ι) (c : ι → ℝ) {f : ι → ℝ → ℝ} {g} (hf : ∀ i, Rapid (f i)) (hg : Rapid g) (l) :
    il l (fun r => ∑ i ∈ s, c i * f i r) g = ∑ i ∈ s, c i * il l (f i) g := by
  simp only [il, ip, ← integral_const_mul]
  --> ⊢ ∫ (r : ℝ) in Set.Ioi 0, (r ^ l * ∑ i ∈ s, c i * f i r) * (r ^ l * g r) = ∑ i ∈ s, ∫ (a : ℝ) in Set.Ioi 0, c i * (a ^ l * f i a * (a ^ l * g a))
  rw [← integral_finsetSum _ fun i _ => ion (by have := hf i; /-> i : ι;  x✝ : i ∈ s;  this : Rapid (f i)  ⊢ Rapid fun a => c i * (a ^ l * f i a * (a ^ l * g a)) -/ fun_prop)]
  --> ⊢ … = ∫ (a : ℝ) in Set.Ioi 0, ∑ i ∈ s, …
  congr 1; ext r; simp only [mul_sum, sum_mul]; /-> r : ℝ  ⊢ ∑ i ∈ s, r ^ l * (c i * f i r) * (r ^ l * g r) = ∑ i ∈ s, c i * (r ^ l * f i r * (r ^ l * g r)) -/ exact sum_congr rfl fun _ _ => by ring
theorem il_sum' {ι} (s : Finset ι) (c : ι → ℝ) {f : ι → ℝ → ℝ} {g} (hf : ∀ i, Rapid (f i)) (hg : Rapid g) (l) :
    il l g (fun r => ∑ i ∈ s, c i * f i r) = ∑ i ∈ s, c i * il l g (f i) := by
  simp only [il_comm l g]; /-> ⊢ il l (fun r => ∑ i ∈ s, c i * f i r) g = ∑ x ∈ s, c x * il l (f x) g -/ exact il_sum s c hf hg l
theorem il_sub {f f' g} (hf : Rapid f) (hf' : Rapid f') (hg : Rapid g) (l) : il l (fun r => f r - f' r) g = il l f g - il l f' g := by
  simp only [il, ip]; rw [← integral_sub (ion (by fun_prop)) (ion (by fun_prop))]; congr 1; ext r; /-> r : ℝ  ⊢ r ^ l * (f r - f' r) * (r ^ l * g r) = r ^ l * f r * (r ^ l * g r) - r ^ l * f' r * (r ^ l * g r) -/ ring
theorem il_sub' {f f' g} (hf : Rapid f) (hf' : Rapid f') (hg : Rapid g) (l) : il l g (fun r => f r - f' r) = il l g f - il l g f' := by
  simp only [il_comm l g]; /-> ⊢ il l (fun r => f r - f' r) g = il l f g - il l f' g -/ exact il_sub hf hf' hg l
theorem pr_gq {x : ℝ} (hx : 0 < x) {A B A' B' : ℝ} (h1 : A' = 2 * x * A - 2 * B) (h2 : B' = 2 * x * B) : Pr (gq A' B' x) (gq A B x) :=
  ⟨by unfold gq; fun_prop (disch := positivity), by unfold gq; fun_prop (disch := positivity), fun r =>
    ((((hasDerivAt_pow 2 r).const_mul B).const_add A).mul ((hasDerivAt_pow 2 r).const_mul (-x)).exp).congr_deriv (by simp [gq, h1, h2]; /-> ⊢ B * (2 * r) * Real.exp (-(x * r ^ 2)) + -((A + B * r ^ 2) * (Real.exp (-(x * r ^ 2)) * (x * (2 * r)))) = -(r * ((2 * x * A - 2 * B + 2 * x * B * r ^ 2) * Real.exp (-(x * r ^ 2)))) -/ ring)⟩
theorem ex_pos (a i) : 0 < ex a i := Real.exp_pos _
theorem vc_pos (a t) : 0 < vc a t := by unfold vc; /-> ⊢ 0 < if a = 0 then 1 else Real.exp (d_vc a t) -/ split <;> positivity
theorem vb_nn (a t) : 0 ≤ vb a t := by unfold vb; /-> ⊢ 0 ≤ if a = 0 then 0 else Real.exp (d_vb a t) -/ split <;> positivity
theorem vb_pos (a t) : 0 < vb (a + 3) t := by simp [vb, Real.exp_pos]
def xe (a r i : ℕ) := ex a (rlo a r + i)
theorem xe_pos (a r i) : 0 < xe a r i := ex_pos _ _
theorem vx_pos (w t a r i) : 0 < vb w t + xe a r i := add_pos_of_nonneg_of_pos (vb_nn _ _) (xe_pos _ _ _)
def Vr (a : ℕ) (x : ℝ) : ℝ := ∑ t ∈ range (vn a), vc a t * Real.exp (-vb a t * x ^ 2)
def rfn (a r : ℕ) (x : ℝ) : ℝ := ∑ i ∈ range (rn a r), rc a r i * Real.exp (-xe a r i * x ^ 2)
def tf (a l r : ℕ) (x : ℝ) : ℝ := ∑ i ∈ range (rn a r), rc a r i * gq ((2 * l + 3) * xe a r i) (-2 * xe a r i ^ 2) (xe a r i) x
def gT (a l r : ℕ) (x : ℝ) : ℝ := ∑ i ∈ range (rn a r), rc a r i * gq (l + 0.5) (-xe a r i) (xe a r i) x
def gV1 (w a r i : ℕ) (x : ℝ) : ℝ := ∑ t ∈ range (vn w), vc w t / (2 * (vb w t + xe a r i)) * gq 1 0 (vb w t + xe a r i) x
def gV (w a r : ℕ) (x : ℝ) : ℝ := ∑ i ∈ range (rn a r), rc a r i * gV1 w a r i x
theorem Vr_nn (a x) : 0 ≤ Vr a x := sum_nonneg fun t _ => by have := vc_pos a t; /-> this : 0 < vc a t  ⊢ 0 ≤ vc a t * Real.exp (-vb a t * x ^ 2) -/ positivity
theorem r_gq {x : ℝ} (hx : 0 < x) {A B} : Rapid (gq A B x) := (pr_gq hx rfl rfl).rG
theorem prT (a l r) : Pr (tf a l r) (gT a l r) := Pr.sum _ _ fun i => pr_gq (xe_pos _ _ _) (by norm_num; ring) (by ring)
theorem prV1 (w a r i) : Pr (fun x => Vr w x * Real.exp (-xe a r i * x ^ 2)) (gV1 w a r i) := by
  convert Pr.sum (range (vn w)) (fun t => vc w t / (2 * (vb w t + xe a r i))) fun t => pr_gq (A := 1) (B := 0) (vx_pos w t a r i) rfl rfl using 1
  --> ⊢ … = fun r_1 => ∑ i_1 ∈ range (vn w), vc w i_1 / (2 * (vb w i_1 + xe a r i)) * gq (2 * (vb w i_1 + xe a r i) * 1 - 2 * 0) (2 * (vb w i_1 + xe a r i) * 0) (vb w i_1 + xe a r i) r_1
  · ext x; rw [Vr, sum_mul]; refine sum_congr rfl fun t _ => ?_
    --> x : ℝ;  t : ℕ;  x✝ : t ∈ range (vn w)
    --> ⊢ vc w t * Real.exp (-vb w t * x ^ 2) * Real.exp (-xe a r i * x ^ 2) = vc w t / (2 * (vb w t + xe a r i)) * gq (2 * (vb w t + xe a r i) * 1 - 2 * 0) (2 * (vb w t + xe a r i) * 0) (vb w t + xe a r i) x
    have := vx_pos w t a r i
    --> this : 0 < vb w t + xe a r i
    rw [gq, neg_add, add_mul (-vb w t), Real.exp_add]; field_simp; /-> ⊢ vc w t * (vb w t + xe a r i) = vc w t * (vb w t + xe a r i - 0 + x ^ 2 * (vb w t + xe a r i) * 0) -/ ring
  --> ⊢ gV1 w a r i = fun r_1 => ∑ i_1 ∈ range (vn w), vc w i_1 / (2 * (vb w i_1 + xe a r i)) * gq 1 0 (vb w i_1 + xe a r i) r_1
  all_goals rfl
theorem prV (w a r) : Pr (fun x => Vr w x * rfn a r x) (gV w a r) := by
  convert Pr.sum (range (rn a r)) (rc a r) (prV1 w a r) using 1
  --> ⊢ (fun x => Vr w x * rfn a r x) = fun r_1 => ∑ i ∈ range (rn a r), rc a r i * (Vr w r_1 * Real.exp (-xe a r i * r_1 ^ 2))
  · ext x; rw [rfn, mul_sum]; /-> x : ℝ  ⊢ ∑ i ∈ range (rn a r), Vr w x * (rc a r i * Real.exp (-xe a r i * x ^ 2)) = ∑ i ∈ range (rn a r), rc a r i * (Vr w x * Real.exp (-xe a r i * x ^ 2)) -/ exact sum_congr rfl fun t _ => by ring
  --> ⊢ gV w a r = fun r_1 => ∑ i ∈ range (rn a r), rc a r i * gV1 w a r i r_1
  all_goals rfl
theorem prP (a) : Pr (Vr (a + 3)) (vPhi (a + 3)) := by
  convert Pr.sum (range (vn (a + 3))) (fun t => vc (a + 3) t / (2 * vb (a + 3) t)) fun t => pr_gq (A := 1) (B := 0) (vb_pos a t) rfl rfl using 1
  --> ⊢ Vr (a + 3) = fun r => ∑ i ∈ range (vn (a + 3)), vc (a + 3) i / (2 * vb (a + 3) i) * gq (2 * vb (a + 3) i * 1 - 2 * 0) (2 * vb (a + 3) i * 0) (vb (a + 3) i) r
  · ext x; refine sum_congr rfl fun t _ => ?_
    --> x : ℝ;  t : ℕ;  x✝ : t ∈ range (vn (a + 3))
    --> ⊢ vc (a + 3) t * Real.exp (-vb (a + 3) t * x ^ 2) = vc (a + 3) t / (2 * vb (a + 3) t) * gq (2 * vb (a + 3) t * 1 - 2 * 0) (2 * vb (a + 3) t * 0) (vb (a + 3) t) x
    have := vb_pos a t
    --> this : 0 < vb (a + 3) t
    rw [gq]; field_simp; /-> ⊢ vc (a + 3) t * vb (a + 3) t = vc (a + 3) t * (vb (a + 3) t - 0 + vb (a + 3) t * x ^ 2 * 0) -/ ring
  --> ⊢ vPhi (a + 3) = fun r => ∑ i ∈ range (vn (a + 3)), vc (a + 3) i / (2 * vb (a + 3) i) * gq 1 0 (vb (a + 3) i) r
  · ext x; /-> x : ℝ  ⊢ vPhi (a + 3) x = ∑ i ∈ range (vn (a + 3)), vc (a + 3) i / (2 * vb (a + 3) i) * gq 1 0 (vb (a + 3) i) x -/ simp [vPhi, gq]
theorem rTT_eq {a l k m} (hk : k < hdK a l) (hm : m < hdK a l) : il l (gT a l (hd0 a l + k)) (gT a l (hd0 a l + m)) = rTT a l k m := by
  simp only [rTT, hk, hm, and_self, if_true]
  --> ⊢ … = ∑ i ∈ range (rn a (hd0 a l + k)), rc a (hd0 a l + k) i * ∑ j ∈ range (rn a (hd0 a l + m)), rc a (hd0 a l + m) j * pTT l (ex a (rlo a (hd0 a l + k) + i)) (ex a (rlo a (hd0 a l + m) + j))
  refine (il_sum _ _ (fun i => r_gq (xe_pos _ _ _)) (prT _ _ _).rG l).trans (sum_congr rfl fun i _ => congrArg _ ?_)
  --> i : ℕ;  x✝ : i ∈ range (rn a (hd0 a l + k))
  --> ⊢ il l (gq (↑l + 0.5) (-xe a (hd0 a l + k) i) (xe a (hd0 a l + k) i)) (gT a l (hd0 a l + m)) = …
  refine (il_sum' _ _ (fun i => r_gq (xe_pos _ _ _)) (r_gq (xe_pos _ _ _)) l).trans (sum_congr rfl fun j _ => congrArg _ ?_)
  --> j : ℕ;  x✝ : j ∈ range (rn a (hd0 a l + m))
  --> ⊢ il l … (gq (↑l + 0.5) (-xe a (hd0 a l + m) j) (xe a (hd0 a l + m) j)) = …
  exact gp_eq (xe_pos _ _ _) (xe_pos _ _ _) ..
theorem rVT_eq {a u r k} (hk : k < hdK a (rl (ub a u) r)) : il (rl (ub a u) r) (gV (uw a u) (ub a u) r) (gT a (rl (ub a u) r) (hd0 a (rl (ub a u) r) + k)) = rVT a u r k := by
  simp only [rVT, hk, if_true]
  --> ⊢ … = ∑ i ∈ range (rn (ub a u) r), rc (ub a u) r i * ∑ j ∈ range (rn a (hd0 a (rl (ub a u) r) + k)), rc a (hd0 a (rl (ub a u) r) + k) j * pVT a u (rl (ub a u) r) (rlo (ub a u) r + i) (rlo a (hd0 a (rl (ub a u) r) + k) + j)
  refine (il_sum _ _ (fun i => (prV1 _ _ _ i).rG) (prT _ _ _).rG _).trans (sum_congr rfl fun i _ => congrArg _ ?_)
  --> i : ℕ;  x✝ : i ∈ range (rn (ub a u) r)  ⊢ il (rl (ub a u) r) (gV1 (uw a u) (ub a u) r i) … = …
  refine (il_sum' _ _ (fun i => r_gq (xe_pos _ _ _)) (prV1 _ _ _ i).rG _).trans (sum_congr rfl fun j _ => congrArg _ ?_)
  --> j : ℕ;  x✝ : j ∈ range (rn a (hd0 a (rl (ub a u) r) + k))
  --> ⊢ il (rl (ub a u) r) (gV1 (uw a u) (ub a u) r i) (gq (↑(rl (ub a u) r) + 0.5) (-xe a (hd0 a (rl (ub a u) r) + k) j) (xe a (hd0 a (rl (ub a u) r) + k) j)) = …
  refine (il_sum _ _ (fun i => r_gq (vx_pos ..)) (r_gq (xe_pos _ _ _)) _).trans (sum_congr rfl fun t _ => ?_)
  --> t : ℕ;  x✝ : t ∈ range (vn (uw a u))
  --> ⊢ vc (uw a u) t / (2 * (vb (uw a u) t + xe (ub a u) r i)) * il (rl (ub a u) r) (gq 1 0 (vb (uw a u) t + xe (ub a u) r i)) … = vc (uw a u) t / (2 * (vb (uw a u) t + ex (ub a u) (rlo (ub a u) r + i))) * gp (rl (ub a u) r) 1 0 (↑(rl (ub a u) r) + 0.5) (-ex a …) (vb (uw a u) t + ex (ub a u) (rlo (ub a u) r + i) + ex a (rlo a (hd0 a (rl (ub a u) r) + k) + j))
  rw [gp_eq (vx_pos ..) (xe_pos _ _ _)]; /-> ⊢ … * gp (rl (ub a u) r) 1 0 (↑(rl (ub a u) r) + 0.5) … (vb (uw a u) t + xe (ub a u) r i + xe a (hd0 a (rl (ub a u) r) + k) j) = … -/ rfl
def rsf (a u r : ℕ) (x : ℝ) := Vr (uw a u) x * rfn (ub a u) r x - ∑ k ∈ range (hdK a (rl (ub a u) r)), 2 * rVT a u r k * tf a (rl (ub a u) r) (hd0 a (rl (ub a u) r) + k) x
def rsP (a u r : ℕ) (x : ℝ) := ∑ k ∈ range (hdK a (rl (ub a u) r)), 2 * rVT a u r k * gT a (rl (ub a u) r) (hd0 a (rl (ub a u) r) + k) x
def rsG (a u r : ℕ) (x : ℝ) := gV (uw a u) (ub a u) r x - rsP a u r x
theorem r_rsP (a u r) : Rapid (rsP a u r) := (Pr.sum _ _ fun _ => prT _ _ _).rG
theorem prR (a u r) : Pr (rsf a u r) (rsG a u r) := (prV _ _ _).sub (Pr.sum _ _ fun _ => prT _ _ _)
theorem rRes_eq {a u r s} (h : rl (ub a u) r = rl (ub a u) s) : il (rl (ub a u) r) (rsG a u r) (rsG a u s) = rRes a u r s := by
  have e1 : ∀ r s, rl (ub a u) r = rl (ub a u) s → il (rl (ub a u) r) (gV (uw a u) (ub a u) r) (rsP a u s) = 2 * ∑ k ∈ range (hdK a (rl (ub a u) r)), rVT a u r k * rVT a u s k := fun r s h => by
    --> h✝ : rl (ub a u) r✝ = rl (ub a u) s✝
    --> ⊢ il (rl (ub a u) r) (gV (uw a u) (ub a u) r) (rsP a u s) = 2 * ∑ k ∈ range (hdK a (rl (ub a u) r)), rVT a u r k * rVT a u s k
    refine (il_sum' _ _ (fun i => (prT ..).rG) (prV ..).rG _).trans ?_
    --> ⊢ ∑ i ∈ range (hdK a (rl (ub a u) s)), 2 * rVT a u s i * il (rl (ub a u) r) (gV (uw a u) (ub a u) r) (gT a (rl (ub a u) s) (hd0 a (rl (ub a u) s) + i)) = …
    rw [← h, mul_sum]; /-> ⊢ ∑ i ∈ range (hdK a (rl (ub a u) r)), 2 * rVT a u s i * il (rl (ub a u) r) (gV (uw a u) (ub a u) r) (gT a (rl (ub a u) r) (hd0 a (rl (ub a u) r) + i)) = ∑ i ∈ range (hdK a (rl (ub a u) r)), 2 * (rVT a u r i * rVT a u s i) -/ exact sum_congr rfl fun k hk => by rw [rVT_eq (mem_range.1 hk)]; /-> k : ℕ;  hk : k ∈ range (hdK a (rl (ub a u) r))  ⊢ 2 * rVT a u s k * rVT a u r k = 2 * (rVT a u r k * rVT a u s k) -/ ring
  have e2 := e1 s r h.symm
  --> e2 : il (rl (ub a u) s) (gV (uw a u) (ub a u) s) (rsP a u r) = 2 * ∑ k ∈ range (hdK a (rl (ub a u) s)), rVT a u s k * rVT a u r k
  rw [← h, il_comm] at e2; simp only [mul_comm (rVT a u s _)] at e2
  --> e2 : il (rl (ub a u) r) (rsP a u r) (gV (uw a u) (ub a u) s) = 2 * ∑ x ∈ range (hdK a (rl (ub a u) r)), rVT a u r x * rVT a u s x
  have e3 : il (rl (ub a u) r) (rsP a u r) (rsP a u s) = ∑ k ∈ range (hdK a (rl (ub a u) r)), 2 * rVT a u r k * ∑ m ∈ range (hdK a (rl (ub a u) r)), 2 * rVT a u s m * rTT a (rl (ub a u) r) k m := by
    refine (il_sum _ _ (fun i => (prT ..).rG) (r_rsP ..) _).trans (sum_congr rfl fun i hi => congrArg _ ?_)
    --> i : ℕ;  hi : i ∈ range (hdK a (rl (ub a u) r))
    --> ⊢ il (rl (ub a u) r) (gT a (rl (ub a u) r) (hd0 a (rl (ub a u) r) + i)) (rsP a u s) = ∑ m ∈ range (hdK a (rl (ub a u) r)), 2 * rVT a u s m * rTT a (rl (ub a u) r) i m
    refine (il_sum' _ _ (fun i => (prT ..).rG) (prT ..).rG _).trans ?_
    --> ⊢ ∑ i_1 ∈ range (hdK a (rl (ub a u) s)), 2 * rVT a u s i_1 * il (rl (ub a u) r) … (gT a (rl (ub a u) s) (hd0 a (rl (ub a u) s) + i_1)) = …
    rw [← h]; /-> ⊢ ∑ i_1 ∈ range (hdK a (rl (ub a u) r)), 2 * rVT a u s i_1 * il (rl (ub a u) r) … (gT a (rl (ub a u) r) (hd0 a (rl (ub a u) r) + i_1)) = … -/ exact sum_congr rfl fun k hk => by rw [rTT_eq (mem_range.1 hi) (mem_range.1 hk)]
  have e4 : il (rl (ub a u) r) (gV (uw a u) (ub a u) r) (gV (uw a u) (ub a u) s) = ∑ i ∈ range (rn (ub a u) r), rc (ub a u) r i * ∑ j ∈ range (rn (ub a u) s), rc (ub a u) s j * pVV a u (rl (ub a u) r) (rlo (ub a u) r + i) (rlo (ub a u) s + j) := by
    refine (il_sum _ _ (fun i => (prV1 _ _ _ i).rG) (prV _ _ _).rG _).trans (sum_congr rfl fun i _ => congrArg _ ?_)
    --> i : ℕ;  x✝ : i ∈ range (rn (ub a u) r)
    --> ⊢ il (rl (ub a u) r) (gV1 (uw a u) (ub a u) r i) (gV (uw a u) (ub a u) s) = …
    refine (il_sum' _ _ (fun i => (prV1 _ _ _ i).rG) (prV1 _ _ _ i).rG _).trans (sum_congr rfl fun j _ => congrArg _ ?_)
    --> j : ℕ;  x✝ : j ∈ range (rn (ub a u) s)
    --> ⊢ il (rl (ub a u) r) (gV1 (uw a u) (ub a u) r i) (gV1 (uw a u) (ub a u) s j) = …
    refine (il_sum _ _ (fun i => r_gq (vx_pos ..)) (prV1 ..).rG _).trans (sum_congr rfl fun t _ => congrArg _ ?_)
    --> t : ℕ;  x✝ : t ∈ range (vn (uw a u))
    --> ⊢ il (rl (ub a u) r) (gq 1 0 (vb (uw a u) t + xe (ub a u) r i)) (gV1 (uw a u) (ub a u) s j) = ∑ s_1 ∈ range (vn (uw a u)), vc (uw a u) s_1 / (2 * (vb (uw a u) s_1 + ex (ub a u) (rlo (ub a u) s + j))) * gm (rl (ub a u) r) (vb (uw a u) t + ex (ub a u) (rlo (ub a u) r + i) + (vb (uw a u) s_1 + ex (ub a u) (rlo (ub a u) s + j)))
    refine (il_sum' _ _ (fun i => r_gq (vx_pos ..)) (r_gq (vx_pos ..)) _).trans (sum_congr rfl fun t _ => congrArg _ ?_)
    --> x✝¹ : t✝ ∈ range (vn (uw a u))
    --> ⊢ il (rl (ub a u) r) (gq 1 0 (vb (uw a u) t✝ + xe (ub a u) r i)) (gq 1 0 (vb (uw a u) t + xe (ub a u) s j)) = gm (rl (ub a u) r) (vb (uw a u) t✝ + ex (ub a u) (rlo (ub a u) r + i) + (vb (uw a u) t + ex (ub a u) (rlo (ub a u) s + j)))
    rw [gp_eq (vx_pos ..) (vx_pos ..)]; /-> ⊢ gp (rl (ub a u) r) 1 0 1 0 (vb (uw a u) t✝ + xe (ub a u) r i + (vb (uw a u) t + xe (ub a u) s j)) = … -/ simp [gp, xe]
  refine (il_sub (prV ..).rG (r_rsP ..) (prR ..).rG _).trans ?_
  --> ⊢ il (rl (ub a u) r) (gV (uw a u) (ub a u) r) (rsG a u s) - il (rl (ub a u) r) (rsP a u r) (rsG a u s) = rRes a u r s
  unfold rsG
  --> ⊢ ((il (rl (ub a u) r) (gV (uw a u) (ub a u) r) fun x => gV (uw a u) (ub a u) s x - rsP a u s x) - il (rl (ub a u) r) (rsP a u r) fun x => gV (uw a u) (ub a u) s x - rsP a u s x) = rRes a u r s
  rw [il_sub' (prV ..).rG (r_rsP ..) (prV ..).rG, il_sub' (prV ..).rG (r_rsP ..) (r_rsP ..), e1 r s h, e2, e3, e4]
  simp only [rRes]; ring
theorem gx0 (a) : gx a 0 = 0 := by rw [gx]; /-> ⊢ (if 0 = 0 then 0 else gx a (0 - 1) + Real.exp (d_gx a (0 - 1))) = 0 -/ simp
theorem gxm (a) : StrictMono (gx a) := strictMono_nat_of_lt_succ fun n => by
  --> ⊢ gx a n < gx a (n + 1)
  conv_rhs => rw [gx]
  --> ⊢ gx a n < if n + 1 = 0 then 0 else gx a (n + 1 - 1) + Real.exp (d_gx a (n + 1 - 1))
  simp [Real.exp_pos]
theorem fdY_eq (a l r x y) : ∫ s in x..y, s ^ l * (s ^ l * gT a l r s) = fdY a l r y - fdY a l r x := by
  refine intervalIntegral.integral_eq_sub_of_hasDerivAt (fun s _ => ?_) (Continuous.intervalIntegrable (by have := (prT a l r).cG; fun_prop) _ _)
  --> s : ℝ;  x✝ : s ∈ Set.uIcc x y  ⊢ HasDerivAt (fdY a l r) (s ^ l * (s ^ l * gT a l r s)) s
  refine (((hasDerivAt_pow (2 * l + 1) s).fun_mul (HasDerivAt.fun_sum (u := range (rn a r)) fun i _ => (((hasDerivAt_pow 2 s).const_mul (-xe a r i)).exp.const_mul (rc a r i)))).div_const 2).congr_deriv ?_
  --> ⊢ (↑(2 * l + 1) * s ^ (2 * l + 1 - 1) * ∑ i ∈ range (rn a r), rc a r i * Real.exp (-xe a r i * s ^ 2) + s ^ (2 * l + 1) * ∑ i ∈ range (rn a r), rc a r i * (Real.exp (-xe a r i * s ^ 2) * (-xe a r i * (↑2 * s ^ (2 - 1))))) / 2 = s ^ l * (s ^ l * gT a l r s)
  simp only [gT, mul_sum, ← sum_add_distrib, sum_div]; refine sum_congr rfl fun i _ => ?_
  --> i : ℕ;  x✝ : i ∈ range (rn a r)
  --> ⊢ (↑(2 * l + 1) * s ^ (2 * l + 1 - 1) * (rc a r i * Real.exp (-xe a r i * s ^ 2)) + s ^ (2 * l + 1) * (rc a r i * …)) / 2 = s ^ l * (s ^ l * (rc a r i * gq (↑l + 0.5) (-xe a r i) (xe a r i) s))
  simp [gq]; norm_num; /-> ⊢ ((2 * ↑l + 1) * s ^ (2 * l) * (rc a r i * Real.exp (-(xe a r i * s ^ 2))) + -(s ^ (2 * l + 1) * (rc a r i * (Real.exp (-(xe a r i * s ^ 2)) * (xe a r i * (2 * s)))))) / 2 = s ^ l * (s ^ l * (rc a r i * ((↑l + 1 / 2 + -(xe a r i * s ^ 2)) * Real.exp (-(xe a r i * s ^ 2))))) -/ ring
theorem secv (F : Atom.Facts) {a l} (ha : a < cnt 0 - 3) (hl : l < aL (a + 3)) :
    SecV (Vr (a + 3)) l (hdK (a + 3) l) (fun k => gT (a + 3) l (hd0 (a + 3) l + k)) (fde (a + 3) l) := by
  obtain ⟨-, -, h1, h2, h3⟩ := F.2.1 a ha l hl
  --> h1 : ∀ k < grn (a + 3), (1 + 1 / Real.exp (d_ap (a + 3) l 0)) * fdv (a + 3) l k * fdm (a + 3) l (k + 1) ≤ Real.exp (d_ap (a + 3) l 1)
  --> h2 : 2 * fdL (a + 3) l * ∑ k ∈ range (hdK (a + 3) l), (rTT (a + 3) l k k - ∑ i ∈ range (grn (a + 3)), fdg (a + 3) l k i ^ 2 * fdm (a + 3) l i) ≤ d_ap (a + 3) l 3
  --> h3 : psd (grn (a + 3)) fun i j => (if i = j then d_ap (a + 3) l 3 / fdm (a + 3) l i else 0) + ∑ k ∈ range (hdK (a + 3) l), fdL (a + 3) l * (fdg (a + 3) l k i * fdg (a + 3) l k j) - fdc (a + 3) l (max i j)
  have e : ∀ k ∈ range (hdK (a + 3) l), ∀ i ∈ range (grn (a + 3)), (∫ s in gx (a + 3) i..gx (a + 3) (i + 1), s ^ l * (s ^ l * gT (a + 3) l (hd0 (a + 3) l + k) s)) / cm l (gx (a + 3) i) (gx (a + 3) (i + 1)) = fdg (a + 3) l k i := fun k hk i hi => by
    --> k : ℕ;  hk : k ∈ range (hdK (a + 3) l);  i : ℕ;  hi : i ∈ range (grn (a + 3))
    --> ⊢ (∫ (s : ℝ) in gx (a + 3) i..gx (a + 3) (i + 1), s ^ l * (s ^ l * gT (a + 3) l (hd0 (a + 3) l + k) s)) / cm l (gx (a + 3) i) (gx (a + 3) (i + 1)) = fdg (a + 3) l k i
    rw [fdY_eq, fdg, if_pos ⟨mem_range.1 hk, mem_range.1 hi⟩]; /-> ⊢ (fdY (a + 3) l (hd0 (a + 3) l + k) (gx (a + 3) (i + 1)) - fdY (a + 3) l (hd0 (a + 3) l + k) (gx (a + 3) i)) / … = (fdY (a + 3) l (hd0 (a + 3) l + k) (gx (a + 3) (i + 1)) - fdY (a + 3) l (hd0 (a + 3) l + k) (gx (a + 3) i)) / fdm (a + 3) l i -/ rfl
  refine fd2 (gx0 _) (gxm _) (prP a) (Vr_nn _) (n := grn (a + 3)) (Λ := fdL (a + 3) l) (Real.exp_pos _) (Real.exp_pos _).le (Real.exp_pos _).le (fdv (a + 3) l) (fun k => rfl) h1 (fun k => prT _ _ _) _ (fun _ _ => rfl) (le_of_eq_of_le ?_ h2) fun x => (h3 x).trans_eq ?_
  · congr 1; refine sum_congr rfl fun k hk => ?_
    --> k : ℕ;  hk : k ∈ range (hdK (a + 3) l)  ⊢ (long)
    rw [← rTT_eq (mem_range.1 hk) (mem_range.1 hk)]; congr 1
    --> ⊢ ∑ i ∈ range (grn (a + 3)), ((∫ (s : ℝ) in gx (a + 3) i..gx (a + 3) (i + 1), s ^ l * (s ^ l * gT (a + 3) l (hd0 (a + 3) l + k) s)) / cm l (gx (a + 3) i) (gx (a + 3) (i + 1))) ^ 2 * cm l (gx (a + 3) i) (gx (a + 3) (i + 1)) = ∑ i ∈ range (grn (a + 3)), fdg (a + 3) l k i ^ 2 * fdm (a + 3) l i
    exact sum_congr rfl fun i hi => by rw [e k hk i hi]; /-> i : ℕ;  hi : i ∈ range (grn (a + 3))  ⊢ fdg (a + 3) l k i ^ 2 * cm l (gx (a + 3) i) (gx (a + 3) (i + 1)) = fdg (a + 3) l k i ^ 2 * fdm (a + 3) l i -/ rfl
  --> x : ℕ → ℝ  ⊢ (long)
  · refine sum_congr rfl fun i hi => sum_congr rfl fun j hj => ?_
    --> i : ℕ;  hi : i ∈ range (grn (a + 3));  j : ℕ;  hj : j ∈ range (grn (a + 3))  ⊢ (long)
    beta_reduce; congr 3
    · congr 1; exact sum_congr rfl fun k hk => by rw [e k hk i hi, e k hk j hj]
    --> ⊢ fdc (a + 3) l (max i j) = ∑ k ∈ range (grn (a + 3)), if max i j ≤ k then (1 + Real.exp (d_ap (a + 3) l 0)) * fdv (a + 3) l k else 0
    · rw [fdc, ← sum_Ico_eq_sum_range, mul_sum, ← sum_filter]; refine sum_congr ?_ fun _ _ => rfl
      --> ⊢ Ico (max i j) (grn (a + 3)) = {a ∈ range (grn (a + 3)) | max i j ≤ a}
      ext k; simp only [mem_Ico, mem_filter, mem_range]; /-> k : ℕ  ⊢ max i j ≤ k ∧ k < grn (a + 3) ↔ k < grn (a + 3) ∧ max i j ≤ k -/ tauto
def kz (a k : ℕ) : ℤ := (km a k : ℤ) - kl a k
theorem km_lt (a k) : km a k < 2 * kl a k + 1 := Nat.mod_lt _ (by omega)
theorem kl_lt (a k) : kl a k < 4 := Nat.mod_lt _ (by omega)
theorem kz_mem (a k) : kz a k ∈ Icc (-kl a k : ℤ) (kl a k) := by have := km_lt a k; simp only [kz, mem_Icc]; /-> this : km a k < 2 * kl a k + 1  ⊢ -↑(kl a k) ≤ ↑(km a k) - ↑(kl a k) ∧ ↑(km a k) - ↑(kl a k) ≤ ↑(kl a k) -/ omega
def fn (a : ℕ) (A : Space) (k : ℕ) := YF A (kl a k) (kz a k) (rfn a (kr a k))
def tfn (a : ℕ) (A : Space) (k : ℕ) := YF A (kl a k) (kz a k) (tf a (kl a k) (kr a k))
def Vf (w : ℕ) (A x : Space) := Vr w ‖x - A‖
theorem YF_sum {ι} (s : Finset ι) (c : ι → ℝ) {f : ι → ℝ → ℝ} (hf : ∀ i, Rapid (f i)) {q} (hq : Trial q) (A l m) :
    ∫ x, YF A l m (fun r => ∑ i ∈ s, c i * f i r) x * q x = ∑ i ∈ s, c i * ∫ x, YF A l m (f i) x * q x := by
  simp only [← integral_const_mul]
  --> ⊢ … = ∑ x ∈ s, ∫ (a : Space), c x * (YF A l m (f x) a * q a)
  rw [← integral_finsetSum _ fun i _ => by have := rapid_YF (hf i) A l m; /-> i : ι;  x✝ : i ∈ s;  this : Rapid (YF A l m (f i))  ⊢ Integrable (fun a => c i * (YF A l m (f i) a * q a)) volume -/ fun_prop]
  --> ⊢ … = ∫ (a : Space), ∑ i ∈ s, c i * (YF A l m (f i) a * q a)
  simp only [YF, sum_mul, mul_assoc]
theorem atom1 (F : Atom.Facts) {a} (ha : a < cnt 0 - 3) (A : Space) {q} (hq : Trial q) (o : ∀ k < nhd (a + 3), ∫ x, tfn (a + 3) A k x * q x = 0) (u n : ℕ) (c : ℕ → ℝ) :
    (1 + aS (a + 3)) * (∫ x, Vf (a + 3) A x * (q x * q x)) - aE (a + 3) * form₁ (fun _ => 0) q q ≤
    2 * (∑ i ∈ range n, ∑ j ∈ range n, c i * RR (a + 3) u i j * c j) - 4 * ∑ i ∈ range n, c i * ∫ x, Vf (uw (a + 3) u) A x * (fn (ub (a + 3) u) A i x * q x) := by
  obtain ⟨L4, tl⟩ := F.1 a ha
  --> L4 : 4 ≤ aL (a + 3)
  --> tl : (1 + aS (a + 3)) * ∑ t ∈ range (vn (a + 3)), vc (a + 3) t / (Real.exp 1 * vb (a + 3) t) ≤ aE (a + 3) * (↑(aL (a + 3)) * (↑(aL (a + 3)) + 1)) / 2
  have s0 : 0 ≤ 1 + aS (a + 3) := by unfold aS; /-> ⊢ 0 ≤ 1 + Real.exp (d_as (a + 3) 0) -/ positivity
  have orth : ∀ l < aL (a + 3), ∀ m ∈ Icc (-l : ℤ) l, ∀ k < hdK (a + 3) l, ∫ x, YF A l m (tf (a + 3) l (hd0 (a + 3) l + k)) x * q x = 0 := fun l hl m hm k hk => by
    --> l : ℕ;  hl : l < aL (a + 3);  m : ℤ;  hm : m ∈ Icc (-↑l) ↑l;  k : ℕ;  hk : k < hdK (a + 3) l
    --> ⊢ ∫ (x : Space), YF A l m (tf (a + 3) l (hd0 (a + 3) l + k)) x * q x = 0
    rw [mem_Icc] at hm
    --> hm : -↑l ≤ m ∧ m ≤ ↑l
    obtain ⟨h1, h2, h3, h4⟩ := (F.2.1 a ha l hl).2.1 k hk (m + l).toNat (by omega)
    --> h1 : hdI (a + 3) l k + (m + ↑l).toNat < nhd (a + 3)
    --> h2 : kr (a + 3) (hdI (a + 3) l k + (m + ↑l).toNat) = hd0 (a + 3) l + k
    --> h3 : kl (a + 3) (hdI (a + 3) l k + (m + ↑l).toNat) = l
    --> h4 : km (a + 3) (hdI (a + 3) l k + (m + ↑l).toNat) = (m + ↑l).toNat
    have := o _ h1
    --> this : ∫ (x : Space), tfn (a + 3) A (hdI (a + 3) l k + (m + ↑l).toNat) x * q x = 0
    rwa [tfn, kz, h2, h3, h4, show ((m + l).toNat : ℤ) - l = m by omega] at this
  set b := ub (a + 3) u with hb
  --> ⊢ … ≤ … - 4 * ∑ i ∈ range n, c i * ∫ (x : Space), Vf (uw (a + 3) u) A x * (fn b A i x * q x)
  let C (l : ℕ) (m : ℤ) (i : ℕ) : ℝ := if kl b i = l then if kz b i = m then 2 * c i else 0 else 0
  have P := fun l m => Pr.sum (range n) (C l m) fun i => prR (a + 3) u (kr b i)
  --> P : ∀ (l : ℕ) (m : ℤ), Pr (fun r => ∑ i ∈ range n, C l m i * rsf (a + 3) u (kr b i) r) fun r => ∑ i ∈ range n, C l m i * rsG (a + 3) u (kr b i) r
  refine (waves (prP a).rf (by unfold Vr; fun_prop) A s0 (Real.exp_pos _).le (fun l k => prT (a + 3) l (hd0 (a + 3) l + k)) (fun l hl => secv F ha hl) (fun l hl => (F.2.1 a ha l hl).1) (fun r => le_trans ?_ tl) P hq orth).trans_eq ?_
  --> r : ℝ
  --> ⊢ (1 + aS (a + 3)) * (r ^ 2 * Vr (a + 3) r) ≤ (1 + aS (a + 3)) * ∑ t ∈ range (vn (a + 3)), vc (a + 3) t / (Real.exp 1 * vb (a + 3) t)
  · refine mul_le_mul_of_nonneg_left ?_ s0
    --> ⊢ r ^ 2 * Vr (a + 3) r ≤ ∑ t ∈ range (vn (a + 3)), vc (a + 3) t / (Real.exp 1 * vb (a + 3) t)
    rw [Vr, mul_sum]; refine sum_le_sum fun t _ => ?_
    --> t : ℕ;  x✝ : t ∈ range (vn (a + 3))
    --> ⊢ r ^ 2 * (vc (a + 3) t * Real.exp (-vb (a + 3) t * r ^ 2)) ≤ vc (a + 3) t / (Real.exp 1 * vb (a + 3) t)
    have b0 := vb_pos a t; have c0 := vc_pos (a + 3) t
    --> b0 : 0 < vb (a + 3) t;  c0 : 0 < vc (a + 3) t
    have h := mul_le_mul_of_nonneg_right (Real.add_one_le_exp (vb (a + 3) t * r ^ 2 - 1)) (Real.exp_pos (-vb (a + 3) t * r ^ 2 + 1)).le
    --> h : (vb (a + 3) t * r ^ 2 - 1 + 1) * Real.exp (-vb (a + 3) t * r ^ 2 + 1) ≤ Real.exp (vb (a + 3) t * r ^ 2 - 1) * Real.exp (-vb (a + 3) t * r ^ 2 + 1)
    rw [← Real.exp_add, show vb (a + 3) t * r ^ 2 - 1 + (-vb (a + 3) t * r ^ 2 + 1) = 0 by ring, Real.exp_zero, Real.exp_add] at h
    --> h : (vb (a + 3) t * r ^ 2 - 1 + 1) * (Real.exp (-vb (a + 3) t * r ^ 2) * Real.exp 1) ≤ 1
    rw [le_div_iff₀ (by positivity)]; /-> ⊢ r ^ 2 * (vc (a + 3) t * Real.exp (-vb (a + 3) t * r ^ 2)) * (Real.exp 1 * vb (a + 3) t) ≤ vc (a + 3) t -/ nlinarith
  --> ⊢ ∑ l ∈ range (aL (a + 3)), ∑ m ∈ Icc (-↑l) ↑l, ((ip (fun r => r ^ l * ∑ i ∈ range n, C l m i * rsG (a + 3) u (kr b i) r) fun r => r ^ l * ∑ i ∈ range n, C l m i * rsG (a + 3) u (kr b i) r) / (Real.exp (d_as (a + 3) 1) / 2 - (1 + aS (a + 3)) * fde (a + 3) l) - 2 * ∫ (x : Space), YF A l m (fun r => ∑ i ∈ range n, C l m i * rsf (a + 3) u (kr b i) r) x * q x) = …
  have R : ∀ X : ℕ → ℤ → ℕ → ℝ, ∑ l ∈ range (aL (a + 3)), ∑ m ∈ Icc (-l : ℤ) l, ∑ i ∈ range n, C l m i * X l m i = ∑ i ∈ range n, 2 * c i * X (kl b i) (kz b i) i := fun X => by
    --> X : ℕ → ℤ → ℕ → ℝ
    --> ⊢ ∑ l ∈ range (aL (a + 3)), ∑ m ∈ Icc (-↑l) ↑l, ∑ i ∈ range n, C l m i * X l m i = ∑ i ∈ range n, 2 * c i * X (kl b i) (kz b i) i
    simp_rw [sum_comm (t := range n)]; refine sum_congr rfl fun i _ => ?_
    --> i : ℕ;  x✝ : i ∈ range n
    --> ⊢ ∑ x ∈ range (aL (a + 3)), ∑ x_1 ∈ Icc (-↑x) ↑x, C x x_1 i * X x x_1 i = 2 * c i * X (kl b i) (kz b i) i
    rw [sum_eq_single_of_mem (kl b i) (mem_range.2 (by have := kl_lt b i; omega)) fun l _ h => by simp [C, h.symm], sum_eq_single_of_mem _ (kz_mem b i) fun l _ h => by simp [C, h.symm]]
    --> ⊢ C (kl b i) (kz b i) i * X (kl b i) (kz b i) i = 2 * c i * X (kl b i) (kz b i) i
    simp [C]
  refine Eq.trans ?_ ((R fun l m i => il l (rsG (a + 3) u (kr b i)) (fun r => ∑ j ∈ range n, C l m j * rsG (a + 3) u (kr b j) r) / fdd (a + 3) l - 2 * ∫ x, YF A l m (rsf (a + 3) u (kr b i)) x * q x).trans ?_)
  --> ⊢ … = ∑ l ∈ range (aL (a + 3)), ∑ m ∈ Icc (-↑l) ↑l, ∑ i ∈ range n, C l m i * ((il l (rsG (a + 3) u (kr b i)) fun r => ∑ j ∈ range n, C l m j * rsG (a + 3) u (kr b j) r) / fdd (a + 3) l - 2 * ∫ (x : Space), YF A l m (rsf (a + 3) u (kr b i)) x * q x)
  · refine sum_congr rfl fun l _ => sum_congr rfl fun m _ => ?_
    --> l : ℕ;  x✝¹ : l ∈ range (aL (a + 3));  m : ℤ;  x✝ : m ∈ Icc (-↑l) ↑l  ⊢ (long)
    rw [YF_sum _ _ (fun i => (prR ..).rf) hq]
    --> ⊢ … - 2 * ∑ i ∈ range n, C l m i * … = ∑ i ∈ range n, C l m i * ((il l (rsG (a + 3) u (kr b i)) fun r => ∑ j ∈ range n, C l m j * rsG (a + 3) u (kr b j) r) / fdd (a + 3) l - 2 * ∫ (x : Space), YF A l m (rsf (a + 3) u (kr b i)) x * q x)
    erw [show ip _ _ = _ from il_sum (range n) (C l m) (fun i => (prR (a + 3) u (kr b i)).rG) (P l m).rG l]
    --> ⊢ (∑ i ∈ range n, C l m i * il l (rsG (a + 3) u (kr b i)) fun r => …) / … - … = …
    rw [sum_div, mul_sum, ← sum_sub_distrib]; /-> ⊢ ∑ x ∈ range n, ((C l m x * il l (rsG (a + 3) u (kr b x)) …) / … - 2 * (C l m x * ∫ (x_1 : Space), YF A l m (rsf (a + 3) u (kr b x)) x_1 * q x_1)) = … -/ exact sum_congr rfl fun i _ => by simp only [fdd, aE]; /-> i : ℕ;  x✝ : i ∈ range n  ⊢ (C l m i * il l (rsG (a + 3) u (kr b i)) …) / … - 2 * (C l m i * …) = C l m i * ((il l (rsG (a + 3) u (kr b i)) fun r => ∑ i ∈ range n, C l m i * rsG (a + 3) u (kr b i) r) / (Real.exp (d_as (a + 3) 1) / 2 - (1 + aS (a + 3)) * fde (a + 3) l) - 2 * ∫ (x : Space), YF A l m (rsf (a + 3) u (kr b i)) x * q x) -/ ring
  --> ⊢ ∑ i ∈ range n, 2 * c i * ((il (kl b i) (rsG (a + 3) u (kr b i)) fun r => ∑ j ∈ range n, C (kl b i) (kz b i) j * rsG (a + 3) u (kr b j) r) / fdd (a + 3) (kl b i) - 2 * ∫ (x : Space), YF A (kl b i) (kz b i) (rsf (a + 3) u (kr b i)) x * q x) = …
  rw [mul_sum, mul_sum, ← sum_sub_distrib]; refine sum_congr rfl fun i _ => ?_
  --> i : ℕ;  x✝ : i ∈ range n  ⊢ … = 2 * … - 4 * (c i * …)
  have e1 : ∫ x, YF A (kl b i) (kz b i) (rsf (a + 3) u (kr b i)) x * q x = ∫ x, Vf (uw (a + 3) u) A x * (fn b A i x * q x) := by
    have h := YF_sum (range (hdK (a + 3) (kl b i))) (fun k => 2 * rVT (a + 3) u (kr b i) k) (fun k => (prT (a + 3) (kl b i) (hd0 (a + 3) (kl b i) + k)).rf) hq A (kl b i) (kz b i)
    --> h : ∫ (x : Space), YF A (kl b i) (kz b i) (fun r => ∑ i_1 ∈ range (hdK (a + 3) (kl b i)), 2 * rVT (a + 3) u (kr b i) i_1 * tf (a + 3) (kl b i) (hd0 (a + 3) (kl b i) + i_1) r) x * q x = ∑ i_1 ∈ range (hdK (a + 3) (kl b i)), 2 * rVT (a + 3) u (kr b i) i_1 * ∫ (x : Space), YF A (kl b i) (kz b i) (tf (a + 3) (kl b i) (hd0 (a + 3) (kl b i) + i_1)) x * q x
    rw [sum_eq_zero fun k hk => by rw [orth _ (by have := kl_lt b i; omega) _ (kz_mem b i) k (mem_range.1 hk), mul_zero]] at h
    --> h : ∫ (x : Space), YF A (kl b i) (kz b i) (fun r => ∑ i_1 ∈ range (hdK (a + 3) (kl b i)), 2 * rVT (a + 3) u (kr b i) i_1 * tf (a + 3) (kl b i) (hd0 (a + 3) (kl b i) + i_1) r) x * q x = 0
    rw [← add_zero (∫ x, YF _ _ _ _ _ * _), ← h, ← integral_add]
    --> ⊢ ∫ (a_1 : Space), YF A (kl b i) (kz b i) (rsf (a + 3) u (kr b i)) a_1 * q a_1 + YF A (kl b i) (kz b i) (fun r => ∑ i_1 ∈ range (hdK (a + 3) (kl b i)), 2 * rVT (a + 3) u (kr b i) i_1 * tf (a + 3) (kl b i) (hd0 (a + 3) (kl b i) + i_1) r) a_1 * q a_1 = …
    · congr 1; ext x; simp only [YF, rsf, fn, Vf, kl, hb]; ring
    --> ⊢ Integrable (fun x => YF A (kl b i) (kz b i) (rsf (a + 3) u (kr b i)) x * q x) volume
    · have := rapid_YF (prR (a + 3) u (kr b i)).rf A (kl b i) (kz b i); /-> this : Rapid (YF A (kl b i) (kz b i) (rsf (a + 3) u (kr b i))) -/ fun_prop
    --> ⊢ Integrable (fun x => YF A (kl b i) (kz b i) (fun r => ∑ i_1 ∈ range (hdK (a + 3) (kl b i)), 2 * rVT (a + 3) u (kr b i) i_1 * tf (a + 3) (kl b i) (hd0 (a + 3) (kl b i) + i_1) r) x * q x) volume
    · have : ∀ f, Rapid f → Integrable fun x => f x * q x := fun f hf => by fun_prop
      exact this _ (rapid_YF (Pr.sum _ _ fun _ => prT _ _ _).rf _ _ _)
  have e2 : il (kl b i) (rsG (a + 3) u (kr b i)) (fun r => ∑ j ∈ range n, C (kl b i) (kz b i) j * rsG (a + 3) u (kr b j) r) / fdd (a + 3) (kl b i) = ∑ j ∈ range n, RR (a + 3) u i j * c j := by
    rw [il_sum' _ _ (fun i => (prR ..).rG) (prR ..).rG, sum_div]; refine sum_congr rfl fun j _ => ?_
    --> j : ℕ;  x✝ : j ∈ range n
    --> ⊢ C (kl b i) (kz b i) j * il (kl b i) (rsG (a + 3) u (kr b i)) (rsG (a + 3) u (kr b j)) / fdd (a + 3) (kl b i) = RR (a + 3) u i j * c j
    simp only [RR, C, ← hb, ← ite_and]
    --> ⊢ (if kl b j = kl b i ∧ kz b j = kz b i then 2 * c j else 0) * … / fdd (a + 3) (kl b i) = (if kl b i = kl b j ∧ km b i = km b j then 2 * rRes (a + 3) u (kr b i) (kr b j) / fdd (a + 3) (kl b i) else 0) * c j
    by_cases h : kl b i = kl b j ∧ km b i = km b j
    --> h : kl b i = kl b j ∧ km b i = km b j
    · rw [if_pos h, if_pos (by unfold kz; omega), ← rRes_eq h.1]; simp only [kl, hb]; /-> ⊢ 2 * c j * il (rl (ub (a + 3) u) (kr (ub (a + 3) u) i)) (rsG (a + 3) u (kr (ub (a + 3) u) i)) (rsG (a + 3) u (kr (ub (a + 3) u) j)) / fdd (a + 3) (rl (ub (a + 3) u) (kr (ub (a + 3) u) i)) = 2 * il (rl (ub (a + 3) u) (kr (ub (a + 3) u) i)) (rsG (a + 3) u (kr (ub (a + 3) u) i)) (rsG (a + 3) u (kr (ub (a + 3) u) j)) / fdd (a + 3) (rl (ub (a + 3) u) (kr (ub (a + 3) u) i)) * c j -/ ring
    --> h : ¬(kl b i = kl b j ∧ km b i = km b j)
    · rw [if_neg h, if_neg (by unfold kz; omega)]; /-> ⊢ 0 * il (kl b i) (rsG (a + 3) u (kr b i)) (rsG (a + 3) u (kr b j)) / fdd (a + 3) (kl b i) = 0 * c j -/ simp
  rw [e1, e2]; simp only [mul_assoc, ← mul_sum]; /-> ⊢ 2 * (c i * (∑ j ∈ range n, RR (a + 3) u i j * c j - 2 * …)) = 2 * (c i * ∑ i_1 ∈ range n, RR (a + 3) u i i_1 * c i_1) - 4 * (c i * ∫ (x : Space), Vf (uw (a + 3) u) A x * (fn b A i x * q x)) -/ ring
theorem lap_Y (A : Space) {l : ℕ} {m} (hm : m ∈ Icc (-l : ℤ) l) (a : ℝ) (x) : lap (fun x => Real.exp (-a * ‖x - A‖ ^ 2) * solidHarmonic l m (x - A)) x = -2 * YF A l m (gq ((2 * l + 3) * a) (-2 * a ^ 2) a) x := by
  have T : ∀ f : Space → ℝ, ∀ k, pd (unit k) (fun x => f (x - A)) = fun x => pd (unit k) f (x - A) := fun f k => by ext x; /-> f : Space → ℝ;  k : Fin 3  ⊢ pd (unit k) (fun x => f (x - A)) x = pd (unit k) f (x - A) -/ exact pd_translate ..
  simp only [lap, T (fun x => Real.exp (-a * ‖x‖ ^ 2) * solidHarmonic l m x), T (pd _ _), YF]
  --> ⊢ ∑ x_1, pd (unit x_1) (pd (unit x_1) fun x => Real.exp (-a * ‖x‖ ^ 2) * solidHarmonic l m x) (x - A) = -2 * (gq ((2 * ↑l + 3) * a) (-2 * a ^ 2) a ‖x - A‖ * solidHarmonic l m (x - A))
  generalize x - A = y
  --> y : Space
  --> ⊢ ∑ x, pd (unit x) (pd (unit x) …) y = -2 * (gq ((2 * ↑l + 3) * a) (-2 * a ^ 2) a ‖y‖ * solidHarmonic l m y)
  have h1 := pd_solidHarmonic hm y; have h2 := lap_solidHarmonic l m y
  --> h1 : ∑ k, y.ofLp k * pd (unit k) (solidHarmonic l m) y = ↑l * solidHarmonic l m y
  --> h2 : lap (solidHarmonic l m) y = 0
  have tY : Differentiable ℝ (solidHarmonic l m) := (contDiff_solidHarmonic l m).differentiable (by simp)
  have tY' : ∀ k, Differentiable ℝ (pd (unit k) (solidHarmonic l m)) := fun k => ContDiff.differentiable (sm_pd (contDiff_solidHarmonic l m) _) (by simp)
  generalize solidHarmonic l m = Y at *
  --> Y : Space → ℝ;  h1 : ∑ k, y.ofLp k * pd (unit k) Y y = ↑l * Y y;  h2 : lap Y y = 0
  --> tY : Differentiable ℝ Y;  tY' : ∀ (k : Fin 3), Differentiable ℝ (pd (unit k) Y)
  --> ⊢ ∑ x, pd (unit x) (pd (unit x) fun x => Real.exp (-a * ‖x‖ ^ 2) * Y x) y = -2 * (… * Y y)
  have g : ∀ k (x : Space), pd (unit k) (fun x : Space => Real.exp (-a * ‖x‖ ^ 2)) x = -2 * a * (x k * Real.exp (-a * ‖x‖ ^ 2)) := fun k x => by
    --> k : Fin 3
    --> ⊢ pd (unit k) (fun x => Real.exp (-a * ‖x‖ ^ 2)) x = -2 * a * (x.ofLp k * Real.exp (-a * ‖x‖ ^ 2))
    have := pd_norm_sq k 0 x; simp only [sub_zero, PiLp.zero_apply] at this
    --> this : pd (unit k) (fun y => ‖y‖ ^ 2) x = 2 * x.ofLp k
    simp (disch := fun_prop) only [pd_exp, pd_const_mul, this]; /-> ⊢ Real.exp (-a * ‖x‖ ^ 2) * (-a * (2 * x.ofLp k)) = -2 * a * (x.ofLp k * Real.exp (-a * ‖x‖ ^ 2)) -/ ring
  have dg : Differentiable ℝ fun x : Space => Real.exp (-a * ‖x‖ ^ 2) := ((differentiable_id.norm_sq ℝ).const_mul _).exp
  rw [gq]; rw [show ((2 * l + 3) * a + -2 * a ^ 2 * ‖y‖ ^ 2) = (2 * l + 3) * a + -2 * a ^ 2 * (y 0 ^ 2 + y 1 ^ 2 + y 2 ^ 2) by simp [EuclideanSpace.norm_sq_eq, Fin.sum_univ_three]]
  --> ⊢ … = -2 * (((2 * ↑l + 3) * a + -2 * a ^ 2 * (y.ofLp 0 ^ 2 + y.ofLp 1 ^ 2 + y.ofLp 2 ^ 2)) * Real.exp (-a * ‖y‖ ^ 2) * Y y)
  obtain ⟨G, hG⟩ : ∃ G : Space → ℝ, ∀ x, Real.exp (-a * ‖x‖ ^ 2) = G x := ⟨_, fun _ => rfl⟩
  simp only [hG] at g dg ⊢
  --> g : ∀ (k : Fin 3) (x : Space), pd (unit k) (fun x => G x) x = -2 * a * (x.ofLp k * G x)
  --> dg : Differentiable ℝ fun x => G x
  --> ⊢ ∑ x, pd (unit x) (pd (unit x) fun x => G x * Y x) y = -2 * (… * G y * Y y)
  have dG : Differentiable ℝ G := dg
  have g' : ∀ k x, pd (unit k) G x = -2 * a * (x k * G x) := g
  have e : ∀ k, pd (unit k) (fun x => G x * Y x) = fun x => -2 * a * (x k * G x * Y x) + G x * pd (unit k) Y x := fun k => by
    --> k : Fin 3
    --> ⊢ (pd (unit k) fun x => G x * Y x) = fun x => -2 * a * (x.ofLp k * G x * Y x) + G x * pd (unit k) Y x
    ext x; simp (disch := fun_prop) only [pd_mul, g']; /-> ⊢ -2 * a * (x.ofLp k * G x) * Y x + G x * pd (unit k) Y x = … -/ ring
  simp only [e]
  --> ⊢ ∑ x, pd (unit x) (fun x_1 => -2 * a * (x_1.ofLp x * G x_1 * Y x_1) + G x_1 * pd (unit x) Y x_1) y = …
  simp (disch := fun_prop) only [pd_add, pd_const_mul]
  --> ⊢ ∑ x, (-2 * a * pd (unit x) (fun y => y.ofLp x * G y * Y y) y + pd (unit x) (fun y => G y * pd (unit x) Y y) y) = …
  simp (disch := fun_prop) only [pd_mul, g', pd_coord]
  --> ⊢ ∑ x, (-2 * a * (((if True then 1 else 0) * G y + y.ofLp x * (-2 * a * (y.ofLp x * G y))) * Y y + y.ofLp x * G y * pd (unit x) Y y) + (-2 * a * (y.ofLp x * G y) * pd (unit x) Y y + G y * pd (unit x) (pd (unit x) Y) y)) = …
  simp only [lap, Fin.sum_univ_three] at h1 h2 ⊢
  --> h1 : y.ofLp 0 * pd (unit 0) Y y + y.ofLp 1 * pd (unit 1) Y y + y.ofLp 2 * pd (unit 2) Y y = ↑l * Y y
  --> h2 : pd (unit 0) (pd (unit 0) Y) y + pd (unit 1) (pd (unit 1) Y) y + pd (unit 2) (pd (unit 2) Y) y = 0
  --> ⊢ (long)
  (try simp only [if_true]); linear_combination G y * h2 - 4 * a * G y * h1
theorem fn_eq (a A k) : fn a A k = fun x => ∑ i ∈ range (rn a (kr a k)), rc a (kr a k) i * (Real.exp (-xe a (kr a k) i * ‖x - A‖ ^ 2) * solidHarmonic (kl a k) (kz a k) (x - A)) := by
  ext x; /-> x : Space  ⊢ fn a A k x = … -/ simp only [fn, YF, rfn, sum_mul, mul_assoc]
@[fun_prop] theorem trial_fn (a A k) : Trial (fn a A k) := by
  rw [fn_eq]; /-> ⊢ Trial fun x => ∑ i ∈ range (rn a (kr a k)), rc a (kr a k) i * (Real.exp (-xe a (kr a k) i * ‖x - A‖ ^ 2) * solidHarmonic (kl a k) (kz a k) (x - A)) -/ fun_prop (disch := exact xe_pos _ _ _)
theorem kin_lap {f g q : Space → ℝ} (hf : Trial f) (h2 : Sm f) (hg : Rapid g) (e : ∀ x, lap f x = -2 * g x) (hq : Trial q) : form₁ (fun _ => 0) f q = ∫ x, g x * q x := by
  have key : ∀ q, Test q → ∑ k, (∫ x, pd (unit k) f x * pd (unit k) q x) / 2 = ∫ x, g x * q x := fun q hq => by
    --> hq✝ : Trial q✝;  hq : Test q
    --> ⊢ ∑ k, (∫ (x : Space), pd (unit k) f x * pd (unit k) q x) / 2 = ∫ (x : Space), g x * q x
    simp only [show ∀ x, g x = -lap f x / 2 from fun x => by rw [e]; ring, lap, ← sum_neg_distrib, sum_div, sum_mul]
    --> ⊢ … = ∫ (x : Space), ∑ i, -pd (unit i) (pd (unit i) f) x / 2 * q x
    rw [integral_finsetSum (f := fun k x => -pd (unit k) (pd (unit k) f) x / 2 * q x) _ fun k _ => hq.integrable_mul ((ContDiff.continuous (sm_pd (sm_pd h2 _) _)).neg.div_const 2)]
    --> ⊢ … = ∑ i, ∫ (a : Space), -pd (unit i) (pd (unit i) f) a / 2 * q a
    refine sum_congr rfl fun k _ => ?_
    --> k : Fin 3;  x✝ : k ∈ univ  ⊢ … = ∫ (a : Space), -pd (unit k) (pd (unit k) f) a / 2 * q a
    rw [hq.by_parts (ContDiff.of_le (sm_pd h2 _) (by simp)), ← integral_neg, ← integral_div]; congr 1; ext x; /-> x : Space  ⊢ -(pd (unit k) (pd (unit k) f) x * q x) / 2 = -pd (unit k) (pd (unit k) f) x / 2 * q x -/ ring
  obtain ⟨F, hF⟩ := hq.exists_approximates
  --> F : ℕ → Space → ℝ;  hF : Approximates F q
  rw [form₁_eq (by fun_prop) hf hq]; simp only [zero_mul, integral_zero, add_zero]
  --> ⊢ ∑ k, (∫ (x : Space), pd (unit k) f x * pd (unit k) q x) / 2 = ∫ (x : Space), g x * q x
  exact tendsto_nhds_unique ((tendsto_finsetSum _ fun k _ => ((hF.slope (unit k)).integral_mul (show Weight (pd (unit k) f) by fun_prop)).div_const 2).congr fun n => key _ (hF.test n)) (hF.value.integral_mul hg.weight)
theorem kin_fn (a A k) {q} (hq : Trial q) : form₁ (fun _ => 0) (fn a A k) q = ∫ x, tfn a A k x * q x := by
  rw [fn_eq, tfn]; unfold tf
  --> ⊢ form₁ (fun x => 0) (fun x => ∑ i ∈ range (rn a (kr a k)), rc a (kr a k) i * (Real.exp (-xe a (kr a k) i * ‖x - A‖ ^ 2) * solidHarmonic (kl a k) (kz a k) (x - A))) q = ∫ (x : Space), YF A (kl a k) (kz a k) (fun x => ∑ i ∈ range (rn a (kr a k)), rc a (kr a k) i * gq ((2 * ↑(kl a k) + 3) * xe a (kr a k) i) (-2 * xe a (kr a k) i ^ 2) (xe a (kr a k) i) x) x * q x
  rw [YF_sum _ _ (fun i => r_gq (xe_pos ..)) hq, form₁_sum]
  --> ⊢ ∑ i ∈ range (rn a (kr a k)), rc a (kr a k) i * form₁ (fun x => 0) (fun x => … * …) q = ∑ i ∈ range (rn a (kr a k)), rc a (kr a k) i * ∫ (x : Space), YF A (kl a k) (kz a k) (gq … (-2 * xe a (kr a k) i ^ 2) (xe a (kr a k) i)) x * q x
  · refine sum_congr rfl fun i _ => congrArg _ ?_
    --> i : ℕ;  x✝ : i ∈ range (rn a (kr a k))
    --> ⊢ form₁ (fun x => 0) (fun x => Real.exp (-xe a (kr a k) i * ‖x - A‖ ^ 2) * solidHarmonic (kl a k) (kz a k) (x - A)) q = ∫ (x : Space), YF A (kl a k) (kz a k) (gq ((2 * ↑(kl a k) + 3) * xe a (kr a k) i) (-2 * xe a (kr a k) i ^ 2) (xe a (kr a k) i)) x * q x
    exact kin_lap (by have := xe_pos a (kr a k) i; fun_prop (disch := positivity)) ((contDiff_const.mul ((contDiff_id.sub contDiff_const).norm_sq ℝ)).exp.mul ((contDiff_solidHarmonic _ _).comp (contDiff_id.sub contDiff_const))) (rapid_YF (r_gq (xe_pos ..)) _ _ _) (lap_Y A (kz_mem a k) _) hq
  --> ⊢ Weight fun x => 0
  all_goals intros; fun_prop (disch := exact xe_pos _ _ _)
end LB
end
end

-- Module Ints
def Ints.Facts : Prop :=
  (∀ «e» : ℕ, «e» < (20 : ℕ) → (∀ «f» : ℕ, «f» < (20 : ℕ) → (((6 : ℕ) < ((((Numerics.«px» «e») + (Numerics.«py» «e»)) + (Numerics.«pz» «e»)) + (((Numerics.«px» «f») + (Numerics.«py» «f»)) + (Numerics.«pz» «f»)))) ∨ (((((Numerics.«py» «e») + (Numerics.«py» «f»)) % (2 : ℕ)) = (1 : ℕ)) ∨ (((Numerics.«mx» (Numerics.«mix» «e» «f»)) = ((Numerics.«px» «e») + (Numerics.«px» «f»))) ∧ ((((2 : ℕ) * (Numerics.«my» (Numerics.«mix» «e» «f»))) = ((Numerics.«py» «e») + (Numerics.«py» «f»))) ∧ ((Numerics.«mz» (Numerics.«mix» «e» «f»)) = ((Numerics.«pz» «e») + (Numerics.«pz» «f»))))))))) ∧
  True
section
noncomputable section
namespace LB
open QM MeasureTheory Finset Numerics
set_option maxHeartbeats 200000
def pt (x z : ℝ) : Space := !₂[x, 0, z]
@[simp] theorem pt0 (x z) : pt x z 0 = x := rfl
@[simp] theorem pt1 (x z) : pt x z 1 = 0 := rfl
@[simp] theorem pt2 (x z) : pt x z 2 = z := rfl
theorem nsq (x : Space) : ‖x‖ ^ 2 = x 0 ^ 2 + x 1 ^ 2 + x 2 ^ 2 := by simp [EuclideanSpace.norm_sq_eq, Fin.sum_univ_three]
def mon (a b c : ℕ) (A x : Space) : ℝ := (x 0 - A 0) ^ a * (x 1 - A 1) ^ b * (x 2 - A 2) ^ c
def mn (e : ℕ) := mon (px e) (py e) (pz e)
theorem mon_gto (a b c A) (p x) : gto p A ![a, b, c] x = mon a b c A x * Real.exp (-p * ‖x - A‖ ^ 2) := by simp [gto, mon, Fin.prod_univ_three]
@[fun_prop] theorem temp_mon (a b c A) : Tempered (mon a b c A) := by
  convert tempered_gto (a := 0) (A := A) (l := ![a, b, c]) le_rfl; ext x; /-> x : Space  ⊢ mon a b c A x = gto 0 A ![a, b, c] x -/ simp [mon_gto]
theorem fac_eq (n) : fac n = n.factorial := by rw [← prod_range_add_one_eq_factorial, Nat.cast_prod]; simp [fac]
theorem ym_lt : ∀ l < 4, ∀ m < 2 * l + 1, ∀ t < yn l m, ym l m t < NM l := by decide
theorem NM_dg : ∀ l < 4, ∀ e < NM l, e < 20 ∧ px e + py e + pz e ≤ l := by decide
set_option maxHeartbeats 1000000 in
theorem Y_eq {l m : ℕ} (hl : l < 4) (hm : m < 2 * l + 1) (A x : Space) : solidHarmonic l (m - l) (x - A) = ∑ t ∈ range (yn l m), yc l m t * mn (ym l m t) A x := by
  simp only [yc, mul_assoc (yN _ _), ← mul_sum]; rw [solidHarmonic]; congr 1
  --> ⊢ √((2 * ↑l + 1) * ↑(l - (↑m - ↑l).natAbs).factorial / ((if ↑m - ↑l = 0 then 4 else 2) * Real.pi * ↑(l + (↑m - ↑l).natAbs).factorial)) = yN l (l - m + (m - l))
  · rw [yN, fac_eq, fac_eq, show l - m + (m - l) = ((m : ℤ) - l).natAbs by omega]; simp only [Int.natAbs_eq_zero]; /-> ⊢ … = √((2 * ↑l + 1) * ↑(l - (↑m - ↑l).natAbs).factorial / (↑(if ↑m - ↑l = 0 then 4 else 2) * Real.pi * ↑(l + (↑m - ↑l).natAbs).factorial)) -/ try (split_ifs <;> simp)
  --> ⊢ legendreFactor (↑m - ↑l).natAbs ((x - A).ofLp 2) (‖x - A‖ ^ 2) (l - (↑m - ↑l).natAbs) * ((if 0 ≤ ↑m - ↑l then 1 else -Complex.I) * (↑((x - A).ofLp 0) + ↑((x - A).ofLp 1) * Complex.I) ^ (↑m - ↑l).natAbs).re = ∑ i ∈ range (yn l m), yq (3 * (l * l + m) + i) * mn (ym l m i) A x
  simp only [mn, mon, nsq, PiLp.sub_apply]; generalize x 0 - A 0 = a; generalize x 1 - A 1 = b; generalize x 2 - A 2 = c
  --> a b c : ℝ
  --> ⊢ legendreFactor (↑m - ↑l).natAbs c (a ^ 2 + b ^ 2 + c ^ 2) (l - (↑m - ↑l).natAbs) * (… * (↑a + ↑b * Complex.I) ^ (↑m - ↑l).natAbs).re = ∑ i ∈ range (yn l m), yq (3 * (l * l + m) + i) * (a ^ px (ym l m i) * b ^ py (ym l m i) * c ^ pz (ym l m i))
  interval_cases l <;> interval_cases m <;> norm_num [yn, sum_range_succ, ym, yq, px, py, pz, legendreFactor, prod_range_succ, pow_succ] <;> ring
set_option maxHeartbeats 2000000 in
theorem shift20 {e} (he : e < 20) (X Z X' Z' : ℝ) (x) : mn e (pt X' Z') x = ∑ f ∈ range 20, shm e f (X - X') (Z - Z') * mn f (pt X Z) x := by
  simp only [sum_range_succ, sum_range_zero, mn, mon, shm, px, py, pz, pt0, pt1, pt2, Nat.reducePow, Nat.reduceDiv, Nat.reduceMod]
  interval_cases e <;> simp [bnm] <;> ring
theorem shiftN {l e} (hl : l < 4) (he : e < NM l) (X Z X' Z' : ℝ) (x) : mn e (pt X' Z') x = ∑ f ∈ range (NM l), shm e f (X - X') (Z - Z') * mn f (pt X Z) x := by
  have h := NM_dg l hl e he
  --> h : e < 20 ∧ px e + py e + pz e ≤ l
  rw [shift20 h.1 X Z]; symm; refine sum_subset (fun f hf => mem_range.2 (NM_dg l hl f (mem_range.1 hf)).1) fun f h1 h2 => ?_
  --> f : ℕ;  h1 : f ∈ range 20;  h2 : f ∉ range (NM l)  ⊢ shm e f (X - X') (Z - Z') * mn f (pt X Z) x = 0
  have := (by decide : ∀ l < 4, ∀ f < 20, ¬f < NM l → l < px f + py f + pz f) l hl f (mem_range.1 h1) (by simpa using h2)
  --> this : l < px f + py f + pz f
  rw [shm, if_neg (by omega), zero_mul]
theorem Y_sh {l m : ℕ} (hl : l < 4) (hm : m < 2 * l + 1) (X Z X' Z' x) : solidHarmonic l (m - l) (x - pt X' Z') = ∑ f ∈ range (NM l), ySh l m f (X - X') (Z - Z') * mn f (pt X Z) x := by
  simp only [Y_eq hl hm, ySh, sum_mul]; rw [sum_comm]; refine sum_congr rfl fun t ht => ?_
  --> t : ℕ;  ht : t ∈ range (yn l m)
  --> ⊢ yc l m t * mn (ym l m t) (pt X' Z') x = ∑ x_1 ∈ range (NM l), yc l m t * shm (ym l m t) x_1 (X - X') (Z - Z') * mn x_1 (pt X Z) x
  rw [shiftN hl (ym_lt l hl m hm t (mem_range.1 ht)) X Z X' Z']; /-> ⊢ yc l m t * ∑ f ∈ range (NM l), shm (ym l m t) f (X - X') (Z - Z') * mn f (pt X Z) x = … -/ simp only [mul_sum, mul_assoc]
theorem mo_eq {p : ℝ} (hp : 0 < p) (A P : ℝ) {n} (hn : n ≤ 8) : ∫ x, (x - A) ^ n * Real.exp (-p * (x - P) ^ 2) = √(Real.pi / p) * mo n (P - A) (0.5 / p) := by
  have I : ∀ n : ℕ, Integrable fun x : ℝ => (x - A) ^ n * Real.exp (-p * (x - P) ^ 2) := fun n => by
    --> hn : n✝ ≤ 8  ⊢ Integrable (fun x => (x - A) ^ n * Real.exp (-p * (x - P) ^ 2)) volume
    simpa [Gaussian.line] using Gaussian.integrable_line_mul (a := 0) (A := A) (i := n) (b := p) (B := P) (j := 0) (by simpa)
  obtain ⟨f, hf⟩ : ∃ f : ℕ → ℝ, ∀ n, ∫ x, (x - A) ^ n * Real.exp (-p * (x - P) ^ 2) = f n := ⟨_, fun _ => rfl⟩
  have f0 : f 0 = √(Real.pi / p) := by rw [← hf, ← integral_gaussian, ← integral_sub_right_eq_self (fun x => Real.exp (-p * x ^ 2)) P]; /-> ⊢ ∫ (x : ℝ), (x - A) ^ 0 * Real.exp (-p * (x - P) ^ 2) = ∫ (x : ℝ), Real.exp (-p * (x - P) ^ 2) ∂volume -/ simp
  have r : ∀ n, f (n + 1) = (P - A) * f n + n * (0.5 / p) * f (n - 1) := fun n => by
    --> hn : n✝ ≤ 8  ⊢ f (n + 1) = (P - A) * f n + ↑n * (0.5 / p) * f (n - 1)
    have := integral_eq_zero_of_hasDerivAt_of_integrable (f := fun x => 0.5 / p * ((x - A) ^ n * Real.exp (-p * (x - P) ^ 2))) (fun x => ?_) ((((I n).const_mul (P - A)).add ((I (n - 1)).const_mul (n * (0.5 / p)))).sub (I (n + 1))) ((I n).const_mul _)
    --> this : ∫ (x : ℝ), (((fun x => (P - A) * ((x - A) ^ n * Real.exp (-p * (x - P) ^ 2))) + fun x => ↑n * (0.5 / p) * ((x - A) ^ (n - 1) * Real.exp (-p * (x - P) ^ 2))) - fun x => (x - A) ^ (n + 1) * Real.exp (-p * (x - P) ^ 2)) x = 0
    · rw [integral_sub' (((I n).const_mul _).add ((I _).const_mul _)) (I _), integral_add' ((I n).const_mul _) ((I _).const_mul _), integral_const_mul, integral_const_mul, hf, hf, hf] at this; /-> this : (P - A) * f n + ↑n * (0.5 / p) * f (n - 1) - f (n + 1) = 0 -/ linarith
    --> x : ℝ
    --> ⊢ HasDerivAt (fun x => 0.5 / p * ((x - A) ^ n * Real.exp (-p * (x - P) ^ 2))) ((((fun x => (P - A) * ((x - A) ^ n * Real.exp (-p * (x - P) ^ 2))) + fun x => ↑n * (0.5 / p) * ((x - A) ^ (n - 1) * Real.exp (-p * (x - P) ^ 2))) - fun x => (x - A) ^ (n + 1) * Real.exp (-p * (x - P) ^ 2)) x) x
    refine (((((hasDerivAt_id' x).sub_const A).fun_pow n).fun_mul ((((hasDerivAt_id' x).sub_const P).fun_pow 2).const_mul (-p)).exp).const_mul (0.5 / p)).congr_deriv ?_
    --> ⊢ 0.5 / p * (↑n * (x - A) ^ (n - 1) * 1 * Real.exp (-p * (x - P) ^ 2) + (x - A) ^ n * (Real.exp (-p * (x - P) ^ 2) * (-p * (↑2 * (x - P) ^ (2 - 1) * 1)))) = … x
    simp only [Pi.sub_apply, Pi.add_apply]; generalize Real.exp _ = E; field_simp; norm_num; /-> E : ℝ  ⊢ 1 / 2 * E * (↑n * (x - A) ^ (n - 1) + -(p * (x - A) ^ n * 2 * (x - P))) = E * (p * (x - A) ^ n * (P - A) + 1 / 2 * ↑n * (x - A) ^ (n - 1) - p * (x - A) ^ (n + 1)) -/ ring
  rw [hf]; generalize 0.5 / p = v at *; generalize P - A = u at *
  --> v u : ℝ;  r : ∀ (n : ℕ), f (n + 1) = u * f n + ↑n * v * f (n - 1)  ⊢ f n = √(Real.pi / p) * mo n u v
  interval_cases n <;> simp [r, f0, mo] <;> ring
theorem tri1 {a b c : ℝ} (hp : 0 < a + b + c) (A B C : ℝ) {n} (hn : n ≤ 8) : qm_triple a A n b B 0 c C 0 = Real.exp (-2 * (0.5 / (a + b + c)) * (a * (b * (A - B) ^ 2 + c * (A - C) ^ 2) + c * b * (B - C) ^ 2)) * (√(2 * Real.pi * (0.5 / (a + b + c))) * mo n (2 * (0.5 / (a + b + c)) * (b * (B - A) + c * (C - A))) (0.5 / (a + b + c))) := by
  have := mo_eq hp A (A + 2 * (0.5 / (a + b + c)) * (b * (B - A) + c * (C - A))) hn
  --> this : ∫ (x : ℝ), (x - A) ^ n * Real.exp (-(a + b + c) * (x - (A + 2 * (0.5 / (a + b + c)) * (b * (B - A) + c * (C - A)))) ^ 2) = √(Real.pi / (a + b + c)) * mo n (A + 2 * (0.5 / (a + b + c)) * (b * (B - A) + c * (C - A)) - A) (0.5 / (a + b + c))
  rw [add_sub_cancel_left] at this
  --> this : … = √(Real.pi / (a + b + c)) * mo n (2 * (0.5 / (a + b + c)) * (b * (B - A) + c * (C - A))) (0.5 / (a + b + c))
  rw [show 2 * Real.pi * (0.5 / (a + b + c)) = Real.pi / (a + b + c) by ring, ← this, ← Gaussian.line_triple hp, ← integral_const_mul]
  --> ⊢ ∫ (x : ℝ), Gaussian.line c C 0 x * (Gaussian.line a A n x * Gaussian.line b B 0 x) = ∫ (a_1 : ℝ), … * ((a_1 - A) ^ n * Real.exp (-(a + b + c) * (a_1 - (A + 2 * (0.5 / (a + b + c)) * (b * (B - A) + c * (C - A)))) ^ 2))
  congr 1; ext x; simp only [Gaussian.line, pow_zero, one_mul]
  --> x : ℝ
  --> ⊢ Real.exp (-c * (x - C) ^ 2) * ((x - A) ^ n * Real.exp (-a * (x - A) ^ 2) * Real.exp (-b * (x - B) ^ 2)) = … * ((x - A) ^ n * Real.exp (-(a + b + c) * (x - …) ^ 2))
  rw [mul_assoc, mul_left_comm, mul_left_comm _ ((x - A) ^ n)]; simp only [← Real.exp_add]; congr 2; field_simp; /-> ⊢ (-(c * (x - C) ^ 2) + (-(a * (x - A) ^ 2) + -(b * (x - B) ^ 2))) * (a + b + c) = -(2 * 0.5 * …) + -(x * (a + b + c) - (A * (a + b + c) + 2 * 0.5 * (b * (B - A) + c * (C - A)))) ^ 2 -/ ring
theorem ex_pos' (a i) : 0 < ex a i := Real.exp_pos _
theorem vb_nn' (a i) : 0 ≤ vb a i := by unfold vb; split_ifs <;> positivity
theorem vc_pos' (a i) : 0 < vc a i := by unfold vc; split_ifs <;> positivity
theorem kl4 (a k) : kl a k < 4 := Nat.mod_lt _ (by norm_num)
theorem km4 (a k) : km a k < 2 * kl a k + 1 := Nat.mod_lt _ (by omega)
def eg (a i : ℕ) (A x : Space) := Real.exp (-ex a i * ‖x - A‖ ^ 2)
@[fun_prop] theorem trial_eg (a i A) : Trial (eg a i A) := by have := ex_pos' a i; unfold eg; /-> this : 0 < ex a i  ⊢ Trial fun x => Real.exp (-ex a i * ‖x - A‖ ^ 2) -/ fun_prop (disch := positivity)
theorem Vf_gto (w C x) : Vf w C x = ∑ t ∈ range (vn w), vc w t * gto (vb w t) C 0 x := by simp [Vf, Vr, gto]
@[fun_prop] theorem temp_Vf (w C) : Tempered (Vf w C) := by
  rw [funext (Vf_gto w C)]; have := fun t => tempered_gto (A := C) (l := 0) (vb_nn' w t); /-> this : ∀ (t : ℕ), Tempered (gto (vb w t) C 0)  ⊢ Tempered fun x => ∑ t ∈ range (vn w), vc w t * gto (vb w t) C 0 x -/ fun_prop (disch := exact vb_nn' _ _)
def rg (a r : ℕ) (A x : Space) := ∑ i ∈ range (rn a r), rc a r i * eg a (rlo a r + i) A x
def tg (kin a r : ℕ) (A x : Space) := ∑ i ∈ range (rn a r), rc a r i * (((if kin = 0 then 1 else (2 * rl a r + 3) * ex a (rlo a r + i)) - (if kin = 0 then 0 else 2 * ex a (rlo a r + i) ^ 2) * ‖x - A‖ ^ 2) * eg a (rlo a r + i) A x)
@[fun_prop] theorem trial_rg (a r A) : Trial (rg a r A) := by unfold rg; /-> ⊢ Trial fun x => ∑ i ∈ range (rn a r), rc a r i * eg a (rlo a r + i) A x -/ fun_prop
@[fun_prop] theorem trial_tg (k a r A) : Trial (tg k a r A) := by unfold tg; /-> ⊢ Trial fun x => ∑ i ∈ range (rn a r), rc a r i * (((if k = 0 then 1 else (2 * ↑(rl a r) + 3) * ex a (rlo a r + i)) - (if k = 0 then 0 else 2 * ex a (rlo a r + i) ^ 2) * ‖x - A‖ ^ 2) * eg a (rlo a r + i) A x) -/ fun_prop
theorem rl_dg {a r i} (h : i ∈ range (rn a r)) : rl a r ≤ dg a (rlo a r + i) := by
  unfold rn at h; split_ifs at h with z
  --> z : ∑ i ∈ range (d_rn a r), (rl a r - dg a (rlo a r + i)) = 0;  h : i ∈ range (d_rn a r)
  · have := sum_eq_zero_iff.1 z i h; /-> this : rl a r - dg a (rlo a r + i) = 0 -/ omega
  --> z : ¬∑ i ∈ range (d_rn a r), (rl a r - dg a (rlo a r + i)) = 0;  h : i ∈ range 0
  · simp at h
/-- `f` is integrable with integral `v`. -/
def HI (f : Space → ℝ) (v : ℝ) := Integrable f ∧ v = ∫ x, f x
theorem HI.sum {ι} {s : Finset ι} {f : ι → Space → ℝ} {v : ι → ℝ} (h : ∀ i ∈ s, HI (f i) (v i)) : HI (fun x => ∑ i ∈ s, f i x) (∑ i ∈ s, v i) := …  -- left out, as it's much like another proof
theorem HI.mul {f v} (h : HI f v) (c : ℝ) : HI (fun x => c * f x) (c * v) := ⟨h.1.const_mul c, by rw [integral_const_mul, h.2]⟩
theorem HI.add {f v g w} (h : HI f v) (k : HI g w) : HI (fun x => f x + g x) (v + w) := ⟨h.1.add k.1, by rw [integral_add h.1 k.1, h.2, k.2]⟩
theorem HI.sub {f v g w} (h : HI f v) (k : HI g w) : HI (fun x => f x - g x) (v - w) := ⟨h.1.sub k.1, by rw [integral_sub h.1 k.1, h.2, k.2]⟩
theorem HI.c {f v g w} (h : HI f v) (e : ∀ x, f x = g x) (e' : v = w) : HI g w := by rwa [← funext e, ← e']
section
variable (w a b kin : ℕ) (Ax Az Bx Bz Cx Cz : ℝ)
theorem prim3 (i j : ℕ) {p q r} (h : p + q + r ≤ 8) : HI (fun x => mon p q r (pt Ax Az) x * Vf w (pt Cx Cz) x * eg a i (pt Ax Az) x * eg b j (pt Bx Bz) x)
    (∑ t ∈ range (vn w), mo p (g_ux w a b kin Ax Az Bx Bz Cx Cz i j t) (g_v w a b kin Ax Az Bx Bz Cx Cz i j t) * (g_K w a b kin Ax Az Bx Bz Cx Cz i j t * mo q 0 (g_v w a b kin Ax Az Bx Bz Cx Cz i j t)) * mo r (g_uz w a b kin Ax Az Bx Bz Cx Cz i j t) (g_v w a b kin Ax Az Bx Bz Cx Cz i j t)) := by
  have ha := ex_pos' a i; have hb := ex_pos' b j
  --> ha : 0 < ex a i;  hb : 0 < ex b j
  have hp : ∀ t, 0 < ex a i + ex b j + vb w t := fun t => by linarith [vb_nn' w t]
  have : ∀ t ∈ range (vn w), HI (fun x => gto (vb w t) (pt Cx Cz) 0 x * (gto (ex a i) (pt Ax Az) ![p, q, r] x * gto (ex b j) (pt Bx Bz) 0 x)) _ := fun t _ =>
    ⟨by have := vb_nn' w t; fun_prop (disch := assumption), (gto_triple (hp t)).symm⟩
  --> this : ∀ t ∈ range (vn w), HI (fun x => gto (vb w t) (pt Cx Cz) 0 x * (gto (ex a i) (pt Ax Az) ![p, q, r] x * gto (ex b j) (pt Bx Bz) 0 x)) (∏ k, qm_triple (ex a i) ((pt Ax Az).ofLp k) (![p, q, r] k) (ex b j) ((pt Bx Bz).ofLp k) (0 k) (vb w t) ((pt Cx Cz).ofLp k) (0 k))
  refine (HI.sum fun t ht => (this t ht).mul (vc w t)).c (fun x => ?_) (sum_congr rfl fun t _ => ?_)
  --> x : Space
  --> ⊢ ∑ i_1 ∈ range (vn w), vc w i_1 * (gto (vb w i_1) (pt Cx Cz) 0 x * (gto (ex a i) (pt Ax Az) ![p, q, r] x * gto (ex b j) (pt Bx Bz) 0 x)) = …
  · simp only [Vf_gto, mul_sum, sum_mul, mon_gto]; refine sum_congr rfl fun t _ => ?_; simp only [gto, eg, Pi.zero_apply, pow_zero, prod_const_one]; /-> t : ℕ;  x✝ : t ∈ range (vn w)  ⊢ vc w t * (1 * Real.exp (-vb w t * ‖x - pt Cx Cz‖ ^ 2) * (mon p q r (pt Ax Az) x * Real.exp (-ex a i * ‖x - pt Ax Az‖ ^ 2) * (1 * Real.exp (-ex b j * ‖x - pt Bx Bz‖ ^ 2)))) = mon p q r (pt Ax Az) x * (vc w t * (1 * Real.exp (-vb w t * ‖x - pt Cx Cz‖ ^ 2))) * Real.exp (-ex a i * ‖x - pt Ax Az‖ ^ 2) * Real.exp (-ex b j * ‖x - pt Bx Bz‖ ^ 2) -/ ring
  --> t : ℕ;  x✝ : t ∈ range (vn w)
  --> ⊢ vc w t * ∏ k, qm_triple (ex a i) ((pt Ax Az).ofLp k) (![p, q, r] k) (ex b j) ((pt Bx Bz).ofLp k) (0 k) (vb w t) ((pt Cx Cz).ofLp k) (0 k) = …
  rw [Fin.prod_univ_three]; show _ * (qm_triple _ Ax p _ Bx 0 _ Cx 0 * qm_triple _ 0 q _ 0 0 _ 0 0 * qm_triple _ Az r _ Bz 0 _ Cz 0) = _
  --> ⊢ vc w t * (qm_triple (ex a i) Ax p (ex b j) Bx 0 (vb w t) Cx 0 * qm_triple (ex a i) 0 q (ex b j) 0 0 (vb w t) 0 0 * qm_triple (ex a i) Az r (ex b j) Bz 0 (vb w t) Cz 0) = …
  rw [tri1 (hp t) _ _ _ (by omega), tri1 (hp t) _ _ _ (by omega), tri1 (hp t) _ _ _ (by omega)]
  simp only [g_K, g_ux, g_uz, g_v, g_d, if_true, one_ne_zero, if_false, two_ne_zero, OfNat.ofNat_ne_one, sub_self, mul_zero, add_zero, zero_pow two_ne_zero, Real.exp_zero]
  generalize 0.5 / (ex a i + ex b j + vb w t) = v
  --> v : ℝ  ⊢ (long)
  rw [show ∀ a b c p q r s t u : ℝ, -2 * v * (a * (b * (p + q) + c * (r + s)) + c * b * (t + u)) = -2 * v * (a * (b * p + c * r) + c * b * t) + -2 * v * (a * (b * q + c * s) + c * b * u) from by intros; ring, Real.exp_add]; ring
theorem m3_eq (i j : ℕ) (p q r) (h : p + 2 * q + r ≤ 8) (h' : p + 2 * q + r ≤ dg a i + dg b j + 2 * kin) : HI (fun x => mon p (2 * q) r (pt Ax Az) x * Vf w (pt Cx Cz) x * eg a i (pt Ax Az) x * eg b j (pt Bx Bz) x) (g_m3 w a b kin Ax Az Bx Bz Cx Cz i j p q r) := by
  refine (prim3 w a b kin Ax Az Bx Bz Cx Cz i j h).c (fun _ => rfl) (sum_congr rfl fun t _ => ?_)
  --> t : ℕ;  x✝ : t ∈ range (vn w)
  --> ⊢ mo p (g_ux w a b kin Ax Az Bx Bz Cx Cz i j t) (g_v w a b kin Ax Az Bx Bz Cx Cz i j t) * (g_K w a b kin Ax Az Bx Bz Cx Cz i j t * mo (2 * q) 0 (g_v w a b kin Ax Az Bx Bz Cx Cz i j t)) * mo r (g_uz w a b kin Ax Az Bx Bz Cx Cz i j t) (g_v w a b kin Ax Az Bx Bz Cx Cz i j t) = g_X w a b kin Ax Az Bx Bz Cx Cz i j p t * g_Y w a b kin Ax Az Bx Bz Cx Cz i j q t * g_Z w a b kin Ax Az Bx Bz Cx Cz i j r t
  change _ ≤ g_dd w a b kin Ax Az Bx Bz Cx Cz i j at h'
  --> h' : p + 2 * q + r ≤ g_dd w a b kin Ax Az Bx Bz Cx Cz i j
  rw [g_X, g_Y, g_Z, if_pos (by omega), if_pos (by omega), if_pos (by omega)]
theorem s1_gen (r : ℕ) (A : Space) {f : Space → ℝ} {u v : ℕ → ℝ} (h : ∀ i ∈ range (rn a r), HI (fun x => f x * eg a (rlo a r + i) A x) (u i)) (h' : kin ≠ 0 → ∀ i ∈ range (rn a r), HI (fun x => ‖x - A‖ ^ 2 * f x * eg a (rlo a r + i) A x) (v i)) :
    HI (fun x => f x * tg kin a r A x) (if kin = 0 then ∑ i ∈ range (rn a r), rc a r i * u i else ∑ i ∈ range (rn a r), rc a r i * ((2 * rl a r + 3) * ex a (rlo a r + i) * u i - 2 * ex a (rlo a r + i) ^ 2 * v i)) := by
  unfold tg; split_ifs with z
  --> z : kin = 0
  --> ⊢ HI (fun x => f x * ∑ x_1 ∈ range (rn a r), rc a r x_1 * ((1 - 0 * ‖x - A‖ ^ 2) * eg a (rlo a r + x_1) A x)) (∑ i ∈ range (rn a r), rc a r i * u i)
  · exact (HI.sum fun i hi => (h i hi).mul (rc a r i)).c (fun x => by rw [mul_sum]; exact sum_congr rfl fun _ _ => by ring) rfl
  --> z : ¬kin = 0
  --> ⊢ HI (fun x => f x * ∑ x_1 ∈ range (rn a r), rc a r x_1 * (((2 * ↑(rl a r) + 3) * ex a (rlo a r + x_1) - 2 * ex a (rlo a r + x_1) ^ 2 * ‖x - A‖ ^ 2) * eg a (rlo a r + x_1) A x)) (∑ i ∈ range (rn a r), …)
  · exact (HI.sum fun i hi => (((h i hi).mul ((2 * rl a r + 3) * ex a (rlo a r + i))).sub ((h' z i hi).mul (2 * ex a (rlo a r + i) ^ 2))).mul (rc a r i)).c (fun x => by rw [mul_sum]; exact sum_congr rfl fun _ _ => by ring) rfl
theorem s2_eq (hk : kin ≤ 1) (r q n) (h : md n ≤ rl a r + rl b q) (h6 : md n ≤ 6) : HI (fun x => mon (mx n) (2 * my n) (mz n) (pt Ax Az) x * Vf w (pt Cx Cz) x * rg b q (pt Bx Bz) x * tg kin a r (pt Ax Az) x) (g_s2 w a b kin Ax Az Bx Bz Cx Cz r q n) := by
  have e : md n = mx n + 2 * my n + mz n := rfl
  have : ∀ j, rl b q ≤ dg b j → HI (fun x => mon (mx n) (2 * my n) (mz n) (pt Ax Az) x * Vf w (pt Cx Cz) x * eg b j (pt Bx Bz) x * tg kin a r (pt Ax Az) x) (g_s1 w a b kin Ax Az Bx Bz Cx Cz r j n) := fun j hj => by
    --> j : ℕ;  hj : rl b q ≤ dg b j
    --> ⊢ HI (fun x => … * eg b j (pt Bx Bz) x * tg kin a r (pt Ax Az) x) (g_s1 w a b kin Ax Az Bx Bz Cx Cz r j n)
    rw [g_s1, if_pos (by omega)]; refine s1_gen a kin r _ (fun i hi => ?_) fun z i hi => ?_ <;> have := rl_dg hi <;> have M := m3_eq w a b kin Ax Az Bx Bz Cx Cz (rlo a r + i) j
    --> i : ℕ;  hi : i ∈ range (rn a r);  this : rl a r ≤ dg a (rlo a r + i)
    --> M : ∀ (p q r_1 : ℕ), p + 2 * q + r_1 ≤ 8 → p + 2 * q + r_1 ≤ dg a (rlo a r + i) + dg b j + 2 * kin → HI (fun x => mon p (2 * q) r_1 (pt Ax Az) x * Vf w (pt Cx Cz) x * eg a (rlo a r + i) (pt Ax Az) x * eg b j (pt Bx Bz) x) (g_m3 w a b kin Ax Az Bx Bz Cx Cz (rlo a r + i) j p q r_1)
    --> ⊢ HI (fun x => … * eg a (rlo a r + i) (pt Ax Az) x) (g_m w a b kin Ax Az Bx Bz Cx Cz (rlo a r + i) j n)
    · rw [g_m, if_pos (by unfold g_dd; omega)]; /-> ⊢ HI … (g_m3 w a b kin Ax Az Bx Bz Cx Cz (rlo a r + i) j (mx n) (my n) (mz n)) -/ exact (M (mx n) (my n) (mz n) (by omega) (by omega)).c (fun x => by ring) rfl
    --> z : kin ≠ 0;  i : ℕ;  hi : i ∈ range (rn a r);  this : rl a r ≤ dg a (rlo a r + i)
    --> M : ∀ (p q r_1 : ℕ), p + 2 * q + r_1 ≤ 8 → p + 2 * q + r_1 ≤ dg a (rlo a r + i) + dg b j + 2 * kin → HI (fun x => mon p (2 * q) r_1 (pt Ax Az) x * Vf w (pt Cx Cz) x * eg a (rlo a r + i) (pt Ax Az) x * eg b j (pt Bx Bz) x) (g_m3 w a b kin Ax Az Bx Bz Cx Cz (rlo a r + i) j p q r_1)
    --> ⊢ HI (fun x => ‖x - pt Ax Az‖ ^ 2 * (… * eg b j (pt Bx Bz) x) * eg a (rlo a r + i) (pt Ax Az) x) (g_mm w a b kin Ax Az Bx Bz Cx Cz (rlo a r + i) j n)
    · rw [g_mm, if_pos (by unfold g_dd; /-> ⊢ md n + 2 * kin ≤ dg a (rlo a r + i) + dg b j + 2 * kin -/ omega)]
      --> ⊢ HI … (g_m3 w a b kin Ax Az Bx Bz Cx Cz (rlo a r + i) j (mx n + 2) (my n) (mz n) + g_m3 w a b kin Ax Az Bx Bz Cx Cz (rlo a r + i) j (mx n) (my n + 1) (mz n) + g_m3 w a b kin Ax Az Bx Bz Cx Cz (rlo a r + i) j (mx n) (my n) (mz n + 2))
      exact (((M (mx n + 2) (my n) (mz n) (by omega) (by omega)).add (M (mx n) (my n + 1) (mz n) (by omega) (by omega))).add (M (mx n) (my n) (mz n + 2) (by omega) (by omega))).c (fun x => by simp only [mon, nsq, PiLp.sub_apply]; ring) rfl
  rw [g_s2, if_pos h]
  --> ⊢ HI … (∑ j ∈ range (rn b q), rc b q j * g_s1 w a b kin Ax Az Bx Bz Cx Cz r (rlo b q + j) n)
  exact (HI.sum fun j hj => (this _ (rl_dg hj)).mul (rc b q j)).c (fun x => by simp only [rg, mul_sum, sum_mul]; exact sum_congr rfl fun _ _ => by ring) rfl
theorem s2_odd (r q X Y Z) (h6 : X + Y + Z ≤ 6) (o : Y % 2 = 1) : HI (fun x => mon X Y Z (pt Ax Az) x * Vf w (pt Cx Cz) x * rg b q (pt Bx Bz) x * tg kin a r (pt Ax Az) x) 0 := by
  have M := fun i j X Y Z (h : X + Y + Z ≤ 8) (o : Y % 2 = 1) => (prim3 w a b kin Ax Az Bx Bz Cx Cz i j h).c (fun _ => rfl) (sum_eq_zero fun t _ => by
    --> h6 : X✝ + Y✝ + Z✝ ≤ 6;  o✝ : Y✝ % 2 = 1;  i j : ℕ;  h : X + Y + Z ≤ 8;  t : ℕ;  x✝ : t ∈ range (vn w)
    --> ⊢ mo X (g_ux w a b kin Ax Az Bx Bz Cx Cz i j t) (g_v w a b kin Ax Az Bx Bz Cx Cz i j t) * (g_K w a b kin Ax Az Bx Bz Cx Cz i j t * mo Y 0 (g_v w a b kin Ax Az Bx Bz Cx Cz i j t)) * mo Z (g_uz w a b kin Ax Az Bx Bz Cx Cz i j t) (g_v w a b kin Ax Az Bx Bz Cx Cz i j t) = 0
    have : ∀ v, mo Y 0 v = 0 := fun v => by obtain rfl | rfl | rfl | rfl : Y = 1 ∨ Y = 3 ∨ Y = 5 ∨ Y = 7 := (by omega) <;> simp [mo]
    simp [this])
  --> M : ∀ (i j X Y Z : ℕ), X + Y + Z ≤ 8 → Y % 2 = 1 → HI (fun x => mon X Y Z (pt Ax Az) x * Vf w (pt Cx Cz) x * eg a i (pt Ax Az) x * eg b j (pt Bx Bz) x) 0
  have := fun j => s1_gen a kin r (pt Ax Az) (f := fun x => mon X Y Z (pt Ax Az) x * Vf w (pt Cx Cz) x * eg b j (pt Bx Bz) x) (u := 0) (v := 0)
    (fun i _ => (M (rlo a r + i) j X Y Z (by omega) o).c (fun x => by ring) rfl) fun _ i _ =>
    (((M (rlo a r + i) j (X + 2) Y Z (by omega) o).add (M (rlo a r + i) j X (Y + 2) Z (by omega) (by omega))).add (M (rlo a r + i) j X Y (Z + 2) (by omega) o)).c (fun x => by simp only [mon, nsq, PiLp.sub_apply]; ring) (by simp)
  --> this : ∀ (j : ℕ), HI (fun x => mon X Y Z (pt Ax Az) x * Vf w (pt Cx Cz) x * eg b j (pt Bx Bz) x * tg kin a r (pt Ax Az) x) (if kin = 0 then ∑ i ∈ range (rn a r), rc a r i * 0 i else ∑ i ∈ range (rn a r), rc a r i * ((2 * ↑(rl a r) + 3) * ex a (rlo a r + i) * 0 i - 2 * ex a (rlo a r + i) ^ 2 * 0 i))
  exact (HI.sum (s := range (rn b q)) fun j hj => (this (rlo b q + j)).mul (rc b q j)).c (fun x => by simp only [rg, mul_sum, sum_mul]; exact sum_congr rfl fun _ _ => by ring) (by simp)
theorem e_gen (F : Ints.Facts) (hk : kin ≤ 1) (i j) : g_e w a b kin Ax Az Bx Bz Cx Cz i j = ∫ x, Vf w (pt Cx Cz) x * (tg kin a (kr a i) (pt Ax Az) x * solidHarmonic (kl a i) (kz a i) (x - pt Ax Az) * fn b (pt Bx Bz) j x) := by
  have : ∀ e < NM (kl a i), HI (fun x => Vf w (pt Cx Cz) x * (tg kin a (kr a i) (pt Ax Az) x * mn e (pt Ax Az) x * fn b (pt Bx Bz) j x)) (g_e0 w a b kin Ax Az Bx Bz Cx Cz (kl b j) (km b j) e (kr a i) (kr b j)) := fun e he => by
    --> e : ℕ;  he : e < NM (kl a i)
    --> ⊢ HI (fun x => Vf w (pt Cx Cz) x * (tg kin a (kr a i) (pt Ax Az) x * mn e (pt Ax Az) x * fn b (pt Bx Bz) j x)) (g_e0 w a b kin Ax Az Bx Bz Cx Cz (kl b j) (km b j) e (kr a i) (kr b j))
    refine (HI.sum (f := fun f x => ySh (kl b j) (km b j) f (Ax - Bx) (Az - Bz) * (mon (px e + px f) (py e + py f) (pz e + pz f) (pt Ax Az) x * Vf w (pt Cx Cz) x * rg b (kr b j) (pt Bx Bz) x * tg kin a (kr a i) (pt Ax Az) x)) fun f hf => ?_).c (fun x => ?_) (g_e0.eq_1 ..).symm
    --> f : ℕ;  hf : f ∈ range (NM (kl b j))
    --> ⊢ HI (fun x => ySh (kl b j) (km b j) f (Ax - Bx) (Az - Bz) * (mon (px e + px f) (py e + py f) (pz e + pz f) (pt Ax Az) x * Vf w (pt Cx Cz) x * rg b (kr b j) (pt Bx Bz) x * tg kin a (kr a i) (pt Ax Az) x)) (if (py e + py f) % 2 = 0 then g_Sh w a b kin Ax Az Bx Bz Cx Cz (kl b j) (km b j) f * g_s2 w a b kin Ax Az Bx Bz Cx Cz (kr a i) (kr b j) (mix e f) else 0)
    · rw [mem_range] at hf; have h1 := NM_dg _ (kl4 a i) e he; have h2 := NM_dg _ (kl4 b j) f hf; have := kl4 a i; have := kl4 b j; have := km4 b j
      --> hf : f < NM (kl b j);  h1 : e < 20 ∧ px e + py e + pz e ≤ kl a i
      --> h2 : f < 20 ∧ px f + py f + pz f ≤ kl b j;  this✝¹ : kl a i < 4;  this✝ : kl b j < 4
      --> this : km b j < 2 * kl b j + 1
      split_ifs with z
      --> z : (py e + py f) % 2 = 0
      --> ⊢ HI (fun x => ySh (kl b j) (km b j) f (Ax - Bx) (Az - Bz) * (mon (px e + px f) (py e + py f) (pz e + pz f) (pt Ax Az) x * Vf w (pt Cx Cz) x * rg b (kr b j) (pt Bx Bz) x * tg kin a (kr a i) (pt Ax Az) x)) (g_Sh w a b kin Ax Az Bx Bz Cx Cz (kl b j) (km b j) f * g_s2 w a b kin Ax Az Bx Bz Cx Cz (kr a i) (kr b j) (mix e f))
      · obtain h | h | ⟨x, y, z⟩ := F.1 e h1.1 f h2.1
        --> h : 6 < px e + py e + pz e + (px f + py f + pz f)
        · omega
        --> h : (py e + py f) % 2 = 1
        · omega
        --> x : mx (mix e f) = px e + px f;  y : 2 * my (mix e f) = py e + py f;  z : mz (mix e f) = pz e + pz f
        rw [g_Sh, if_pos ⟨by omega, hf⟩, ← x, ← y, ← z]
        --> ⊢ HI (fun x => … * (mon (mx (mix e f)) (2 * my (mix e f)) (mz (mix e f)) (pt Ax Az) x * Vf w (pt Cx Cz) x * rg b (kr b j) (pt Bx Bz) x * tg kin a (kr a i) (pt Ax Az) x)) (ySh (kl b j) (km b j) f (Ax - Bx) (Az - Bz) * …)
        exact (s2_eq w a b kin Ax Az Bx Bz Cx Cz hk _ _ _ (show _ ≤ kl a i + kl b j by unfold md; omega) (by unfold md; omega)).mul _
      --> z : ¬(py e + py f) % 2 = 0
      --> ⊢ HI (fun x => ySh (kl b j) (km b j) f (Ax - Bx) (Az - Bz) * (mon (px e + px f) (py e + py f) (pz e + pz f) (pt Ax Az) x * Vf w (pt Cx Cz) x * rg b (kr b j) (pt Bx Bz) x * tg kin a (kr a i) (pt Ax Az) x)) 0
      · exact ((s2_odd w a b kin Ax Az Bx Bz Cx Cz _ _ _ _ _ (by omega) (by omega)).mul _).c (fun _ => rfl) (mul_zero _)
    --> x : Space
    --> ⊢ ∑ i_1 ∈ range (NM (kl b j)), ySh (kl b j) (km b j) i_1 (Ax - Bx) (Az - Bz) * (mon (px e + px i_1) (py e + py i_1) (pz e + pz i_1) (pt Ax Az) x * Vf w (pt Cx Cz) x * rg b (kr b j) (pt Bx Bz) x * tg kin a (kr a i) (pt Ax Az) x) = …
    · rw [show fn b (pt Bx Bz) j x = rg b (kr b j) (pt Bx Bz) x * solidHarmonic (kl b j) (km b j - kl b j) (x - pt Bx Bz) from rfl, Y_sh (kl4 b j) (km4 b j) Ax Az]
      --> ⊢ … = Vf w (pt Cx Cz) x * (… * (rg b (kr b j) (pt Bx Bz) x * ∑ f ∈ range (NM (kl b j)), ySh (kl b j) (km b j) f (Ax - Bx) (Az - Bz) * mn f (pt Ax Az) x))
      simp only [mul_sum]; /-> ⊢ … = ∑ i_1 ∈ range (NM (kl b j)), Vf w (pt Cx Cz) x * (… * (rg b (kr b j) (pt Bx Bz) x * (ySh (kl b j) (km b j) i_1 (Ax - Bx) (Az - Bz) * mn i_1 (pt Ax Az) x))) -/ exact sum_congr rfl fun _ _ => by simp only [mn, mon]; /-> x✝ : x✝¹ ∈ range (NM (kl b j))  ⊢ (long) -/ ring
  refine ((HI.sum fun t ht => (this _ (ym_lt _ (kl4 a i) _ (km4 a i) t (mem_range.1 ht))).mul (yc (kl a i) (km a i) t)).c (fun x => ?_) rfl).2
  --> x : Space
  --> ⊢ ∑ i_1 ∈ range (yn (kl a i) (km a i)), yc (kl a i) (km a i) i_1 * (Vf w (pt Cx Cz) x * (tg kin a (kr a i) (pt Ax Az) x * mn (ym (kl a i) (km a i) i_1) (pt Ax Az) x * fn b (pt Bx Bz) j x)) = …
  simp only [kz, Y_eq (kl4 a i) (km4 a i), mul_sum, sum_mul]; /-> ⊢ … = ∑ i_1 ∈ range (yn (kl a i) (km a i)), Vf w (pt Cx Cz) x * (tg kin a (kr a i) (pt Ax Az) x * (yc (kl a i) (km a i) i_1 * mn (ym (kl a i) (km a i) i_1) (pt Ax Az) x) * fn b (pt Bx Bz) j x) -/ exact sum_congr rfl fun _ _ => by ring
end
theorem eV (F : Ints.Facts) (w a b Ax Az Bx Bz Cx Cz i j) : g_e w a b 0 Ax Az Bx Bz Cx Cz i j = ∫ x, Vf w (pt Cx Cz) x * (fn a (pt Ax Az) i x * fn b (pt Bx Bz) j x) := by
  rw [e_gen (F := F) (hk := zero_le_one)]; simp only [tg, if_true, zero_mul, sub_zero, one_mul]; /-> ⊢ ∫ (x : Space), Vf w (pt Cx Cz) x * ((∑ x_1 ∈ range (rn a (kr a i)), rc a (kr a i) x_1 * eg a (rlo a (kr a i) + x_1) (pt Ax Az) x) * solidHarmonic (kl a i) (kz a i) (x - pt Ax Az) * fn b (pt Bx Bz) j x) = … -/ rfl
theorem eT (F : Ints.Facts) (a b Ax Az Bx Bz Cx Cz i j) : g_e 0 a b 1 Ax Az Bx Bz Cx Cz i j = form₁ (fun _ => 0) (fn a (pt Ax Az) i) (fn b (pt Bx Bz) j) := by
  rw [e_gen (F := F) (hk := le_rfl), kin_fn _ _ _ (trial_fn _ _ _)]; congr 1; ext x
  --> x : Space
  --> ⊢ Vf 0 (pt Cx Cz) x * (tg 1 a (kr a i) (pt Ax Az) x * solidHarmonic (kl a i) (kz a i) (x - pt Ax Az) * fn b (pt Bx Bz) j x) = tfn a (pt Ax Az) i x * fn b (pt Bx Bz) j x
  rw [show Vf 0 (pt Cx Cz) x = 1 by simp [Vf, Vr, vn, vc, vb], one_mul, tfn, YF]; congr 2
  --> ⊢ tg 1 a (kr a i) (pt Ax Az) x = tf a (kl a i) (kr a i) ‖x - pt Ax Az‖
  exact sum_congr rfl fun _ _ => by simp only [one_ne_zero, if_false, gq, xe, eg, kl]; ring
end LB
end
end

-- Module Coul
section
noncomputable section
namespace LB
open QM MeasureTheory Finset Numerics
set_option maxHeartbeats 200000
theorem sm_boys (k : ℕ) : ContDiff ℝ (⊤ : ℕ∞) (boys k) := by
  refine contDiff_infty.2 fun n => ?_
  --> n : ℕ  ⊢ ContDiff ℝ (↑n) (boys k)
  induction n generalizing k with
  --> ⊢ ContDiff ℝ (↑0) (boys k)
  | zero => exact contDiff_zero.2 (continuous_iff_continuousAt.2 fun s => (Mesh.hasDerivAt_boys k s).continuousAt)
  | succ n ih =>
    --> ih : ∀ (k : ℕ), ContDiff ℝ (↑n) (boys k)  ⊢ ContDiff ℝ (↑(n + 1)) (boys k)
    push_cast
    --> ⊢ ContDiff ℝ (↑n + 1) (boys k)
    refine contDiff_succ_iff_deriv.2 ⟨fun s => (Mesh.hasDerivAt_boys k s).differentiableAt, by simp, ?_⟩
    --> ⊢ ContDiff ℝ (↑n) (deriv (boys k))
    rw [funext fun s => (Mesh.hasDerivAt_boys k s).deriv]; /-> ⊢ ContDiff ℝ ↑n fun s => -boys (k + 1) s -/ exact (ih _).neg
theorem sm_nsq (P : Space) : Sm fun x => ‖x - P‖ ^ 2 := (contDiff_id.sub contDiff_const).norm_sq ℝ
theorem lap_rad {F F' F'' : ℝ → ℝ} (h : ∀ s, HasDerivAt F (F' s) s) (h' : ∀ s, HasDerivAt F' (F'' s) s) (P x : Space) :
    lap (fun x => F (‖x - P‖ ^ 2)) x = 6 * F' (‖x - P‖ ^ 2) + 4 * ‖x - P‖ ^ 2 * F'' (‖x - P‖ ^ 2) := …  -- left out, as it's proved elsewhere
theorem lap_sum {ι} (s : Finset ι) (c : ι → ℝ) {f : ι → Space → ℝ} (h : ∀ i, Sm (f i)) (x) : lap (fun x => ∑ i ∈ s, c i * f i x) x = ∑ i ∈ s, c i * lap (f i) x := by
  classical
  induction s using Finset.induction_on with
  --> ⊢ lap (fun x => ∑ i ∈ ∅, c i * f i x) x = ∑ i ∈ ∅, c i * lap (f i) x
  | empty => simpa using Harmonic.lap_const_mul (f := fun _ => 0) 0 x
  | insert a s ha ih =>
    --> a : ι;  ha : a ∉ s;  ih : lap (fun x => ∑ i ∈ s, c i * f i x) x = ∑ i ∈ s, c i * lap (f i) x
    --> ⊢ lap (fun x => ∑ i ∈ insert a s, c i * f i x) x = ∑ i ∈ insert a s, c i * lap (f i) x
    simp only [sum_insert ha]
    --> ⊢ lap (fun x => c a * f a x + ∑ i ∈ s, c i * f i x) x = c a * lap (f a) x + ∑ i ∈ s, c i * lap (f i) x
    rw [Harmonic.lap_add (contDiff_const.mul (h a)) (ContDiff.sum fun i _ => contDiff_const.mul (h i)), ih, Harmonic.lap_const_mul]
theorem lap_boys (p : ℝ) (P x : Space) : lap (fun x => boys 0 (p * ‖x - P‖ ^ 2)) x = -2 * p * Real.exp (-p * ‖x - P‖ ^ 2) := by
  have h : ∀ k s, HasDerivAt (fun s => boys k (p * s)) (-p * boys (k + 1) (p * s)) s := fun k s =>
    ((Mesh.hasDerivAt_boys k _).comp s ((hasDerivAt_id s).const_mul p)).congr_deriv (by simp; /-> k : ℕ;  s : ℝ  ⊢ boys (k + 1) (p * s) * p = p * boys (k + 1) (p * s) -/ ring)
  rw [lap_rad (h 0) fun s => (h 1 s).const_mul (-p), neg_mul p (_ ^ 2)]
  --> ⊢ 6 * (-p * boys (0 + 1) (p * ‖x - P‖ ^ 2)) + 4 * ‖x - P‖ ^ 2 * (-p * (-p * boys (1 + 1) (p * ‖x - P‖ ^ 2))) = -2 * p * Real.exp (-(p * ‖x - P‖ ^ 2))
  have := boys_succ 1 (p * ‖x - P‖ ^ 2)
  --> this : (2 * ↑1 + 1) * boys 1 (p * ‖x - P‖ ^ 2) = 2 * (p * ‖x - P‖ ^ 2) * boys (1 + 1) (p * ‖x - P‖ ^ 2) + Real.exp (-(p * ‖x - P‖ ^ 2))
  norm_num at this ⊢; /-> this : 3 * boys 1 (p * ‖x - P‖ ^ 2) = 2 * (p * ‖x - P‖ ^ 2) * boys 2 (p * ‖x - P‖ ^ 2) + Real.exp (-(p * ‖x - P‖ ^ 2))  ⊢ -(6 * (p * boys 1 (p * ‖x - P‖ ^ 2))) + 4 * ‖x - P‖ ^ 2 * (p * (p * boys 2 (p * ‖x - P‖ ^ 2))) = -(2 * p * Real.exp (-(p * ‖x - P‖ ^ 2))) -/ linear_combination -2 * p * this
theorem lap_gau (p : ℝ) (x : Space) : lap (fun x => Real.exp (-p * ‖x‖ ^ 2)) x = (4 * p ^ 2 * ‖x‖ ^ 2 - 6 * p) * Real.exp (-p * ‖x‖ ^ 2) := by
  have h : ∀ s, HasDerivAt (fun s => Real.exp (-p * s)) (-p * Real.exp (-p * s)) s := fun s =>
    ((hasDerivAt_id s).const_mul (-p)).exp.congr_deriv (by simp; /-> s : ℝ  ⊢ Real.exp (-(p * s)) * p = p * Real.exp (-(p * s)) -/ ring)
  have := lap_rad h (fun s => (h s).const_mul (-p)) 0 x
  --> this : lap (fun x => Real.exp (-p * ‖x - 0‖ ^ 2)) x = 6 * (-p * Real.exp (-p * ‖x - 0‖ ^ 2)) + 4 * ‖x - 0‖ ^ 2 * (-p * (-p * Real.exp (-p * ‖x - 0‖ ^ 2)))
  simp only [sub_zero] at this; rw [this]; /-> this : lap (fun x => Real.exp (-p * ‖x‖ ^ 2)) x = 6 * (-p * Real.exp (-p * ‖x‖ ^ 2)) + 4 * ‖x‖ ^ 2 * (-p * (-p * Real.exp (-p * ‖x‖ ^ 2)))  ⊢ 6 * (-p * Real.exp (-p * ‖x‖ ^ 2)) + 4 * ‖x‖ ^ 2 * (-p * (-p * Real.exp (-p * ‖x‖ ^ 2))) = … -/ ring
theorem pd_inv {Φ : Space → ℝ} (h : Sm Φ) (h0 : ∀ x, 0 < Φ x) (v x) : pd v (fun x => (Φ x)⁻¹) x = -(Φ x ^ 2)⁻¹ * pd v Φ x :=
  pd_comp (hasDerivAt_inv (h0 x).ne') (h.differentiable (by simp) x)
theorem bart {Φ u : Space → ℝ} (h : Sm Φ) (h0 : ∀ x, 0 < Φ x) (hu : Test u) : ∫ x, -lap Φ x / Φ x * (u x * u x) ≤ ∑ k, ∫ x, pd (unit k) u x * pd (unit k) u x := by
  have t2 : Test fun x => u x * u x := by fun_prop
  have si : Sm fun x => (Φ x)⁻¹ := h.inv fun x => (h0 x).ne'
  have I := fun k => t2.integrable_mul (f := fun x => -pd (unit k) (pd (unit k) Φ) x / Φ x) ((ContDiff.continuous (sm_pd (sm_pd h _) _)).neg.div h.continuous fun x => (h0 x).ne')
  --> I : ∀ (k : Fin 3), Integrable (fun x => -pd (unit k) (pd (unit k) Φ) x / Φ x * (u x * u x)) volume
  simp only [lap, ← sum_neg_distrib, sum_div, sum_mul]
  --> ⊢ ∫ (x : Space), ∑ i, -pd (unit i) (pd (unit i) Φ) x / Φ x * (u x * u x) ≤ …
  rw [integral_finsetSum _ fun k _ => I k]
  --> ⊢ ∑ i, ∫ (a : Space), -pd (unit i) (pd (unit i) Φ) a / Φ a * (u a * u a) ≤ …
  refine sum_le_sum fun k _ => ?_
  --> k : Fin 3;  x✝ : k ∈ univ  ⊢ ∫ (a : Space), -pd (unit k) (pd (unit k) Φ) a / Φ a * (u a * u a) ≤ …
  have sg : Sm fun x => pd (unit k) Φ x * (Φ x)⁻¹ := (sm_pd h _).mul si
  have bp := t2.by_parts (f := fun x => pd (unit k) Φ x * (Φ x)⁻¹) (sg.of_le (by simp)) (unit k)
  --> bp : ∫ (x : Space), pd (unit k) Φ x * (Φ x)⁻¹ * pd (unit k) (fun x => u x * u x) x = -∫ (x : Space), pd (unit k) (fun x => pd (unit k) Φ x * (Φ x)⁻¹) x * (u x * u x)
  have i1 := (show Test (pd (unit k) fun x => u x * u x) by fun_prop).integrable_mul sg.continuous
  --> i1 : Integrable (fun x => pd (unit k) Φ x * (Φ x)⁻¹ * pd (unit k) (fun x => u x * u x) x) volume
  have i2 := t2.integrable_mul (ContDiff.continuous (sm_pd sg (unit k)))
  --> i2 : Integrable (fun x => pd (unit k) (fun x => pd (unit k) Φ x * (Φ x)⁻¹) x * (u x * u x)) volume
  have i3 := (show Test (pd (unit k) u) by fun_prop).integrable_mul (ContDiff.continuous (sm_pd hu.1 (unit k)))
  --> i3 : Integrable (fun x => pd (unit k) u x * pd (unit k) u x) volume
  refine (integral_mono (I k) (i3.sub (i1.add i2)) fun x => ?_).trans ?_
  --> x : Space
  --> ⊢ -pd (unit k) (pd (unit k) Φ) x / Φ x * (u x * u x) ≤ ((fun x => pd (unit k) u x * pd (unit k) u x) - ((fun x => pd (unit k) Φ x * (Φ x)⁻¹ * pd (unit k) (fun x => u x * u x) x) + fun x => pd (unit k) (fun x => pd (unit k) Φ x * (Φ x)⁻¹) x * (u x * u x))) x
  · have du := hu.1.differentiable (by simp) x
    --> du : DifferentiableAt ℝ u x
    simp only [Pi.sub_apply, Pi.add_apply]
    --> ⊢ … ≤ pd (unit k) u x * pd (unit k) u x - (… + …)
    rw [pd_mul du du, pd_mul (ContDiff.differentiable (sm_pd h _) (by simp) x) (si.differentiable (by simp) x), pd_inv h h0, ← inv_pow, div_eq_mul_inv]
    --> ⊢ -pd (unit k) (pd (unit k) Φ) x * (Φ x)⁻¹ * (u x * u x) ≤ pd (unit k) u x * pd (unit k) u x - (pd (unit k) Φ x * (Φ x)⁻¹ * (pd (unit k) u x * u x + u x * pd (unit k) u x) + (pd (unit k) (pd (unit k) Φ) x * (Φ x)⁻¹ + pd (unit k) Φ x * (-(Φ x)⁻¹ ^ 2 * pd (unit k) Φ x)) * (u x * u x))
    nlinarith [sq_nonneg (pd (unit k) u x - pd (unit k) Φ x * (Φ x)⁻¹ * u x)]
  --> ⊢ ∫ (x : Space), ((fun x => pd (unit k) u x * pd (unit k) u x) - ((fun x => pd (unit k) Φ x * (Φ x)⁻¹ * pd (unit k) (fun x => u x * u x) x) + fun x => pd (unit k) (fun x => pd (unit k) Φ x * (Φ x)⁻¹) x * (u x * u x))) x ≤ …
  · rw [integral_sub' i3 (i1.add i2), integral_add' i1 i2, bp]; /-> ⊢ (∫ (a : Space), pd (unit k) u a * pd (unit k) u a) - ((-∫ (x : Space), …) + ∫ (a : Space), pd (unit k) (fun x => pd (unit k) Φ x * (Φ x)⁻¹) a * (u a * u a)) ≤ … -/ simp
def crep (p q r2 : ℝ) : ℝ := Real.pi * √(Real.pi / (p + q)) / (p * q) * boys 0 (p * q / (p + q) * r2)
theorem hC0 (p : ℝ) (X : Space) : hermiteCoulomb 0 p 0 X = boys 0 (p * ‖X‖ ^ 2) := by
  simp only [hermiteCoulomb, boys, hermiteGauss_zero]; congr 1; ext w; simp; ring
theorem int_gb {p q : ℝ} (hp : 0 < p) (hq : 0 < q) (P Q : Space) : ∫ x, Real.exp (-p * ‖x - P‖ ^ 2) * boys 0 (q * ‖x - Q‖ ^ 2) = q * crep p q (‖P - Q‖ ^ 2) := by
  have h := hermiteGauss_repulsion (l := 0) (m := 0) (P := P) (Q := Q) hp hq
  --> h : ∫ (x : Space) (y : Space), hermiteGauss p 0 (P - x) * hermiteGauss q 0 (Q - y) / ‖x - y‖ = 2 * Real.pi ^ 2 * √(Real.pi / (p + q)) / (p * q) * ((-1) ^ (0 0 + 0 1 + 0 2) * hermiteCoulomb 0 (p * q / (p + q)) (0 + 0) (P - Q))
  have e : ∀ x, ∫ y, hermiteGauss p 0 (P - x) * hermiteGauss q 0 (Q - y) / ‖x - y‖ = 2 * Real.pi / q * (Real.exp (-p * ‖x - P‖ ^ 2) * boys 0 (q * ‖x - Q‖ ^ 2)) := fun x => by
    --> x : Space
    --> ⊢ ∫ (y : Space), hermiteGauss p 0 (P - x) * hermiteGauss q 0 (Q - y) / ‖x - y‖ = 2 * Real.pi / q * (Real.exp (-p * ‖x - P‖ ^ 2) * boys 0 (q * ‖x - Q‖ ^ 2))
    rw [mul_left_comm, norm_sub_rev x Q, ← hC0, ← hermiteGauss_coulomb hq, ← integral_const_mul]; congr 1; ext y
    --> y : Space  ⊢ … = Real.exp (-p * ‖x - P‖ ^ 2) * (1 / ‖y - x‖ * hermiteGauss q 0 (Q - y))
    rw [hermiteGauss_zero, norm_sub_rev x P, norm_sub_rev x y]; /-> ⊢ Real.exp (-p * ‖P - x‖ ^ 2) * hermiteGauss q 0 (Q - y) / ‖y - x‖ = Real.exp (-p * ‖P - x‖ ^ 2) * … -/ ring
  simp only [e, integral_const_mul, add_zero, hC0, Pi.zero_apply, pow_zero, one_mul] at h
  --> h : 2 * Real.pi / q * ∫ (a : Space), Real.exp (-p * ‖a - P‖ ^ 2) * boys 0 (q * ‖a - Q‖ ^ 2) = … * boys 0 (p * q / (p + q) * ‖P - Q‖ ^ 2)
  apply mul_left_cancel₀ (show 2 * Real.pi / q ≠ 0 by positivity)
  --> ⊢ 2 * Real.pi / q * … = 2 * Real.pi / q * (q * crep p q (‖P - Q‖ ^ 2))
  rw [h, crep]; generalize boys _ _ = b; generalize √_ = s; /-> b s : ℝ  ⊢ 2 * Real.pi ^ 2 * s / (p * q) * b = 2 * Real.pi / q * (q * (Real.pi * s / (p * q) * b)) -/ field_simp
theorem coul {ι} (s : Finset ι) (q p : ι → ℝ) (P : ι → Space) (hq : ∀ i ∈ s, 0 < q i) (hp : ∀ i, 0 < p i) {u} (hu : Trial u) :
    2 * ∫ x, (∑ i ∈ s, q i * Real.exp (-p i * ‖x - P i‖ ^ 2)) * u x ≤ form₁ (fun _ => 0) u u + ∑ i ∈ s, ∑ j ∈ s, q i * q j * crep (p i) (p j) (‖P i - P j‖ ^ 2) := by
  set f := fun x : Space => ∑ i ∈ s, q i * Real.exp (-p i * ‖x - P i‖ ^ 2) with hf
  have rg : ∀ i, Rapid fun x : Space => Real.exp (-p i * ‖x - P i‖ ^ 2) := fun i => by fun_prop (disch := exact hp _)
  have rf : Rapid f := by rw [hf]; /-> ⊢ Rapid fun x => ∑ i ∈ s, q i * Real.exp (-p i * ‖x - P i‖ ^ 2) -/ fun_prop (disch := exact hp _)
  have key : ∀ u, Test u → 2 * ∫ x, f x * u x ≤ (∑ k, ∫ x, pd (unit k) u x * pd (unit k) u x) / 2 + ∑ i ∈ s, ∑ j ∈ s, q i * q j * crep (p i) (p j) (‖P i - P j‖ ^ 2) := fun u hu => by
    --> hu✝ : Trial u✝;  hu : Test u
    --> ⊢ 2 * ∫ (x : Space), f x * u x ≤ (∑ k, ∫ (x : Space), pd (unit k) u x * pd (unit k) u x) / 2 + …
    rcases s.eq_empty_or_nonempty with rfl | ne
    --> hq : ∀ i ∈ ∅, 0 < q i;  hf : f = fun x => ∑ i ∈ ∅, q i * Real.exp (-p i * ‖x - P i‖ ^ 2)
    --> ⊢ 2 * ∫ (x : Space), f x * u x ≤ … + ∑ i ∈ ∅, ∑ j ∈ ∅, …
    · simp [f]; /-> ⊢ 0 ≤ (∑ k, ∫ (x : Space), pd (unit k) u x * pd (unit k) u x) / 2 -/ exact div_nonneg (sum_nonneg fun k _ => integral_nonneg fun x => mul_self_nonneg _) (by norm_num)
    --> ne : s.Nonempty
    set Φ := fun x : Space => ∑ i ∈ s, q i / p i * boys 0 (p i * ‖x - P i‖ ^ 2) with hΦ
    have sb : ∀ i, Sm fun x => boys 0 (p i * ‖x - P i‖ ^ 2) := fun i => (sm_boys 0).comp (contDiff_const.mul (sm_nsq _))
    have sΦ : Sm Φ := ContDiff.sum fun i _ => contDiff_const.mul (sb i)
    have p0 : ∀ x, 0 < Φ x := fun x => sum_pos (fun i hi => mul_pos (div_pos (hq i hi) (hp i)) (intervalIntegral.intervalIntegral_pos_of_pos (Continuous.intervalIntegrable (by fun_prop) _ _) (fun t => by simp [Real.exp_pos]) one_pos)) ne
    have f0 : ∀ x, 0 ≤ f x := fun x => sum_nonneg fun i hi => (mul_pos (hq i hi) (Real.exp_pos _)).le
    have l : ∀ x, -lap Φ x = 2 * f x := fun x => by
      --> x : Space  ⊢ -lap Φ x = 2 * f x
      rw [hΦ, lap_sum _ _ sb, ← sum_neg_distrib, mul_sum]; refine sum_congr rfl fun i _ => ?_
      --> i : ι;  x✝ : i ∈ s
      --> ⊢ -(q i / p i * lap (fun x => boys 0 (p i * ‖x - P i‖ ^ 2)) x) = 2 * (q i * Real.exp (-p i * ‖x - P i‖ ^ 2))
      rw [lap_boys]; have := hp i; /-> this : 0 < p i  ⊢ -(q i / p i * (-2 * p i * Real.exp (-p i * ‖x - P i‖ ^ 2))) = 2 * (q i * Real.exp (-p i * ‖x - P i‖ ^ 2)) -/ field_simp
    have ii : ∀ i j, Integrable fun x : Space => Real.exp (-p i * ‖x - P i‖ ^ 2) * boys 0 (p j * ‖x - P j‖ ^ 2) := fun i j =>
      (rg i).integrable.mul_bdd (c := 1) (sb j).continuous.aestronglyMeasurable (ae_of_all _ fun x => by
        --> i j : ι;  x : Space  ⊢ ‖boys 0 (p j * ‖x - P j‖ ^ 2)‖ ≤ 1
        rw [Real.norm_of_nonneg (boys_nonneg _ _)]; /-> ⊢ boys 0 (p j * ‖x - P j‖ ^ 2) ≤ 1 -/ exact (boys_antitone 0 (mul_nonneg (hp j).le (sq_nonneg _))).trans (by simp [boys_at_zero]))
    have i1 : Integrable fun x => f x * Φ x := by
      simp only [f, Φ, sum_mul_sum]
      --> ⊢ Integrable (fun x => ∑ i ∈ s, ∑ j ∈ s, q i * Real.exp (-p i * ‖x - P i‖ ^ 2) * (q j / p j * boys 0 (p j * ‖x - P j‖ ^ 2))) volume
      exact integrable_finsetSum _ fun i _ => integrable_finsetSum _ fun j _ => ((ii i j).const_mul (q i * (q j / p j))).congr (ae_of_all _ fun x => by ring)
    have e1 : ∫ x, f x * Φ x = ∑ i ∈ s, ∑ j ∈ s, q i * q j * crep (p i) (p j) (‖P i - P j‖ ^ 2) := by
      simp only [f, Φ]
      --> ⊢ ∫ (x : Space), (∑ i ∈ s, q i * Real.exp (-p i * ‖x - P i‖ ^ 2)) * ∑ i ∈ s, q i / p i * boys 0 (p i * ‖x - P i‖ ^ 2) = …
      rw [integral_sum_mul_sum s s _ _ fun i _ j _ => ii i j]; refine sum_congr rfl fun i _ => sum_congr rfl fun j _ => ?_
      --> i : ι;  x✝¹ : i ∈ s;  j : ι;  x✝ : j ∈ s
      --> ⊢ (q i * ∫ (x : Space), Real.exp (-p i * ‖x - P i‖ ^ 2) * boys 0 (p j * ‖x - P j‖ ^ 2) ∂volume) * (q j / p j) = …
      rw [int_gb (hp i) (hp j)]; have := hp j; /-> this : 0 < p j  ⊢ q i * (p j * crep (p i) (p j) (‖P i - P j‖ ^ 2)) * (q j / p j) = … -/ field_simp
    have b := bart sΦ p0 hu
    --> b : ∫ (x : Space), -lap Φ x / Φ x * (u x * u x) ≤ ∑ k, ∫ (x : Space), pd (unit k) u x * pd (unit k) u x
    simp only [l] at b
    --> b : ∫ (x : Space), 2 * f x / Φ x * (u x * u x) ≤ ∑ k, ∫ (x : Space), pd (unit k) u x * pd (unit k) u x
    have i2 := (show Test fun x => u x * u x by fun_prop).integrable_mul (f := fun x => 2 * f x / Φ x) (Continuous.div (by rw [hf]; fun_prop) sΦ.continuous fun x => (p0 x).ne')
    --> i2 : Integrable (fun x => 2 * f x / Φ x * (u x * u x)) volume
    have := integral_mono ((hu.integrable_mul (f := f) (by rw [hf]; fun_prop)).const_mul 2) ((i2.div_const 2).add i1) fun x => by
      --> x : Space  ⊢ 2 * (f x * u x) ≤ ((fun x => 2 * f x / Φ x * (u x * u x) / 2) + fun x => f x * Φ x) x
      have h := p0 x; have := f0 x
      --> h : 0 < Φ x;  this : 0 ≤ f x
      have : 0 ≤ f x / Φ x * (u x - Φ x) ^ 2 := by positivity
      simp only [Pi.add_apply]; rw [← sub_nonneg]; refine this.trans_eq ?_; field_simp; /-> ⊢ f x * (u x - Φ x) ^ 2 = f x * (u x ^ 2 + Φ x ^ 2 - Φ x * u x * 2) -/ ring
    --> this : ∫ (x : Space), 2 * (f x * u x) ≤ ∫ (x : Space), ((fun x => 2 * f x / Φ x * (u x * u x) / 2) + fun x => f x * Φ x) x
    rw [integral_add' (i2.div_const 2) i1, integral_const_mul, integral_div, e1] at this; /-> this : 2 * ∫ (a : Space), f a * u a ≤ (∫ (a : Space), 2 * f a / Φ a * (u a * u a)) / 2 + ∑ i ∈ s, ∑ j ∈ s, q i * q j * crep (p i) (p j) (‖P i - P j‖ ^ 2) -/ linarith
  obtain ⟨F, hF⟩ := hu.exists_approximates
  --> F : ℕ → Space → ℝ;  hF : Approximates F u
  rw [form₁_eq (by fun_prop) hu hu]; simp only [zero_mul, integral_zero, add_zero, ← sum_div]
  --> ⊢ … ≤ (∑ i, ∫ (x : Space), pd (unit i) u x * pd (unit i) u x) / 2 + …
  exact le_of_tendsto_of_tendsto' ((hF.value.integral_mul rf.weight).const_mul 2) (((tendsto_finsetSum _ fun k _ => by
    --> k : Fin 3;  x✝ : k ∈ univ
    --> ⊢ Filter.Tendsto (fun n => ∫ (x : Space), pd (unit k) (F n) x * pd (unit k) (F n) x) Filter.atTop (nhds (∫ (x : Space), pd (unit k) u x * pd (unit k) u x))
    simpa using ((hF.slope (unit k)).mul (hF.slope (unit k))).integral_mul (show Weight fun _ : Space => (1 : ℝ) by fun_prop)).div_const 2).add_const _) fun n => key _ (hF.test n)
end LB
end
end

-- Module Omg
def Omg.Facts : Prop :=
  (∀ «i» : ℕ, «i» < (800000 : ℕ) → ((0 : ℝ) < (Numerics.«ock» (Numerics.«olo» ((Numerics.«ogr» «i») ^ (2 : ℕ)) ((Numerics.«ogr» («i» + (1 : ℕ))) ^ (2 : ℕ))) (Numerics.«ogr» («i» + (1 : ℕ)))))) ∧
  ((3334 : ℝ) < (∑ «t» ∈ Finset.range (12 : ℕ), (if ((Numerics.«ob» «t») = (0 : ℝ)) then (Numerics.«oc» «t») else ((min (Numerics.«oc» «t») (0 : ℝ)) * (Real.exp ((-(Numerics.«ob» «t»)) * ((Numerics.«ogr» (800000 : ℕ)) ^ (2 : ℕ)))))))) ∧
  True
section
noncomputable section
namespace LB
open QM MeasureTheory Finset Numerics
set_option maxHeartbeats 200000
theorem grid (g : ℕ → ℝ) {r : ℝ} (h0 : g 0 ≤ r) (N : ℕ) (h : r < g N) : ∃ i < N, g i ≤ r ∧ r ≤ g (i + 1) := by
  induction N with
  | zero => linarith
  | succ n ih =>
    rcases lt_or_ge r (g n) with c | c
    · obtain ⟨i, a, b⟩ := ih c; exact ⟨i, by omega, b⟩
    · exact ⟨n, by omega, c, h.le⟩
theorem erf_soft (x : ℝ) : erf x = softCoulomb x 1 := by rw [softCoulomb_eq_erf x one_ne_zero]; simp
theorem erf_mono {x y : ℝ} (h : x ≤ y) : erf x ≤ erf y := by rw [erf_soft, erf_soft]; exact softCoulomb_mono 1 h
theorem erf_le (x : ℝ) : erf x ≤ 1 := by rw [erf_soft]; simpa using softCoulomb_le x one_pos
theorem gmono {b a r : ℝ} (hb : 0 ≤ b) (ha : 0 ≤ a) (h : a ≤ r) : Real.exp (-b * r ^ 2) ≤ Real.exp (-b * a ^ 2) := by
  rw [neg_mul, neg_mul]; gcongr
theorem gle1 {b : ℝ} (hb : 0 ≤ b) (r : ℝ) : Real.exp (-b * r ^ 2) ≤ 1 := Real.exp_le_one_iff.2 (by nlinarith [sq_nonneg r])
def om (r : ℝ) : ℝ := ∑ t ∈ range 12, oc t * Real.exp (-ob t * r ^ 2)
def ww (r : ℝ) : ℝ := 1 / om r
theorem ob_nn (t) : 0 ≤ ob t := by unfold ob; /-> ⊢ 0 ≤ d_ob t ^ 2 -/ positivity
theorem om_bd : ∃ C, ∀ r, |om r| ≤ C := ⟨∑ t ∈ range 12, |oc t|, fun r => (abs_sum_le_sum_abs _ _).trans (sum_le_sum fun t _ => by
  --> ⊢ |oc t * Real.exp (-ob t * r ^ 2)| ≤ |oc t|
  rw [abs_mul, Real.abs_exp]; /-> ⊢ |oc t| * Real.exp (-ob t * r ^ 2) ≤ |oc t| -/ exact mul_le_of_le_one_right (abs_nonneg _) (gle1 (ob_nn t) r))⟩
theorem om_ok (F : Omg.Facts) {r : ℝ} (hr : 0 ≤ r) : 0.001 ≤ om r ∧ (0 < r → 1 ≤ om r * (1.0002 * ((1 - 0.974 * erf (0.57 * r)) / r) + 0.0003)) := by
  obtain ⟨F1, F2, -⟩ := F
  --> F1 : ∀ i < 800000, 0 < ock (olo (ogr i ^ 2) (ogr (i + 1) ^ 2)) (ogr (i + 1))
  --> F2 : 3334 < ∑ t ∈ range 12, if ob t = 0 then oc t else min (oc t) 0 * Real.exp (-ob t * ogr 800000 ^ 2)
  have g0 (i) : 0 ≤ ogr i := by unfold ogr; /-> ⊢ 0 ≤ ↑i / 400000 + (↑i / 600000) ^ 16 -/ positivity
  have e0 (x) : 0 ≤ 1 - 0.974 * erf x := by linarith [erf_le x]
  rcases lt_or_ge r (ogr 800000) with c | c
  --> c : r < ogr 800000
  · obtain ⟨i, hi, a, b⟩ := grid ogr (by simpa [ogr] using hr) _ c
    --> i : ℕ;  hi : i < 800000;  a : ogr i ≤ r;  b : r ≤ ogr (i + 1)
    have h := F1 i hi
    --> h : 0 < ock (olo (ogr i ^ 2) (ogr (i + 1) ^ 2)) (ogr (i + 1))
    have l : olo (ogr i ^ 2) (ogr (i + 1) ^ 2) ≤ om r := sum_le_sum fun t _ => by
      --> t : ℕ;  x✝ : t ∈ range 12
      --> ⊢ oc t * Real.exp (-ob t * if 0 < oc t then ogr (i + 1) ^ 2 else ogr i ^ 2) ≤ oc t * Real.exp (-ob t * r ^ 2)
      split_ifs with s
      --> s : 0 < oc t  ⊢ oc t * Real.exp (-ob t * ogr (i + 1) ^ 2) ≤ oc t * Real.exp (-ob t * r ^ 2)
      · exact mul_le_mul_of_nonneg_left (gmono (ob_nn t) hr b) s.le
      --> s : ¬0 < oc t  ⊢ oc t * Real.exp (-ob t * ogr i ^ 2) ≤ oc t * Real.exp (-ob t * r ^ 2)
      · exact mul_le_mul_of_nonpos_left (gmono (ob_nn t) (g0 i) a) (not_lt.1 s)
    unfold ock at h; rw [lt_min_iff] at h
    --> h : 0 < olo (ogr i ^ 2) (ogr (i + 1) ^ 2) - 1e-3 ∧ 0 < olo (ogr i ^ 2) (ogr (i + 1) ^ 2) * (1.0002 * ((1 - 0.974 * erf (0.57 * ogr (i + 1))) / ogr (i + 1)) + 3e-4) - 1
    have l0 : 0.001 ≤ om r := by linarith [h.1]
    refine ⟨l0, fun p => ?_⟩
    --> p : 0 < r  ⊢ 1 ≤ om r * (1.0002 * ((1 - 0.974 * erf (0.57 * r)) / r) + 3e-4)
    have m := erf_mono (show 0.57 * r ≤ 0.57 * ogr (i + 1) by linarith)
    --> m : erf (0.57 * r) ≤ erf (0.57 * ogr (i + 1))
    have q : (1 - 0.974 * erf (0.57 * ogr (i + 1))) / ogr (i + 1) ≤ (1 - 0.974 * erf (0.57 * r)) / r := div_le_div₀ (e0 _) (by linarith) p b
    have q0 := div_nonneg (e0 (0.57 * ogr (i + 1))) (g0 (i + 1))
    --> q0 : 0 ≤ (1 - 0.974 * erf (0.57 * ogr (i + 1))) / ogr (i + 1)
    refine (sub_pos.1 h.2).le.trans (mul_le_mul l ?_ ?_ (by linarith))
    --> ⊢ 1.0002 * ((1 - 0.974 * erf (0.57 * ogr (i + 1))) / ogr (i + 1)) + 3e-4 ≤ … + 3e-4
    all_goals norm_num at q q0 ⊢; linarith
  --> c : ogr 800000 ≤ r
  · have l : 3334 ≤ om r := F2.le.trans <| sum_le_sum fun t _ => by
      --> t : ℕ;  x✝ : t ∈ range 12
      --> ⊢ (if ob t = 0 then oc t else min (oc t) 0 * Real.exp (-ob t * ogr 800000 ^ 2)) ≤ oc t * Real.exp (-ob t * r ^ 2)
      split_ifs with s
      --> s : ob t = 0  ⊢ oc t ≤ oc t * Real.exp (-ob t * r ^ 2)
      · simp [s]
      --> s : ¬ob t = 0  ⊢ min (oc t) 0 * Real.exp (-ob t * ogr 800000 ^ 2) ≤ oc t * Real.exp (-ob t * r ^ 2)
      · exact (mul_le_mul_of_nonpos_left (gmono (ob_nn t) (g0 _) c) (min_le_right _ _)).trans (mul_le_mul_of_nonneg_right (min_le_left _ _) (by positivity))
    exact ⟨by linarith, fun _ => by nlinarith [div_nonneg (e0 (0.57 * r)) hr]⟩
theorem om_lo (F : Omg.Facts) (r : ℝ) : 0.001 ≤ om r := by
  have := (om_ok F (abs_nonneg r)).1; unfold om at *; /-> this : 1e-3 ≤ ∑ t ∈ range 12, oc t * Real.exp (-ob t * |r| ^ 2)  ⊢ 1e-3 ≤ ∑ t ∈ range 12, oc t * Real.exp (-ob t * r ^ 2) -/ rwa [sq_abs] at this
theorem ww_le (F : Omg.Facts) {r : ℝ} (hr : 0 < r) : ww r ≤ 1.0002 * (1 / r - 0.974 * softCoulomb 0.57 r) + 0.0003 := by
  obtain ⟨a, b⟩ := om_ok F hr.le
  --> a : 1e-3 ≤ om r;  b : 0 < r → 1 ≤ om r * (1.0002 * ((1 - 0.974 * erf (0.57 * r)) / r) + 3e-4)
  rw [ww, div_le_iff₀ (by linarith), softCoulomb_eq_erf _ hr.ne']; /-> ⊢ 1 ≤ (1.0002 * (1 / r - 0.974 * (erf (0.57 * r) / r)) + 3e-4) * om r -/ exact (b hr).trans (le_of_eq (by ring))
end LB
end
end

-- Module Pot
def Pot.Facts : Prop :=
  (∀ «c» : ℕ, «c» < (2 : ℕ) → (((0 : ℝ) < (Numerics.«pkap» («c» + (3 : ℕ)))) ∧ (∀ «i» : ℕ, «i» < ((Numerics.«pN» («c» + (3 : ℕ))) + (2 : ℕ)) → (((Numerics.«pup» «c» «i» («i» - (Numerics.«pN» («c» + (3 : ℕ)))) (Numerics.«pgr» («c» + (3 : ℕ)) «i») (Numerics.«pgr» («c» + (3 : … (the rest restates the numerics in Lean)
section
noncomputable section
namespace LB
open QM MeasureTheory Finset Numerics
set_option maxHeartbeats 200000
variable {W W' P P' J : Space → ℝ} {c c' : ℝ}
theorem Cert.mulJ {w} (h : Cert w W c) (hJ : Sm J) (h1 : ∀ x, 1 ≤ J x) :
    Cert w (fun x => W x * (1 / J x ^ 2) + -lap J x / 2 / J x) c := by
  have p : ∀ x, J x ≠ 0 := fun x => by linarith [h1 x]
  have c1 := h.cW; have c3 := hJ.continuous; have c4 := cont_lap hJ; have c7 := h.cw
  --> c1 : Continuous W;  c3 : Continuous J;  c4 : Continuous (lap J);  c7 : Continuous w
  have cc : Continuous fun x => W x * (1 / J x ^ 2) + -lap J x / 2 / J x :=
    (c1.mul (continuous_const.div (c3.pow 2) fun x => pow_ne_zero 2 (p x))).add ((c4.neg.div_const 2).div c3 p)
  refine ⟨h.cw, h.w0, cc, fun m hm hm1 ψ hψ hP => ?_⟩
  --> m : Space → ℝ;  hm : Sm m;  hm1 : ∀ (x : Space), m x ^ 2 ≤ 1;  ψ : Config 10 → ℝ;  hψ : Test ψ
  --> hP : Pauli 5 ψ
  --> ⊢ 0 ≤ (∑ i, F1 i … fun x => m (x i) * ψ x) + P2 w m ψ + c * ∫ (x : Config 10), ψ x ^ 2
  obtain ⟨n, hn, e⟩ : ∃ n : Space → ℝ, Sm n ∧ ∀ x, m x = J x * n x :=
    ⟨fun x => m x / J x, hm.div hJ p, fun x => (mul_div_cancel₀ _ (p x)).symm⟩
  have c8 := hm.continuous; have c9 := hn.continuous
  --> c8 : Continuous m;  c9 : Continuous n
  have l : ∀ x, n x ^ 2 ≤ m x ^ 2 := fun x => by
    --> x : Space  ⊢ n x ^ 2 ≤ m x ^ 2
    rw [e, mul_pow]; /-> ⊢ n x ^ 2 ≤ J x ^ 2 * n x ^ 2 -/ exact le_mul_of_one_le_left (sq_nonneg _) (one_le_pow₀ (h1 x))
  have a := h.le n hn (fun x => (l x).trans (hm1 x)) ψ hψ hP
  --> a : 0 ≤ (∑ i, F1 i W fun x => n (x i) * ψ x) + P2 w n ψ + c * ∫ (x : Config 10), ψ x ^ 2
  have b : ∀ i ∈ univ, F1 i W (fun x => n (x i) * ψ x) ≤
      F1 i (fun x => W x * (1 / J x ^ 2) + -lap J x / 2 / J x) (fun x => m (x i) * ψ x) := by
    intro i _
    --> i : Fin 10;  a✝ : i ∈ univ
    have T := test_m hn hψ i
    --> T : Test fun x => n (x i) * ψ x
    simp only [e, mul_assoc]
    --> ⊢ (F1 i W fun x => n (x i) * ψ x) ≤ F1 i … fun x => J (x i) * (n (x i) * ψ x)
    rw [F1_mul hJ T cc]
    --> ⊢ (F1 i W fun x => n (x i) * ψ x) ≤ ∫ (x : Config 10), J (x i) ^ 2 * gradSqOf i (fun x => n (x i) * ψ x) x / 2 - ((W (x i) * (1 / J (x i) ^ 2) + -lap J (x i) / 2 / J (x i)) * J (x i) ^ 2 + J (x i) * lap J (x i) / 2) * (n (x i) * ψ x) ^ 2
    refine integral_mono (int_F1 T c1 i) (int_G hJ T cc i) fun x => ?_
    --> x : Config 10
    --> ⊢ … / 2 - W (x i) * (fun x => n (x i) * ψ x) x ^ 2 ≤ J (x i) ^ 2 * gradSqOf i (fun x => n (x i) * ψ x) x / 2 - …
    have : 0 ≤ gradSqOf i (fun x => n (x i) * ψ x) x := sum_nonneg fun _ _ => sq_nonneg _
    have := le_mul_of_one_le_left this (one_le_pow₀ (n := 2) (h1 (x i)))
    --> this : gradSqOf i (fun x => n (x i) * ψ x) x ≤ J (x i) ^ 2 * gradSqOf i (fun x => n (x i) * ψ x) x
    have q : (W (x i) * (1 / J (x i) ^ 2) + -lap J (x i) / 2 / J (x i)) * J (x i) ^ 2 + J (x i) * lap J (x i) / 2 = W (x i) := by
      have := p (x i); field_simp; /-> this : J (x i) ≠ 0  ⊢ W (x i) * 2 + -(J (x i) * lap J (x i)) + J (x i) * lap J (x i) = W (x i) * 2 -/ ring
    dsimp only; rw [q]; /-> ⊢ … - W (x i) * (n (x i) * ψ x) ^ 2 ≤ … - W (x i) * (n (x i) * ψ x) ^ 2 -/ linarith
  have b := sum_le_sum b
  --> b : (∑ i, F1 i W fun x => n (x i) * ψ x) ≤ ∑ i, …
  have p : P2 w n ψ ≤ P2 w m ψ := by
    refine integral_mono (int_sq hψ (by fun_prop)) (int_sq hψ (by fun_prop)) fun x => ?_
    --> x : Config 10
    --> ⊢ (∑ i, ∑ j < i, w ‖x i - x j‖ * (n (x i) ^ 2 * n (x j) ^ 2)) * ψ x ^ 2 ≤ (∑ i, ∑ j < i, w ‖x i - x j‖ * (m (x i) ^ 2 * m (x j) ^ 2)) * ψ x ^ 2
    refine mul_le_mul_of_nonneg_right (sum_le_sum fun i _ => sum_le_sum fun j _ => mul_le_mul_of_nonneg_left ?_ (h.w0 _)) (sq_nonneg _)
    --> i : Fin 10;  x✝¹ : i ∈ univ;  j : Fin 10;  x✝ : j ∈ Iio i
    --> ⊢ n (x i) ^ 2 * n (x j) ^ 2 ≤ m (x i) ^ 2 * m (x j) ^ 2
    exact mul_le_mul (l _) (l _) (sq_nonneg _) (sq_nonneg _)
  linarith
def CertLe (P : Space → ℝ) (c : ℝ) := ∃ W, Cert ww W c ∧ ∀ x, P x ≤ W x
theorem CertLe.mono (h : CertLe P c) (κ : ℝ) (hκ : 0 ≤ κ) (l : ∀ x, P' x ≤ P x + κ) (hc : c + 10 * κ ≤ c') : CertLe P' c' := by
  obtain ⟨W, h, q⟩ := h
  --> W : Space → ℝ;  h : Cert ww W c;  q : ∀ (x : Space), P x ≤ W x
  exact ⟨fun x => W x + κ, h.mono κ hκ (h.cW.add continuous_const) (fun _ => le_rfl) hc, fun x => by linarith [l x, q x]⟩
theorem CertLe.ims (h : CertLe (fun x => W x + P x) c) (h' : CertLe (fun x => W' x + P x) c') (n : Space) (hn : ‖n‖ = 1) (a : ℝ) {L κ : ℝ} (hL : 0 < L)
    (hκ : 0 ≤ κ) (t : ∀ x, a ≤ inner ℝ n x → W x ≤ κ) (t' : ∀ x, inner ℝ n x ≤ a + L → W' x ≤ κ) :
    CertLe (fun x => W x + W' x + P x) (c + c' + 10 * (κ + 1.25 / L ^ 2)) := by
  obtain ⟨U, h, q⟩ := h
  --> U : Space → ℝ;  h : Cert ww U c;  q : ∀ (x : Space), (fun x => W x + P x) x ≤ U x
  obtain ⟨U', h', q'⟩ := h'
  --> U' : Space → ℝ;  h' : Cert ww U' c';  q' : ∀ (x : Space), (fun x => W' x + P x) x ≤ U' x
  obtain ⟨θ, θ', s, d, b, z0, z1⟩ := ramp hL a
  --> θ θ' : ℝ → ℝ;  s : ContDiff ℝ (↑⊤) θ;  d : ∀ (t : ℝ), HasDerivAt θ (θ' t) t
  --> b : ∀ (t : ℝ), θ' t ^ 2 ≤ 2.5 / L ^ 2;  z0 : ∀ t ≤ a, θ t = 0
  --> z1 : ∀ (t : ℝ), a + L ≤ t → θ t = Real.pi / 2
  have sm : Sm fun x => θ (inner ℝ n x) := s.comp (innerSL ℝ n).contDiff
  refine CertLe.mono ⟨_, h.part h' sm.cos sm.sin (fun x => by simp), fun _ => le_rfl⟩ _ (by positivity) (fun x => ?_) le_rfl
  --> x : Space
  --> ⊢ W x + W' x + P x ≤ U x * Real.cos (θ (inner ℝ n x)) ^ 2 + Real.cos (θ (inner ℝ n x)) * lap (fun x => Real.cos (θ (inner ℝ n x))) x / 2 + (U' x * Real.sin (θ (inner ℝ n x)) ^ 2 + Real.sin (θ (inner ℝ n x)) * lap (fun x => Real.sin (θ (inner ℝ n x))) x / 2) + (κ + 1.25 / L ^ 2)
  have e := lap_cos_sin sm x
  --> e : Real.cos (θ (inner ℝ n x)) * lap (fun x => Real.cos (θ (inner ℝ n x))) x + Real.sin (θ (inner ℝ n x)) * lap (fun x => Real.sin (θ (inner ℝ n x))) x = -gradSq (fun x => θ (inner ℝ n x)) x
  have g : gradSq (fun x => θ (inner ℝ n x)) x = θ' (inner ℝ n x) ^ 2 := by
    have : ∀ k, pd (unit k) (fun x => θ (inner ℝ n x)) x = θ' (inner ℝ n x) * n k := by
      intro k
      --> k : Fin 3
      have := ((d _).comp_hasFDerivAt x (innerSL ℝ n).hasFDerivAt).fderiv
      --> this : fderiv ℝ (θ ∘ ⇑((innerSL ℝ) n)) x = θ' (((innerSL ℝ) n) x) • (innerSL ℝ) n
      rw [pd]; erw [this]; simp [unit, EuclideanSpace.inner_single_right]
    have n2 := EuclideanSpace.real_norm_sq_eq n
    --> n2 : ‖n‖ ^ 2 = ∑ i, n.ofLp i ^ 2
    simp only [gradSq, this, mul_pow, ← mul_sum, ← n2, hn]; ring
  have b1 : W x * Real.sin (θ (inner ℝ n x)) ^ 2 ≤ κ * Real.sin (θ (inner ℝ n x)) ^ 2 := by
    rcases le_total (inner ℝ n x) a with q | q
    --> q : inner ℝ n x ≤ a
    · simp [z0 _ q]
    --> q : a ≤ inner ℝ n x
    · exact mul_le_mul_of_nonneg_right (t x q) (sq_nonneg _)
  have b2 : W' x * Real.cos (θ (inner ℝ n x)) ^ 2 ≤ κ * Real.cos (θ (inner ℝ n x)) ^ 2 := by
    rcases le_total (a + L) (inner ℝ n x) with q | q
    --> q : a + L ≤ inner ℝ n x
    · simp [z1 _ q]
    --> q : inner ℝ n x ≤ a + L
    · exact mul_le_mul_of_nonneg_right (t' x q) (sq_nonneg _)
  have b3 := mul_le_mul_of_nonneg_right (q x) (sq_nonneg (Real.cos (θ (inner ℝ n x))))
  --> b3 : (fun x => W x + P x) x * Real.cos (θ (inner ℝ n x)) ^ 2 ≤ U x * Real.cos (θ (inner ℝ n x)) ^ 2
  have b4 := mul_le_mul_of_nonneg_right (q' x) (sq_nonneg (Real.sin (θ (inner ℝ n x))))
  --> b4 : (fun x => W' x + P x) x * Real.sin (θ (inner ℝ n x)) ^ 2 ≤ U' x * Real.sin (θ (inner ℝ n x)) ^ 2
  dsimp only at b3 b4 ⊢
  --> b3 : (W x + P x) * Real.cos (θ (inner ℝ n x)) ^ 2 ≤ U x * Real.cos (θ (inner ℝ n x)) ^ 2
  --> b4 : (W' x + P x) * Real.sin (θ (inner ℝ n x)) ^ 2 ≤ U' x * Real.sin (θ (inner ℝ n x)) ^ 2
  rw [Real.sin_sq] at b1 b4 ⊢
  --> b1 : W x * (1 - Real.cos (θ (inner ℝ n x)) ^ 2) ≤ κ * (1 - Real.cos (θ (inner ℝ n x)) ^ 2)
  --> b4 : (W' x + P x) * (1 - Real.cos (θ (inner ℝ n x)) ^ 2) ≤ U' x * (1 - Real.cos (θ (inner ℝ n x)) ^ 2)
  --> ⊢ W x + W' x + P x ≤ … + (U' x * (1 - Real.cos (θ (inner ℝ n x)) ^ 2) + …) + (κ + 1.25 / L ^ 2)
  have : 2.5 / L ^ 2 = 2 * (1.25 / L ^ 2) := by ring
  linarith [b (inner ℝ n x)]
def pa (c : ℕ) (r : ℝ) := 1.0002 * cZ c * (1 / r - softCoulomb (cnu c) r) - 0.00006 / (8 * r ^ 2)
theorem cZ_pos (c) : 0 < cZ c := by unfold cZ; /-> ⊢ 0 < ↑(if c = 0 then 5 else if c = 1 then 3 else 1) -/ split_ifs <;> norm_num
theorem cnu_pos (c) : 0 < cnu c := by unfold cnu; /-> ⊢ 0 < if c = 0 then 0.483 else if c = 1 then 0.485 else 0.568 -/ split_ifs <;> norm_num
theorem Vf_q (a A y) : Vf a A y = Vq a (‖y - A‖ ^ 2) := rfl
theorem Vq_nn (a u) : 0 ≤ Vq a u := sum_nonneg fun t _ => mul_nonneg (vc_pos' a t).le (Real.exp_pos _).le
theorem Vq_anti (a) {u v : ℝ} (h : u ≤ v) : Vq a v ≤ Vq a u :=
  sum_le_sum fun t _ => mul_le_mul_of_nonneg_left (Real.exp_le_exp.2 (by nlinarith [vb_nn' a t])) (vc_pos' a t).le
@[fun_prop] theorem Vq_cont (a) : Continuous (Vq a) := by unfold Vq; /-> ⊢ Continuous fun u => ∑ t ∈ range (vn a), vc a t * Real.exp (-vb a t * u) -/ fun_prop
structure Inn (f : ℕ) (x b r : ℝ) : Prop where
  x0 : 0 ≤ x
  lo : x ≤ r
  hi : f = 0 → r ≤ b
variable {f a : ℕ} {x b r p : ℝ}
theorem Inn.r0 (h : Inn f x b r) : 0 ≤ r := h.x0.trans h.lo
theorem glo_nn : 0 ≤ glo f p b := by unfold glo; /-> ⊢ 0 ≤ if f = 0 then Real.exp (-p * b ^ 2) else 0 -/ split_ifs <;> simp [Real.exp_nonneg]
theorem Inn.glo_le (h : Inn f x b r) (hp : 0 < p) : glo f p b ≤ Real.exp (-p * r ^ 2) := by
  unfold glo; split_ifs with q
  --> q : f = 0  ⊢ Real.exp (-p * b ^ 2) ≤ Real.exp (-p * r ^ 2)
  · exact gmono hp.le h.r0 (h.hi q)
  --> q : ¬f = 0  ⊢ 0 ≤ Real.exp (-p * r ^ 2)
  · simp [Real.exp_nonneg]
theorem Inn.le_qhi (h : Inn f x b r) (hp : 0 < p) : r ^ 2 * Real.exp (-p * r ^ 2) ≤ qhi f p x b := by
  unfold qhi; split_ifs with q
  --> q : f = 0  ⊢ r ^ 2 * Real.exp (-p * r ^ 2) ≤ b ^ 2 * Real.exp (-p * x ^ 2)
  · exact mul_le_mul (pow_le_pow_left₀ h.r0 (h.hi q) 2) (gmono hp.le h.x0 h.lo) (by positivity) (by positivity)
  --> q : ¬f = 0  ⊢ r ^ 2 * Real.exp (-p * r ^ 2) ≤ 2 / p * Real.exp (-(p / 2) * x ^ 2)
  · have e : Real.exp (-p * r ^ 2) = Real.exp (-(p / 2 * r ^ 2)) * Real.exp (-(p / 2) * r ^ 2) := by
      rw [← Real.exp_add]; congr 1; /-> ⊢ -p * r ^ 2 = -(p / 2 * r ^ 2) + -(p / 2) * r ^ 2 -/ ring
    rw [e, ← mul_assoc]
    --> ⊢ r ^ 2 * Real.exp (-(p / 2 * r ^ 2)) * Real.exp (-(p / 2) * r ^ 2) ≤ 2 / p * Real.exp (-(p / 2) * x ^ 2)
    refine mul_le_mul ?_ (gmono (by positivity) h.x0 h.lo) (by positivity) (by positivity)
    --> ⊢ r ^ 2 * Real.exp (-(p / 2 * r ^ 2)) ≤ 2 / p
    rw [Real.exp_neg, ← div_eq_mul_inv, div_le_div_iff₀ (by positivity) hp]
    --> ⊢ r ^ 2 * p ≤ 2 * Real.exp (p / 2 * r ^ 2)
    linarith [Real.add_one_le_exp (p / 2 * r ^ 2)]
theorem Inn.Vlo_le (h : Inn f x b r) (a s) : Vlo a f b s ≤ Vq a (r ^ 2 + s) := by
  unfold Vlo; split_ifs with q
  --> q : f = 0  ⊢ Vq a (b ^ 2 + s) ≤ Vq a (r ^ 2 + s)
  · exact Vq_anti a (by linarith [pow_le_pow_left₀ h.r0 (h.hi q) 2])
  --> q : ¬f = 0  ⊢ 0 ≤ Vq a (r ^ 2 + s)
  · simp [Vq_nn]
theorem pcell (c a) (hr : 0 ≤ r) : ∃ i < pN a + 2, Inn (i - pN a) (pgr a i) (pgr a (i + 1)) r ∧
    pa c r ≤ pup c i (i - pN a) (pgr a i) (pgr a (i + 1)) := by
  have g0 : ∀ i, 0 ≤ pgr a i := fun i => by unfold pgr; /-> i : ℕ  ⊢ 0 ≤ if i = 0 then 0 else 1e-6 * Real.exp ((↑i - 1) * pdr a) -/ split_ifs <;> positivity
  obtain ⟨i, hi, h⟩ : ∃ i < pN a + 2, Inn (i - pN a) (pgr a i) (pgr a (i + 1)) r := by
    rcases lt_or_ge r (pgr a (pN a + 1)) with q | q
    --> q : r < pgr a (pN a + 1)
    · obtain ⟨i, hi, u, v⟩ := grid (pgr a) (r := r) (by simpa [pgr]) _ q
      --> i : ℕ;  hi : i < pN a + 1;  u : pgr a i ≤ r;  v : r ≤ pgr a (i + 1)
      exact ⟨i, by omega, g0 i, u, fun _ => v⟩
    --> q : pgr a (pN a + 1) ≤ r
    · exact ⟨pN a + 1, by omega, g0 _, q, fun _ => by omega⟩
  refine ⟨i, hi, h, ?_⟩
  --> ⊢ pa c r ≤ pup c i (i - pN a) (pgr a i) (pgr a (i + 1))
  have Z := cZ_pos c; have N := cnu_pos c
  --> Z : 0 < cZ c;  N : 0 < cnu c
  unfold pup pa
  --> ⊢ 1.0002 * cZ c * (1 / r - softCoulomb (cnu c) r) - 6e-5 / (8 * r ^ 2) ≤ if i = 0 then 0 else 1.0002 * cZ c * ((1 - erf (cnu c * pgr a i)) / pgr a i) - if i - pN a = 0 then 6e-5 / (8 * pgr a (i + 1) ^ 2) else 0
  by_cases q : i = 0
  --> q : i = 0
  · subst q
    --> hi : 0 < pN a + 2;  h : Inn (0 - pN a) (pgr a 0) (pgr a (0 + 1)) r
    --> ⊢ … ≤ if 0 = 0 then 0 else 1.0002 * cZ c * ((1 - erf (cnu c * pgr a 0)) / pgr a 0) - if 0 - pN a = 0 then 6e-5 / (8 * pgr a (0 + 1) ^ 2) else 0
    have u : r ≤ 0.000001 := by simpa [pgr] using h.hi (by omega)
    have z : cZ c ≤ 5 := by unfold cZ; /-> ⊢ ↑(if c = 0 then 5 else if c = 1 then 3 else 1) ≤ 5 -/ split_ifs <;> norm_num
    have s := mul_nonneg Z.le (softCoulomb_nonneg N.le r)
    --> s : 0 ≤ cZ c * softCoulomb (cnu c) r
    have : 1.0002 * cZ c * (1 / r) ≤ 0.00006 / (8 * r ^ 2) := by
      rcases hr.eq_or_lt with rfl | hr
      --> hr : 0 ≤ 0;  h : Inn (0 - pN a) (pgr a 0) (pgr a (0 + 1)) 0;  u : 0 ≤ 1e-6
      --> s : 0 ≤ cZ c * softCoulomb (cnu c) 0  ⊢ 1.0002 * cZ c * (1 / 0) ≤ 6e-5 / (8 * 0 ^ 2)
      · simp
      --> hr : 0 < r
      · rw [mul_one_div, div_le_div_iff₀ hr (by positivity)]
        --> ⊢ 1.0002 * cZ c * (8 * r ^ 2) ≤ 6e-5 * r
        nlinarith [mul_le_mul_of_nonneg_right (mul_le_mul z u hr.le (by norm_num)) hr.le]
    rw [if_pos rfl]; push_cast; /-> ⊢ 1.0002 * cZ c * (1 / r - softCoulomb (cnu c) r) - 6e-5 / (8 * r ^ 2) ≤ 0 -/ linarith
  --> q : ¬i = 0
  · have x0 : 0 < pgr a i := by unfold pgr; rw [if_neg q]; /-> ⊢ 0 < 1e-6 * Real.exp ((↑i - 1) * pdr a) -/ positivity
    have r0 := x0.trans_le h.lo
    --> r0 : 0 < r
    rw [if_neg q, softCoulomb_eq_erf _ r0.ne', ← sub_div]
    --> ⊢ 1.0002 * cZ c * ((1 - erf (cnu c * r)) / r) - 6e-5 / (8 * r ^ 2) ≤ …
    refine sub_le_sub (mul_le_mul_of_nonneg_left (div_le_div₀ (sub_nonneg.2 (erf_le _))
      (sub_le_sub_left (erf_mono (mul_le_mul_of_nonneg_left h.lo N.le)) _) x0 h.lo) (by positivity)) ?_
    --> ⊢ (if i - pN a = 0 then 6e-5 / (8 * pgr a (i + 1) ^ 2) else 0) ≤ 6e-5 / (8 * r ^ 2)
    split_ifs with u
    --> u : i - pN a = 0  ⊢ 6e-5 / (8 * pgr a (i + 1) ^ 2) ≤ 6e-5 / (8 * r ^ 2)
    · have := h.hi u; /-> this : r ≤ pgr a (i + 1) -/ gcongr
    --> u : ¬i - pN a = 0  ⊢ 0 ≤ 6e-5 / (8 * r ^ 2)
    · push_cast; positivity
theorem heavy (F : Pot.Facts) {c : ℕ} (hc : c < 2) : 0 < pkap (c + 3) ∧ ∀ A y, pa c ‖y - A‖ ≤ Vf (c + 3) A y + pkap (c + 3) := by
  refine ⟨(F.1 c hc).1, fun A y => ?_⟩
  --> A y : Space
  obtain ⟨i, hi, h, u⟩ := pcell c (c + 3) (norm_nonneg (y - A))
  --> i : ℕ;  hi : i < pN (c + 3) + 2
  --> h : Inn (i - pN (c + 3)) (pgr (c + 3) i) (pgr (c + 3) (i + 1)) ‖y - A‖
  --> u : pa c ‖y - A‖ ≤ pup c i (i - pN (c + 3)) (pgr (c + 3) i) (pgr (c + 3) (i + 1))
  have v := h.Vlo_le (c + 3) 0
  --> v : Vlo (c + 3) (i - pN (c + 3)) (pgr (c + 3) (i + 1)) 0 ≤ Vq (c + 3) (‖y - A‖ ^ 2 + 0)
  have w := (F.1 c hc).2 i hi
  --> w : pup c i (i - pN (c + 3)) (pgr (c + 3) i) (pgr (c + 3) (i + 1)) - Vlo (c + 3) (i - pN (c + 3)) (pgr (c + 3) (i + 1)) 0 < pkap (c + 3)
  rw [add_zero] at v; rw [Vf_q]; /-> v : Vlo (c + 3) (i - pN (c + 3)) (pgr (c + 3) (i + 1)) 0 ≤ Vq (c + 3) (‖y - A‖ ^ 2)  ⊢ pa c ‖y - A‖ ≤ Vq (c + 3) (‖y - A‖ ^ 2) + pkap (c + 3) -/ linarith
theorem pj_pos (a t) : 0 < pj a t := Real.exp_pos _
theorem pb_pos (a t) : 0 < pb a t := Real.exp_pos _
theorem pbt_pos (a) : 0 < pbt a := Real.exp_pos _
theorem pJ_ge (a r) : 1 ≤ pJ a r := le_add_of_nonneg_right (sum_nonneg fun t _ => mul_nonneg (pj_pos a t).le (Real.exp_nonneg _))
theorem pM_nn (a r) : 0 ≤ pM a r := by unfold pM; /-> ⊢ 0 ≤ if pth a = 0 then 1 / pJ a r ^ 2 else Real.cos (pth a * Real.exp (-pbt a * r ^ 2)) ^ 2 -/ split_ifs <;> positivity
theorem Inn.pM_le (h : Inn f x b r) (t0 : 0 ≤ pth a) (t1 : pth a < 1.57) : pM a x ≤ pM a r := by
  unfold pM; split_ifs
  --> h✝ : pth a = 0  ⊢ 1 / pJ a x ^ 2 ≤ 1 / pJ a r ^ 2
  · have : pJ a r ≤ pJ a x := add_le_add le_rfl (sum_le_sum fun t _ => mul_le_mul_of_nonneg_left (gmono (pb_pos a t).le h.x0 h.lo) (pj_pos a t).le)
    have := pJ_ge a r
    --> this : 1 ≤ pJ a r
    gcongr
  --> h✝ : ¬pth a = 0
  --> ⊢ Real.cos (pth a * Real.exp (-pbt a * x ^ 2)) ^ 2 ≤ Real.cos (pth a * Real.exp (-pbt a * r ^ 2)) ^ 2
  · have u := mul_le_of_le_one_right t0 (gle1 (pbt_pos a).le x)
    --> u : pth a * Real.exp (-pbt a * x ^ 2) ≤ pth a
    have v : 0 ≤ pth a * Real.exp (-pbt a * x ^ 2) := by positivity
    have := Real.pi_gt_d2
    --> this : 3.14 < Real.pi
    exact pow_le_pow_left₀ (Real.cos_nonneg_of_mem_Icc ⟨by linarith, by linarith⟩) (Real.cos_le_cos_of_nonneg_of_le_pi (by positivity) (by linarith)
      (mul_le_mul_of_nonneg_left (gmono (pbt_pos a).le h.x0 h.lo) t0)) 2
def Lone (a : ℕ) (c : ℝ) := (pth a = 0 → 0 ≤ c) ∧ (pth a ≠ 0 → Cert ww (fun y => Vq (pl a) (‖y‖ ^ 2)) c)
theorem ptrans (t0 : 0 ≤ pth a) (t1 : pth a < 1.57) (h : Cert ww W c) (l : Lone a c') :
    ∃ W', Cert ww W' (c + c') ∧ ∀ y f x b, Inn f x b ‖y‖ → W y * pM a ‖y‖ + pG a f x b ≤ W' y := by
  have sg : ∀ p : ℝ, Sm fun y => Real.exp (-p * ‖y‖ ^ 2) := fun p => (contDiff_const.mul (contDiff_norm_sq ℝ)).exp
  by_cases q : pth a = 0
  --> q : pth a = 0
  · have s0 : Sm fun y => ∑ t ∈ range (pn a), pj a t * Real.exp (-pb a t * ‖y‖ ^ 2) := ContDiff.sum fun t _ => contDiff_const.mul (sg _)
    have s : Sm fun y => pJ a ‖y‖ := contDiff_const.add s0
    refine ⟨_, (h.mulJ s fun _ => pJ_ge _ _).mono' (by linarith [l.1 q]), fun y f x b I => ?_⟩
    --> y : Space;  f : ℕ;  x b : ℝ;  I : Inn f x b ‖y‖
    --> ⊢ W y * pM a ‖y‖ + pG a f x b ≤ W y * (1 / pJ a ‖y‖ ^ 2) + -lap (fun y => pJ a ‖y‖) y / 2 / pJ a ‖y‖
    unfold pM pG; rw [if_pos q, if_pos q]
    --> ⊢ W y * (1 / pJ a ‖y‖ ^ 2) + pmin (∑ t ∈ range (pn a), pj a t * (3 * pb a t * glo f (pb a t) b - 2 * pb a t ^ 2 * qhi f (pb a t) x b)) (pJ a x) (1 + ∑ t ∈ range (pn a), pj a t * glo f (pb a t) b) ≤ …
    refine add_le_add le_rfl ?_
    --> ⊢ pmin (∑ t ∈ range (pn a), pj a t * (3 * pb a t * glo f (pb a t) b - 2 * pb a t ^ 2 * qhi f (pb a t) x b)) (pJ a x) (1 + ∑ t ∈ range (pn a), pj a t * glo f (pb a t) b) ≤ -lap (fun y => pJ a ‖y‖) y / 2 / pJ a ‖y‖
    have e : lap (fun y => pJ a ‖y‖) y = lap (fun y => ∑ t ∈ range (pn a), pj a t * Real.exp (-pb a t * ‖y‖ ^ 2)) y := by
      unfold lap pJ pd; /-> ⊢ ∑ k, (fderiv ℝ (fun x => (fderiv ℝ (fun y => 1 + …) x) (unit k)) y) (unit k) = ∑ k, (fderiv ℝ (fun x => (fderiv ℝ (fun y => ∑ t ∈ range (pn a), pj a t * Real.exp (-pb a t * ‖y‖ ^ 2)) x) (unit k)) y) (unit k) -/ simp only [fderiv_const_add]
    have key : ∀ l l' p q j : ℝ, l ≤ l' → 0 < q → q ≤ j → j ≤ p → pmin l p q ≤ l' / j := by
      intro l l' p q j a b c d
      --> t0 : 0 ≤ pth a✝;  t1 : pth a✝ < 1.57;  h : Cert ww W c✝;  l✝ : Lone a✝ c';  q✝ : pth a✝ = 0
      --> s0 : Sm fun y => ∑ t ∈ range (pn a✝), pj a✝ t * Real.exp (-pb a✝ t * ‖y‖ ^ 2)
      --> s : Sm fun y => pJ a✝ ‖y‖;  I : Inn f x b✝ ‖y‖
      --> e : lap (fun y => pJ a✝ ‖y‖) y = lap (fun y => ∑ t ∈ range (pn a✝), pj a✝ t * Real.exp (-pb a✝ t * ‖y‖ ^ 2)) y
      --> l l' p q j : ℝ;  a : l ≤ l';  b : 0 < q;  c : q ≤ j;  d : j ≤ p
      have j0 := b.trans_le c
      --> j0 : 0 < j
      refine le_trans ?_ (div_le_div_of_nonneg_right a j0.le)
      --> ⊢ pmin l p q ≤ l / j
      rcases le_total 0 l with u | u
      --> u : 0 ≤ l
      · exact (min_le_left _ _).trans (by gcongr)
      --> u : l ≤ 0
      · refine (min_le_right _ _).trans ?_
        --> ⊢ l / q ≤ l / j
        rw [div_le_div_iff₀ b j0]; /-> ⊢ l * j ≤ l * q -/ nlinarith
    apply key
    --> ⊢ ∑ t ∈ range (pn a), … ≤ -lap (fun y => pJ a ‖y‖) y / 2
    · rw [e, lap_sum _ _ (fun t => sg _), ← sum_neg_distrib, sum_div]
      --> ⊢ … ≤ ∑ i ∈ range (pn a), -(pj a i * lap (fun y => Real.exp (-pb a i * ‖y‖ ^ 2)) y) / 2
      refine sum_le_sum fun t _ => ?_
      --> t : ℕ;  x✝ : t ∈ range (pn a)  ⊢ … ≤ -(pj a t * lap (fun y => Real.exp (-pb a t * ‖y‖ ^ 2)) y) / 2
      have p := pb_pos a t; have j := pj_pos a t
      --> p : 0 < pb a t;  j : 0 < pj a t
      rw [lap_gau]
      --> ⊢ … ≤ -(pj a t * ((4 * pb a t ^ 2 * ‖y‖ ^ 2 - 6 * pb a t) * Real.exp (-pb a t * ‖y‖ ^ 2))) / 2
      linarith [mul_le_mul_of_nonneg_left (I.glo_le p) (mul_pos j p).le, mul_le_mul_of_nonneg_left (I.le_qhi p) (mul_pos j (pow_pos p 2)).le]
    --> ⊢ 0 < 1 + ∑ t ∈ range (pn a), pj a t * glo f (pb a t) b
    · exact add_pos_of_pos_of_nonneg one_pos (sum_nonneg fun t _ => mul_nonneg (pj_pos a t).le glo_nn)
    --> ⊢ 1 + ∑ t ∈ range (pn a), pj a t * glo f (pb a t) b ≤ pJ a ‖y‖
    · exact add_le_add le_rfl (sum_le_sum fun t _ => mul_le_mul_of_nonneg_left (I.glo_le (pb_pos a t)) (pj_pos a t).le)
    --> ⊢ pJ a ‖y‖ ≤ pJ a x
    · exact add_le_add le_rfl (sum_le_sum fun t _ => mul_le_mul_of_nonneg_left (gmono (pb_pos a t).le I.x0 I.lo) (pj_pos a t).le)
  --> q : ¬pth a = 0
  · have sm : Sm fun y => pth a * Real.exp (-pbt a * ‖y‖ ^ 2) := contDiff_const.mul (sg _)
    refine ⟨_, h.part (l.2 q) sm.cos sm.sin (fun x => by simp), fun y f x b I => ?_⟩
    --> y : Space;  f : ℕ;  x b : ℝ;  I : Inn f x b ‖y‖
    --> ⊢ W y * pM a ‖y‖ + pG a f x b ≤ W y * Real.cos (pth a * Real.exp (-pbt a * ‖y‖ ^ 2)) ^ 2 + Real.cos (pth a * Real.exp (-pbt a * ‖y‖ ^ 2)) * lap (fun x => Real.cos (pth a * Real.exp (-pbt a * ‖x‖ ^ 2))) y / 2 + (Vq (pl a) (‖y‖ ^ 2) * Real.sin (pth a * Real.exp (-pbt a * ‖y‖ ^ 2)) ^ 2 + Real.sin (pth a * Real.exp (-pbt a * ‖y‖ ^ 2)) * lap (fun x => Real.sin (pth a * Real.exp (-pbt a * ‖x‖ ^ 2))) y / 2)
    unfold pM pG; rw [if_neg q, if_neg q]
    --> ⊢ … + (Vlo (pl a) f b 0 * Real.sin (pth a * glo f (pbt a) b) ^ 2 - 2 * (pbt a * pth a) ^ 2 * qhi f (2 * pbt a) x b) ≤ W y * … ^ 2 + Real.cos … * lap (fun x => Real.cos …) y / 2 + (Vq (pl a) (‖y‖ ^ 2) * Real.sin (pth a * Real.exp (-pbt a * ‖y‖ ^ 2)) ^ 2 + Real.sin (pth a * Real.exp (-pbt a * ‖y‖ ^ 2)) * lap (fun x => Real.sin (pth a * Real.exp (-pbt a * ‖x‖ ^ 2))) y / 2)
    have e := lap_cos_sin sm y
    --> e : Real.cos (pth a * Real.exp (-pbt a * ‖y‖ ^ 2)) * lap (fun x => Real.cos (pth a * Real.exp (-pbt a * ‖x‖ ^ 2))) y + Real.sin (pth a * Real.exp (-pbt a * ‖y‖ ^ 2)) * lap (fun x => Real.sin (pth a * Real.exp (-pbt a * ‖x‖ ^ 2))) y = -gradSq (fun y => pth a * Real.exp (-pbt a * ‖y‖ ^ 2)) y
    have p := pbt_pos a
    --> p : 0 < pbt a
    have g : gradSq (fun y => pth a * Real.exp (-pbt a * ‖y‖ ^ 2)) y = 4 * (pbt a * pth a) ^ 2 * (‖y‖ ^ 2 * Real.exp (-(2 * pbt a) * ‖y‖ ^ 2)) := by
      have : ∀ k, pd (unit k) (fun y : Space => pth a * Real.exp (-pbt a * ‖y‖ ^ 2)) y = (-2 * pbt a * pth a * Real.exp (-pbt a * ‖y‖ ^ 2)) * y k := by
        intro k
        --> k : Fin 3
        rw [pd, ((((hasStrictFDerivAt_norm_sq y).hasFDerivAt.const_mul (-pbt a)).exp).const_mul (pth a)).fderiv]
        --> ⊢ (pth a • Real.exp (-pbt a * ‖y‖ ^ 2) • -pbt a • 2 • (innerSL ℝ) y) (unit k) = …
        simp [unit, EuclideanSpace.inner_single_right]; /-> ⊢ pth a * (Real.exp (-(pbt a * ‖y‖ ^ 2)) * (pbt a * (2 * y.ofLp k))) = 2 * pbt a * pth a * Real.exp (-(pbt a * ‖y‖ ^ 2)) * y.ofLp k -/ ring
      have e : Real.exp (-(2 * pbt a) * ‖y‖ ^ 2) = Real.exp (-pbt a * ‖y‖ ^ 2) * Real.exp (-pbt a * ‖y‖ ^ 2) := by
        rw [← Real.exp_add]; congr 1; /-> ⊢ -(2 * pbt a) * ‖y‖ ^ 2 = -pbt a * ‖y‖ ^ 2 + -pbt a * ‖y‖ ^ 2 -/ ring
      simp only [gradSq, this, mul_pow _ (y _), ← mul_sum, ← EuclideanSpace.real_norm_sq_eq, e]; /-> ⊢ (-2 * pbt a * pth a * Real.exp (-pbt a * ‖y‖ ^ 2)) ^ 2 * ‖y‖ ^ 2 = 4 * (pbt a * pth a) ^ 2 * (‖y‖ ^ 2 * (Real.exp (-pbt a * ‖y‖ ^ 2) * Real.exp (-pbt a * ‖y‖ ^ 2))) -/ ring
    have u := mul_le_mul_of_nonneg_left (I.le_qhi (p := 2 * pbt a) (by positivity)) (sq_nonneg (pbt a * pth a))
    --> u : (pbt a * pth a) ^ 2 * (‖y‖ ^ 2 * Real.exp (-(2 * pbt a) * ‖y‖ ^ 2)) ≤ (pbt a * pth a) ^ 2 * qhi f (2 * pbt a) x b
    have v : Real.sin (pth a * glo f (pbt a) b) ^ 2 ≤ Real.sin (pth a * Real.exp (-pbt a * ‖y‖ ^ 2)) ^ 2 := by
      have u := mul_le_of_le_one_right t0 (gle1 p.le ‖y‖)
      --> u : pth a * Real.exp (-pbt a * ‖y‖ ^ 2) ≤ pth a
      have v : 0 ≤ pth a * glo f (pbt a) b := mul_nonneg t0 glo_nn
      have w := mul_le_mul_of_nonneg_left (I.glo_le p) t0
      --> w : pth a * glo f (pbt a) b ≤ pth a * Real.exp (-pbt a * ‖y‖ ^ 2)
      have := Real.pi_gt_d2
      --> this : 3.14 < Real.pi
      exact pow_le_pow_left₀ (Real.sin_nonneg_of_nonneg_of_le_pi v (by linarith)) (Real.sin_le_sin_of_le_of_le_pi_div_two (by linarith) (by linarith) w) 2
    have w := mul_le_mul (I.Vlo_le (pl a) 0) v (sq_nonneg _) (Vq_nn _ _)
    --> w : Vlo (pl a) f b 0 * Real.sin (pth a * glo f (pbt a) b) ^ 2 ≤ Vq (pl a) (‖y‖ ^ 2 + 0) * Real.sin (pth a * Real.exp (-pbt a * ‖y‖ ^ 2)) ^ 2
    rw [add_zero] at w
    --> w : … ≤ Vq (pl a) (‖y‖ ^ 2) * …
    linarith
theorem Inn.le_pfo {y X A : Space} (I : Inn f x b ‖y - X‖) {u w D m M : ℝ} (v) (hu : u = 0 ∨ u = 1 ∧ D ≤ ‖X - A‖) (w0 : 0 < w) (hm : m ≤ M) :
    u * Vf v A y - u * w * Vf v A y * M ≤ pfo v w D m f b := by
  unfold pfo
  --> ⊢ u * Vf v A y - u * w * Vf v A y * M ≤ max 0 (1 - w * m) * Vq v (if f = 0 then max 0 (D - b) ^ 2 else 0)
  rcases hu with rfl | ⟨rfl, h⟩
  --> ⊢ 0 * Vf v A y - 0 * w * Vf v A y * M ≤ max 0 (1 - w * m) * Vq v (if f = 0 then max 0 (D - b) ^ 2 else 0)
  · simpa using mul_nonneg (le_max_left _ _) (Vq_nn _ _)
  --> h : D ≤ ‖X - A‖
  --> ⊢ 1 * Vf v A y - 1 * w * Vf v A y * M ≤ max 0 (1 - w * m) * Vq v (if f = 0 then max 0 (D - b) ^ 2 else 0)
  · rw [show 1 * Vf v A y - 1 * w * Vf v A y * M = (1 - w * M) * Vf v A y by ring]
    --> ⊢ (1 - w * M) * Vf v A y ≤ max 0 (1 - w * m) * Vq v (if f = 0 then max 0 (D - b) ^ 2 else 0)
    refine mul_le_mul (le_max_of_le_right (by nlinarith)) (Vq_anti _ ?_) (Vq_nn _ _) (le_max_left _ _)
    --> ⊢ (if f = 0 then max 0 (D - b) ^ 2 else 0) ≤ ‖y - A‖ ^ 2
    split_ifs with q
    --> q : f = 0  ⊢ max 0 (D - b) ^ 2 ≤ ‖y - A‖ ^ 2
    · refine pow_le_pow_left₀ (le_max_left _ _) (max_le (norm_nonneg _) ?_) 2
      --> ⊢ D - b ≤ ‖y - A‖
      linarith [I.hi q, norm_sub_le_norm_sub_add_norm_sub X y A, norm_sub_rev X y]
    --> q : ¬f = 0  ⊢ 0 ≤ ‖y - A‖ ^ 2
    · simp
theorem typ (F : Pot.Facts) (h5 : 5 ≤ a) (ha : a < cnt 3) {B L X : Space} {u v : ℝ}
    (hu : u = 0 ∨ u = 1 ∧ pD a 0 ≤ ‖X - B‖) (hv : v = 0 ∨ v = 1 ∧ pD a 1 ≤ ‖X - L‖) (l : Lone a c')
    (h : Cert ww (fun y => u * pw a 0 * Vf 3 B y + v * pw a 1 * Vf 4 L y + Vq a (‖y - X‖ ^ 2 + ph a ^ 2 / 2)) c) :
    CertLe (fun y => u * Vf 3 B y + v * Vf 4 L y + pa 2 ‖y - X‖) (c + c' + 10 * pkap a) := by
  obtain ⟨k, t0, t1, w0, w1, ck⟩ := (F.2.1 a ha).resolve_left (by omega)
  --> k : 0 < pkap a;  t0 : 0 ≤ pth a;  t1 : pth a < 1.57;  w0 : 0 < pw a 0;  w1 : 0 < pw a 1
  --> ck : ∀ i < pN a + 2, pc1 a i (i - pN a) (pgr a i) (pgr a (i + 1)) (pM a (pgr a i)) < pkap a
  obtain ⟨W, hW, q⟩ := ptrans t0 t1 (h.shift (-X)) l
  --> W : Space → ℝ;  hW : Cert ww W (c + c')
  --> q : ∀ (y : Space) (f : ℕ) (x b : ℝ), Inn f x b ‖y‖ → (u * pw a 0 * Vf 3 B (y - -X) + v * pw a 1 * Vf 4 L (y - -X) + Vq a (‖y - -X - X‖ ^ 2 + ph a ^ 2 / 2)) * pM a ‖y‖ + pG a f x b ≤ W y
  refine CertLe.mono ⟨_, hW.shift X, fun _ => le_rfl⟩ _ k.le (fun y => ?_) le_rfl
  --> y : Space  ⊢ u * Vf 3 B y + v * Vf 4 L y + pa 2 ‖y - X‖ ≤ W (y - X) + pkap a
  obtain ⟨i, hi, I, up⟩ := pcell 2 a (norm_nonneg (y - X))
  --> i : ℕ;  hi : i < pN a + 2;  I : Inn (i - pN a) (pgr a i) (pgr a (i + 1)) ‖y - X‖
  --> up : pa 2 ‖y - X‖ ≤ pup 2 i (i - pN a) (pgr a i) (pgr a (i + 1))
  have q := q _ _ _ _ I
  --> q : (u * pw a 0 * Vf 3 B (y - X - -X) + v * pw a 1 * Vf 4 L (y - X - -X) + Vq a (‖y - X - -X - X‖ ^ 2 + ph a ^ 2 / 2)) * pM a ‖y - X‖ + pG a (i - pN a) (pgr a i) (pgr a (i + 1)) ≤ W (y - X)
  simp only [sub_neg_eq_add, sub_add_cancel] at q
  --> q : (u * pw a 0 * Vf 3 B y + v * pw a 1 * Vf 4 L y + Vq a (‖y - X‖ ^ 2 + ph a ^ 2 / 2)) * pM a ‖y - X‖ + … ≤ W (y - X)
  have m := I.pM_le t0 t1
  --> m : pM a (pgr a i) ≤ pM a ‖y - X‖
  have ck := ck i hi
  --> ck : pc1 a i (i - pN a) (pgr a i) (pgr a (i + 1)) (pM a (pgr a i)) < pkap a
  unfold pc1 at ck
  --> ck : pup 2 i (i - pN a) (pgr a i) (pgr a (i + 1)) + pfo 3 (pw a 0) (pD a 0) (pM a (pgr a i)) (i - pN a) (pgr a (i + 1)) + pfo 4 (pw a 1) (pD a 1) (pM a (pgr a i)) (i - pN a) (pgr a (i + 1)) - Vlo a (i - pN a) (pgr a (i + 1)) (ph a ^ 2 / 2) * pM a (pgr a i) - pG a (i - pN a) (pgr a i) (pgr a (i + 1)) < pkap a
  linarith [I.le_pfo 3 hu w0 m, I.le_pfo 4 hv w1 m, mul_le_mul (I.Vlo_le a (ph a ^ 2 / 2)) m (pM_nn _ _) (Vq_nn _ _)]
end LB
end
end

-- Module Red
section
noncomputable section
namespace LB
open QM MeasureTheory Finset Numerics
set_option maxHeartbeats 200000
def Mol (B L X : Space) := molecule 10 5 [(5, B), (3, L), (1, X)]
def pr (a c : ℕ) (r : ℝ) := cZ a * cZ c * (1 / r - softCoulomb (cnn a c) r / 0.974)
def KK (B L X : Space) := CC0 + pr 0 1 ‖L - B‖ + pr 0 2 ‖X - B‖ + pr 1 2 ‖X - L‖
theorem cZ0 : cZ 0 = 5 := by simp [cZ]
theorem cZ1 : cZ 1 = 3 := by simp [cZ]
theorem cZ2 : cZ 2 = 1 := by simp [cZ]
theorem mol_pot (B L X x) : (Mol B L X).potential x = ∑ i, ∑ j ∈ Iio i, 1 / ‖x i - x j‖ - ∑ i, (5 / ‖x i - B‖ + 3 / ‖x i - L‖ + 1 / ‖x i - X‖) + (15 / ‖L - B‖ + 5 / ‖X - B‖ + 3 / ‖X - L‖) := by
  simp only [Mol, molecule, coulomb, nuclearRepulsion, List.map, List.sum_cons, List.sum_nil, sum_sub_distrib, add_zero, ← add_assoc, norm_sub_rev B, norm_sub_rev L X]; /-> ⊢ ∑ x_1, ∑ j < x_1, 1 / ‖x x_1 - x j‖ - ∑ x_1, (5 / ‖x x_1 - B‖ + 3 / ‖x x_1 - L‖ + 1 / ‖x x_1 - X‖) + 5 * 3 / ‖L - B‖ + 5 * 1 / ‖X - B‖ + 3 * 1 / ‖X - L‖ = ∑ x_1, ∑ j < x_1, 1 / ‖x x_1 - x j‖ - … + 15 / ‖L - B‖ + 5 / ‖X - B‖ + 3 / ‖X - L‖ -/ ring
theorem ons (B L X : Space) (x : Config 10) : KK B L X + ∑ i, ∑ j ∈ Iio i, (1 / ‖x i - x j‖ - 0.974 * softCoulomb 0.57 ‖x i - x j‖) - ∑ i, (5 * (1 / ‖x i - B‖ - softCoulomb (cnu 0) ‖x i - B‖) + 3 * (1 / ‖x i - L‖ - softCoulomb (cnu 1) ‖x i - L‖) + (1 / ‖x i - X‖ - softCoulomb (cnu 2) ‖x i - X‖)) ≤ (Mol B L X).potential x := by
  have h := onsager_clouds x (w := fun _ => 1 / 0.6498) (fun _ => by norm_num) (range 3) (fun c => cZ c / 0.974) (fun c => if c = 0 then B else if c = 1 then L else X) (v := cvv) (fun c _ => by unfold cvv cnu; /-> c : ℕ;  x✝ : c ∈ range 3  ⊢ 0 < 1 / (if c = 0 then 0.483 else if c = 1 then 0.485 else 0.568) ^ 2 - 1 / 0.6498 -/ split_ifs <;> norm_num)
  have e1 : ∀ c, 1 / √(1 / 0.6498 + cvv c) = cnu c := fun c => by
    --> c : ℕ  ⊢ 1 / √(1 / 0.6498 + cvv c) = cnu c
    have : 0 < cnu c := by unfold cnu; split_ifs <;> norm_num
    rw [show 1 / 0.6498 + cvv c = (1 / cnu c) ^ 2 by unfold cvv; push_cast; ring, Real.sqrt_sq (by positivity)]; /-> ⊢ 1 / (1 / cnu c) = cnu c -/ simp
  have e2 : 1 / √(1 / 0.6498 + 1 / 0.6498) = 0.57 := by
    rw [show (1 / 0.6498 + 1 / 0.6498 : ℝ) = (1 / 0.57) ^ 2 by norm_num, Real.sqrt_sq (by positivity)]; /-> ⊢ 1 / (1 / 0.57) = 0.57 -/ simp
  have e3 : 1 / √(2 * Real.pi * (1 / 0.6498)) = 0.57 / √Real.pi := by
    rw [show (2 * Real.pi * (1 / 0.6498) : ℝ) = Real.pi * (1 / 0.57) ^ 2 by ring, Real.sqrt_mul Real.pi_pos.le, Real.sqrt_sq (by positivity)]; /-> ⊢ 1 / (√Real.pi * (1 / 0.57)) = 0.57 / √Real.pi -/ ring
  have e4 : ∀ a c, 1 / √(cvv a + cvv c) = cnn a c := fun a c => by simp [cnn]
  have e5 : ∀ a c, cnn a c = cnn c a := fun a c => by rw [← e4, ← e4, add_comm]
  simp only [e1, e2, e3, e4] at h
  --> h : ∑ x_1, (∑ x_2 ∈ range 3, cZ x_2 / 0.974 * softCoulomb (cnu x_2) ‖x x_1 - if x_2 = 0 then B else if x_2 = 1 then L else X‖ - 0.57 / √Real.pi) - (∑ x ∈ range 3, ∑ x_1 ∈ range 3, cZ x / 0.974 * softCoulomb (cnn x x_1) ‖(if x = 0 then B else if x = 1 then L else X) - if x_1 = 0 then B else if x_1 = 1 then L else X‖ * (cZ x_1 / 0.974)) / 2 ≤ ∑ x_1, ∑ x_2 < x_1, softCoulomb 0.57 ‖x x_1 - x x_2‖
  simp only [sum_range_succ, sum_range_zero, cZ0, cZ1, cZ2, if_true, if_false, one_ne_zero, OfNat.ofNat_ne_zero, OfNat.ofNat_ne_one, sub_self, norm_zero, softCoulomb_zero, zero_add, e5 1 0, e5 2 0, e5 2 1, norm_sub_rev B L, norm_sub_rev B X, norm_sub_rev L X] at h
  rw [mol_pot]; simp only [KK, pr, CC0, cZ0, cZ1, cZ2]
  --> ⊢ -(10 * 0.974 * 0.57 + (25 * cnn 0 0 + 9 * cnn 1 1 + cnn 2 2) / 0.974) / √Real.pi + 5 * 3 * (1 / ‖L - B‖ - softCoulomb (cnn 0 1) ‖L - B‖ / 0.974) + 5 * 1 * (1 / ‖X - B‖ - softCoulomb (cnn 0 2) ‖X - B‖ / 0.974) + 3 * 1 * (1 / ‖X - L‖ - softCoulomb (cnn 1 2) ‖X - L‖ / 0.974) + … - … ≤ ∑ i, ∑ j < i, 1 / ‖x i - x j‖ - ∑ i, (5 / ‖x i - B‖ + 3 / ‖x i - L‖ + 1 / ‖x i - X‖) + (15 / ‖L - B‖ + 5 / ‖X - B‖ + 3 / ‖X - L‖)
  simp only [sum_sub_distrib, sum_add_distrib, div_eq_mul_inv, ← mul_sum, sum_const, card_univ, Fintype.card_fin, nsmul_eq_mul] at h ⊢
  push_cast at h ⊢
  linarith
theorem red (F : Omg.Facts) {B L X : Space} {c : ℝ} (h : CertLe (fun y => pa 0 ‖y - B‖ + pa 1 ‖y - L‖ + pa 2 ‖y - X‖) c) : AtLeast (Mol B L X) (KK B L X - (c + 0.0135) / 1.0002) := by
  obtain ⟨W, h, l⟩ := h
  --> W : Space → ℝ;  h : Cert ww W c
  --> l : ∀ (x : Space), (fun y => pa 0 ‖y - B‖ + pa 1 ‖y - L‖ + pa 2 ‖y - X‖) x ≤ W x
  intro ψ t p
  --> ψ : (Fin 10 → Space) → ℝ;  t : Test ψ;  p : (Mol B L X).Allowed ψ
  --> ⊢ (KK B L X - (c + 135e-4) / 1.0002) * ∫ (x : Fin 10 → Space), ψ x ^ 2 ≤ (Mol B L X).energy ψ
  have a := h.le (fun _ => 1) contDiff_const (by simp) ψ t p
  --> a : 0 ≤ (∑ i, F1 i W fun x => 1 * ψ x) + P2 ww (fun x => 1) ψ + c * ∫ (x : Config 10), ψ x ^ 2
  simp only [P2, one_mul, one_pow, mul_one, F1_eq t h.cW] at a
  --> a : 0 ≤ (∑ x, ((∫ (x_1 : Config 10), gradSqOf x ψ x_1) / 2 - ∫ (x_1 : Config 10), W (x_1 x) * ψ x_1 ^ 2) + ∫ (x : Config 10), (∑ x_1, ∑ x_2 < x_1, ww ‖x x_1 - x x_2‖) * ψ x ^ 2) + c * ∫ (x : Config 10), ψ x ^ 2
  have wV : Weight (Mol B L X).potential := Weight.molecule _ _
  have tr := t.trial
  --> tr : Trial ψ
  rw [QM.energy_eq wV tr]
  --> ⊢ … ≤ ∑ i, (∫ (x : Config 10), gradSqOf i ψ x) / (2 * (Mol B L X).mass i) + ∫ (x : Fin 10 → Space), (Mol B L X).potential x * ψ x ^ 2
  have i1 : Integrable fun x => (Mol B L X).potential x * ψ x ^ 2 := by fun_prop
  have i2 : ∀ (i : Fin 10) (A : Space), Integrable fun x : Config 10 => 1 / ‖x i - A‖ ^ 2 * ψ x ^ 2 := fun i A => by fun_prop
  have i3 : ∀ i : Fin 10, Integrable fun x : Config 10 => W (x i) * ψ x ^ 2 := fun i => int_sq t (h.cW.comp (continuous_apply i))
  have i4 : Integrable fun x : Config 10 => (∑ i, ∑ j ∈ Iio i, ww ‖x i - x j‖) * ψ x ^ 2 := int_sq t (by have := h.cw; /-> this : Continuous ww  ⊢ Continuous fun x => ∑ i, ∑ j < i, ww ‖x i - x j‖ -/ fun_prop)
  have i5 : Integrable fun x : Config 10 => (1.0002 * KK B L X - 0.0135) * ψ x ^ 2 := int_sq t continuous_const
  let H (i : Fin 10) (x : Config 10) := W (x i) * ψ x ^ 2 + 0.0000075 * (1 / ‖x i - B‖ ^ 2 * ψ x ^ 2 + 1 / ‖x i - L‖ ^ 2 * ψ x ^ 2 + 1 / ‖x i - X‖ ^ 2 * ψ x ^ 2)
  have i6 : ∀ i, Integrable (H i) := fun i => (i3 i).add ((((i2 i B).add (i2 i L)).add (i2 i X)).const_mul _)
  have b : ∑ i, ∫ x, H i x ≤ ∑ i : Fin 10, ((∫ x : Config 10, W (x i) * ψ x ^ 2) + 0.0002 * ((∫ x, gradSqOf i ψ x) / 2)) := sum_le_sum fun i _ => by
    --> i : Fin 10;  x✝ : i ∈ univ
    --> ⊢ ∫ (x : Config 10), H i x ≤ (∫ (x : Config 10), W (x i) * ψ x ^ 2) + 2e-4 * ((∫ (x : Config 10), gradSqOf i ψ x) / 2)
    simp only [H]
    --> ⊢ ∫ (x : Config 10), W (x i) * ψ x ^ 2 + 75e-7 * (1 / ‖x i - B‖ ^ 2 * ψ x ^ 2 + 1 / ‖x i - L‖ ^ 2 * ψ x ^ 2 + 1 / ‖x i - X‖ ^ 2 * ψ x ^ 2) ≤ …
    rw [integral_add (i3 i) (by exact (((i2 i B).add (i2 i L)).add (i2 i X)).const_mul _), integral_const_mul, integral_add (by exact (i2 i B).add (i2 i L)) (i2 i X), integral_add (i2 i B) (i2 i L)]
    --> ⊢ ∫ (a : Config 10), W (a i) * ψ a ^ 2 ∂volume + 75e-7 * (∫ (a : Config 10), 1 / ‖a i - B‖ ^ 2 * ψ a ^ 2 ∂volume + ∫ (a : Config 10), 1 / ‖a i - L‖ ^ 2 * ψ a ^ 2 ∂volume + ∫ (a : Config 10), 1 / ‖a i - X‖ ^ 2 * ψ a ^ 2 ∂volume) ≤ …
    have : 0 ≤ ∫ x, gradSqOf i ψ x := integral_nonneg fun x => by simp only [gradSqOf, Pi.zero_apply]; /-> x : Config 10  ⊢ 0 ≤ ∑ k, pd (unitOf i k) ψ x ^ 2 -/ positivity
    linarith [hardy_nucleus t i B, hardy_nucleus t i L, hardy_nucleus t i X]
  have i7 := integrable_finsetSum univ fun i _ => i6 i
  --> i7 : Integrable (fun a => ∑ i, H i a) volume
  have m : ∫ x : Config 10, ((∑ i, ∑ j ∈ Iio i, ww ‖x i - x j‖) * ψ x ^ 2 + (1.0002 * KK B L X - 0.0135) * ψ x ^ 2) ≤ ∫ x, (1.0002 * ((Mol B L X).potential x * ψ x ^ 2) + ∑ i, H i x) := by
    refine integral_mono_ae (i4.add i5) ((i1.const_mul _).add i7) ?_
    --> ⊢ (fun x => …) ≤ᵐ[volume] fun x => …
    filter_upwards [ae_distinct] with x hx
    --> x : Config 10;  hx : ∀ (i j : Fin 10), i ≠ j → x i ≠ x j
    --> ⊢ (∑ i, ∑ j < i, ww ‖x i - x j‖) * ψ x ^ 2 + (1.0002 * KK B L X - 135e-4) * ψ x ^ 2 ≤ 1.0002 * ((Mol B L X).potential x * ψ x ^ 2) + ∑ i, H i x
    have o := ons B L X x
    --> o : KK B L X + ∑ i, ∑ j < i, (1 / ‖x i - x j‖ - 0.974 * softCoulomb 0.57 ‖x i - x j‖) - ∑ i, (5 * (1 / ‖x i - B‖ - softCoulomb (cnu 0) ‖x i - B‖) + 3 * (1 / ‖x i - L‖ - softCoulomb (cnu 1) ‖x i - L‖) + (1 / ‖x i - X‖ - softCoulomb (cnu 2) ‖x i - X‖)) ≤ (Mol B L X).potential x
    have u : ∑ i, ∑ j ∈ Iio i, ww ‖x i - x j‖ ≤ ∑ i, ∑ j ∈ Iio i, (1.0002 * (1 / ‖x i - x j‖ - 0.974 * softCoulomb 0.57 ‖x i - x j‖) + 0.0003) :=
      sum_le_sum fun i _ => sum_le_sum fun j hj => ww_le F (norm_pos_iff.2 (sub_ne_zero.2 (hx i j (mem_Iio.1 hj).ne')))
    have n : ∑ i : Fin 10, ∑ j ∈ Iio i, (0.0003 : ℝ) = 0.0135 := by
      simp only [sum_const, Fin.card_Iio, nsmul_eq_mul]; rw [Fin.sum_univ_eq_sum_range (fun i => (i : ℝ) * 0.0003)]; /-> ⊢ ∑ i ∈ range 10, ↑i * 3e-4 = 135e-4 -/ norm_num [sum_range_succ]
    simp only [sum_add_distrib, ← mul_sum, n] at u
    --> u : ∑ i, ∑ j < i, ww ‖x i - x j‖ ≤ 1.0002 * ∑ i, ∑ i_1 < i, (1 / ‖x i - x i_1‖ - 0.974 * softCoulomb 0.57 ‖x i - x i_1‖) + 135e-4
    have v : ∑ i, 1.0002 * ψ x ^ 2 * (5 * (1 / ‖x i - B‖ - softCoulomb (cnu 0) ‖x i - B‖) + 3 * (1 / ‖x i - L‖ - softCoulomb (cnu 1) ‖x i - L‖) + (1 / ‖x i - X‖ - softCoulomb (cnu 2) ‖x i - X‖)) ≤ ∑ i, H i x := sum_le_sum fun i _ => by
      --> i : Fin 10;  x✝ : i ∈ univ
      --> ⊢ 1.0002 * ψ x ^ 2 * (5 * (1 / ‖x i - B‖ - softCoulomb (cnu 0) ‖x i - B‖) + 3 * (1 / ‖x i - L‖ - softCoulomb (cnu 1) ‖x i - L‖) + (1 / ‖x i - X‖ - softCoulomb (cnu 2) ‖x i - X‖)) ≤ H i x
      have := mul_le_mul_of_nonneg_right (l (x i)) (sq_nonneg (ψ x))
      --> this : (fun y => pa 0 ‖y - B‖ + pa 1 ‖y - L‖ + pa 2 ‖y - X‖) (x i) * ψ x ^ 2 ≤ W (x i) * ψ x ^ 2
      simp only [H, pa, cZ0, cZ1, cZ2, div_eq_mul_inv, mul_inv] at this ⊢; linarith
    rw [← mul_sum] at v
    --> v : 1.0002 * ψ x ^ 2 * ∑ i, … ≤ ∑ i, H i x
    linarith [mul_le_mul_of_nonneg_right o (sq_nonneg (ψ x)), mul_le_mul_of_nonneg_right u (sq_nonneg (ψ x))]
  rw [integral_add i4 i5, integral_add (i1.const_mul _) i7, integral_const_mul, integral_const_mul, integral_finsetSum _ fun i _ => i6 i] at m
  --> m : (∫ (a : Config 10), (∑ i, ∑ j < i, ww ‖a i - a j‖) * ψ a ^ 2) + (1.0002 * KK B L X - 135e-4) * ∫ (a : Config 10), ψ a ^ 2 ≤ (1.0002 * ∫ (a : Fin 10 → Space), (Mol B L X).potential a * ψ a ^ 2) + ∑ i, ∫ (a : Config 10), H i a ∂volume
  rw [sum_add_distrib, ← mul_sum] at b; rw [sum_sub_distrib] at a
  --> a : 0 ≤ ((∑ x, … - ∑ x, …) + …) + c * ∫ (x : Config 10), ψ x ^ 2
  --> b : ∑ i, ∫ (x : Config 10), H i x ≤ (∑ x, ∫ (x_1 : Config 10), W (x_1 x) * ψ x_1 ^ 2) + 2e-4 * ∑ i, (∫ (x : Config 10), gradSqOf i ψ x) / 2
  simp only [show ∀ i, (Mol B L X).mass i = 1 from fun _ => rfl, mul_one]
  --> ⊢ … ≤ ∑ x, (∫ (x_1 : Config 10), gradSqOf x ψ x_1) / 2 + …
  first | linear_combination (5000 / 5001) * a + (5000 / 5001) * b + (5000 / 5001) * m
theorem npt (x z a b : ℝ) : ‖pt x z - pt a b‖ ^ 2 = (x - a) ^ 2 + (z - b) ^ 2 := by rw [nsq]; simp [pt]
theorem pt00 : pt 0 0 = 0 := by ext i; fin_cases i <;> simp [pt]
theorem rot (U V : Space) : ∃ (Q : Space ≃ₗᵢ[ℝ] Space) (x z : ℝ), 0 ≤ x ∧ Q (pt 0 ‖U‖) = U ∧ Q (pt x z) = V := by
  have ne : ∀ a b : Space, ‖a‖ ^ 2 = ‖b‖ ^ 2 → ‖a‖ = ‖b‖ := fun a b h => (sq_eq_sq₀ (norm_nonneg _) (norm_nonneg _)).1 h
  obtain ⟨P, hP⟩ : ∃ P : Space ≃ₗᵢ[ℝ] Space, P (pt 0 ‖U‖) = U := ⟨_, Submodule.reflection_sub (ne _ _ (by rw [nsq]; /-> ⊢ (pt 0 ‖U‖).ofLp 0 ^ 2 + (pt 0 ‖U‖).ofLp 1 ^ 2 + (pt 0 ‖U‖).ofLp 2 ^ 2 = ‖U‖ ^ 2 -/ simp [pt]))⟩
  obtain ⟨Y, rfl⟩ := P.surjective V
  --> Y : Space  ⊢ ∃ Q x z, 0 ≤ x ∧ Q (pt 0 ‖U‖) = U ∧ Q (pt x z) = P Y
  have h := Submodule.reflection_sub (ne (pt √(Y 0 ^ 2 + Y 1 ^ 2) (Y 2)) Y (by rw [nsq, nsq]; simp [pt]; /-> ⊢ √(Y.ofLp 0 ^ 2 + Y.ofLp 1 ^ 2) ^ 2 = Y.ofLp 0 ^ 2 + Y.ofLp 1 ^ 2 -/ exact Real.sq_sqrt (by positivity)))
  --> h : (ℝ ∙ (pt (√(Y.ofLp 0 ^ 2 + Y.ofLp 1 ^ 2)) (Y.ofLp 2) - Y))ᗮ.reflection (pt (√(Y.ofLp 0 ^ 2 + Y.ofLp 1 ^ 2)) (Y.ofLp 2)) = Y
  refine ⟨(Submodule.reflection (ℝ ∙ (pt √(Y 0 ^ 2 + Y 1 ^ 2) (Y 2) - Y))ᗮ).trans P, √(Y 0 ^ 2 + Y 1 ^ 2), Y 2, Real.sqrt_nonneg _, ?_, congrArg P h⟩
  --> ⊢ ((ℝ ∙ (pt (√(Y.ofLp 0 ^ 2 + Y.ofLp 1 ^ 2)) (Y.ofLp 2) - Y))ᗮ.reflection.trans P) (pt 0 ‖U‖) = U
  rw [LinearIsometryEquiv.trans_apply, Submodule.reflection_mem_subspace_eq_self, hP]
  --> ⊢ pt 0 ‖U‖ ∈ (ℝ ∙ (pt (√(Y.ofLp 0 ^ 2 + Y.ofLp 1 ^ 2)) (Y.ofLp 2) - Y))ᗮ
  rw [Submodule.mem_orthogonal_singleton_iff_inner_right]; /-> ⊢ inner ℝ (pt (√(Y.ofLp 0 ^ 2 + Y.ofLp 1 ^ 2)) (Y.ofLp 2) - Y) (pt 0 ‖U‖) = 0 -/ simp [pt, PiLp.inner_apply, Fin.sum_univ_three]
def Good (d e : ℝ) := ∀ x z, 0 ≤ x → pt x z ≠ pt 0 0 → pt x z ≠ pt 0 d → ∃ c, CertLe (fun y => Vf 3 (pt 0 0) y + Vf 4 (pt 0 d) y + pa 2 ‖y - pt x z‖) c ∧ e ≤ KK (pt 0 0) (pt 0 d) (pt x z) - (c + 10 * (pkap 3 + pkap 4) + 0.0135) / 1.0002
theorem scal {B L X a : Space} {e t : ℝ} (Q : Space ≃ₗᵢ[ℝ] Space) (ht : 0 < t) (h : AtLeast (Mol B L X) e) {ψ : Config 10 → ℝ} (s : Test ψ) (p : Pauli 5 ψ) :
    e * ∫ x, ψ x ^ 2 ≤ t ^ 2 * ∑ i, (∫ x, gradSqOf i ψ x) / 2 + t * ∫ x, (Mol (t • Q B + a) (t • Q L + a) (t • Q X + a)).potential x * ψ x ^ 2 := by
  obtain ⟨-, s', g⟩ := similarity Q a ht ψ
  --> s' : Test ψ → Test fun x => ψ fun i => t • Q (x i) + a
  --> g : ∀ (j : Fin 10) (x : Config 10), gradSqOf j (fun x => ψ fun i => t • Q (x i) + a) x = t ^ 2 * gradSqOf j ψ fun i => t • Q (x i) + a
  have := h _ (s' s) (show Pauli 5 (fun x : Config 10 => ψ fun i => t • Q (x i) + a) by simpa using (pauli_similarity Q a ht 5 ψ 1 one_pos).2 p)
  --> this : e * ∫ (x : Fin 10 → Space), (ψ fun i => t • Q (x i) + a) ^ 2 ≤ (Mol B L X).energy fun x => ψ fun i => t • Q (x i) + a
  rw [QM.energy_eq (S := Mol B L X) (Weight.molecule _ _) (s' s).trial] at this
  --> this : … ≤ ∑ i, (∫ (x : Config 10), gradSqOf i (fun x => ψ fun i => t • Q (x i) + a) x) / (2 * (Mol B L X).mass i) + ∫ (x : Fin 10 → Space), (Mol B L X).potential x * (ψ fun i => t • Q (x i) + a) ^ 2
  have n : ∀ u v : Space, ‖t • Q u + a - (t • Q v + a)‖ = ‖u - v‖ * t := fun u v => by
    --> u v : Space  ⊢ ‖t • Q u + a - (t • Q v + a)‖ = ‖u - v‖ * t
    rw [add_sub_add_right_eq_sub, ← smul_sub, ← map_sub, norm_smul, Q.norm_map, Real.norm_of_nonneg ht.le, mul_comm]
  have v : ∀ x, (Mol B L X).potential x = t * (Mol (t • Q B + a) (t • Q L + a) (t • Q X + a)).potential fun i => t • Q (x i) + a := fun x => by
    --> x : Fin 10 → Space  ⊢ (Mol B L X).potential x = t * … fun i => t • Q (x i) + a
    simp only [mol_pot, n, ← div_div, ← add_div, ← sum_div, ← sub_div]; /-> ⊢ ∑ i, ∑ j < i, 1 / ‖x i - x j‖ - ∑ i, (5 / ‖x i - B‖ + 3 / ‖x i - L‖ + 1 / ‖x i - X‖) + (15 / ‖L - B‖ + 5 / ‖X - B‖ + 3 / ‖X - L‖) = t * ((∑ i, ∑ i_1 < i, 1 / ‖x i - x i_1‖ - ∑ i, (5 / ‖x i - B‖ + 3 / ‖x i - L‖ + 1 / ‖x i - X‖) + (15 / ‖L - B‖ + 5 / ‖X - B‖ + 3 / ‖X - L‖)) / t) -/ rw [mul_div_cancel₀ _ ht.ne']
  simp only [show ∀ i, (Mol B L X).mass i = 1 from fun _ => rfl, mul_one, g, v, mul_assoc, integral_const_mul, fun i => (similarity Q a ht (gradSqOf i ψ)).1] at this
  --> this : … ≤ ∑ x, t ^ 2 * ((∫ (x_1 : Config 10), gradSqOf x ψ x_1) / t ^ (10 * 3)) / 2 + t * ∫ (a_1 : Fin 10 → Space), ((Mol (t • Q B + a) (t • Q L + a) (t • Q X + a)).potential fun i => t • Q (a_1 i) + a) * (ψ fun i => t • Q (a_1 i) + a) ^ 2
  rw [(similarity Q a ht (fun x => ψ x ^ 2)).1, (similarity Q a ht (fun x => (Mol (t • Q B + a) (t • Q L + a) (t • Q X + a)).potential x * ψ x ^ 2)).1] at this
  --> this : e * ((∫ (x : Config 10), ψ x ^ 2) / t ^ (10 * 3)) ≤ … + t * ((∫ (x : Config 10), … x * ψ x ^ 2) / t ^ (10 * 3))
  simp only [← sum_div, ← mul_sum] at this ⊢
  --> this : … ≤ t ^ 2 * ((∑ i, ∫ (x : Config 10), gradSqOf i ψ x) / t ^ (10 * 3)) / 2 + …
  --> ⊢ e * ∫ (x : Config 10), ψ x ^ 2 ≤ t ^ 2 * ((∑ i, ∫ (x : Config 10), gradSqOf i ψ x) / 2) + …
  refine (div_le_div_iff_of_pos_right (pow_pos ht (10 * 3))).1 ?_
  --> ⊢ (e * ∫ (x : Config 10), ψ x ^ 2) / t ^ (10 * 3) ≤ (… + …) / t ^ (10 * 3)
  linear_combination this
theorem lower (F : Omg.Facts) (FP : Pot.Facts) {E : ℝ} (hE : E < 0) (H : ∀ t > 0, ∃ d > 0, Good d (E * (2 * (t / d) - (t / d) ^ 2))) (R : Fin 3 → Space) (hR : Function.Injective R) : E ≤ energyAt R := by
  have : energyAt R = (Mol (R 0) (R 1) (R 2)).groundEnergy := by simp [energyAt, surface, Mol, List.ofFn_succ]
  rw [this]; refine (Regular.le_groundEnergy_iff_states (S := Mol (R 0) (R 1) (R 2)) (regular_molecule _ _ _)).2 fun ψ h => ?_
  --> ψ : (Fin 10 → Space) → ℝ;  h : (Mol (R 0) (R 1) (R 2)).IsState ψ
  --> ⊢ E ≤ (Mol (R 0) (R 1) (R 2)).energy ψ
  have s : Test ψ := ⟨h.1, h.2.1⟩
  rw [QM.energy_eq (S := Mol _ _ _) (Weight.molecule _ _) s.trial]
  --> ⊢ E ≤ ∑ i, (∫ (x : Config 10), gradSqOf i ψ x) / (2 * (Mol (R 0) (R 1) (R 2)).mass i) + ∫ (x : Fin 10 → Space), (Mol (R 0) (R 1) (R 2)).potential x * ψ x ^ 2
  simp only [show ∀ i, (Mol (R 0) (R 1) (R 2)).mass i = 1 from fun _ => rfl, mul_one]
  --> ⊢ E ≤ ∑ x, (∫ (x_1 : Config 10), gradSqOf x ψ x_1) / 2 + …
  have T0 : 0 ≤ ∑ i, (∫ x, gradSqOf i ψ x) / 2 := sum_nonneg fun i _ => div_nonneg (integral_nonneg fun x => by simp only [gradSqOf, Pi.zero_apply]; positivity) two_pos.le
  have D0 : 0 < ‖R 1 - R 0‖ := norm_pos_iff.2 (sub_ne_zero.2 (hR.ne (by decide)))
  have K : ∀ l > 0, ∀ e, Good (‖R 1 - R 0‖ / l) e → e ≤ l ^ 2 * ∑ i, (∫ x, gradSqOf i ψ x) / 2 + l * ∫ x, (Mol (R 0) (R 1) (R 2)).potential x * ψ x ^ 2 := fun l hl e g => by
    --> l : ℝ;  hl : l > 0;  e : ℝ;  g : Good (‖R 1 - R 0‖ / l) e
    --> ⊢ e ≤ l ^ 2 * ∑ i, (∫ (x : Config 10), gradSqOf i ψ x) / 2 + l * …
    obtain ⟨Q, x, z, hx, q1, q2⟩ := rot (l⁻¹ • (R 1 - R 0)) (l⁻¹ • (R 2 - R 0))
    --> Q : Space ≃ₗᵢ[ℝ] Space;  x z : ℝ;  hx : 0 ≤ x;  q1 : Q (pt 0 ‖l⁻¹ • (R 1 - R 0)‖) = l⁻¹ • (R 1 - R 0)
    --> q2 : Q (pt x z) = l⁻¹ • (R 2 - R 0)
    rw [norm_smul, Real.norm_of_nonneg (by positivity), inv_mul_eq_div] at q1
    --> q1 : Q (pt 0 (‖R 1 - R 0‖ / l)) = l⁻¹ • (R 1 - R 0)
    have r0 : l • Q (pt 0 0) + R 0 = R 0 := by simp [pt00]
    have r1 : l • Q (pt 0 (‖R 1 - R 0‖ / l)) + R 0 = R 1 := by rw [q1, smul_inv_smul₀ hl.ne']; /-> ⊢ R 1 - R 0 + R 0 = R 1 -/ simp
    have r2 : l • Q (pt x z) + R 0 = R 2 := by rw [q2, smul_inv_smul₀ hl.ne']; /-> ⊢ R 2 - R 0 + R 0 = R 2 -/ simp
    obtain ⟨c, hc, le⟩ := g x z hx (fun q => hR.ne (by decide : (2 : Fin 3) ≠ 0) (by rw [← r2, q, r0])) (fun q => hR.ne (by decide : (2 : Fin 3) ≠ 1) (by rw [← r2, q, r1]))
    --> c : ℝ;  hc : CertLe (fun y => Vf 3 (pt 0 0) y + Vf 4 (pt 0 (‖R 1 - R 0‖ / l)) y + pa 2 ‖y - pt x z‖) c
    --> le : e ≤ KK (pt 0 0) (pt 0 (‖R 1 - R 0‖ / l)) (pt x z) - (c + 10 * (pkap 3 + pkap 4) + 135e-4) / 1.0002
    obtain ⟨k0, h0⟩ := heavy FP two_pos; obtain ⟨k1, h1⟩ := heavy FP one_lt_two
    --> k0 : 0 < pkap (0 + 3);  h0 : ∀ (A y : Space), pa 0 ‖y - A‖ ≤ Vf (0 + 3) A y + pkap (0 + 3)
    --> k1 : 0 < pkap (1 + 3);  h1 : ∀ (A y : Space), pa 1 ‖y - A‖ ≤ Vf (1 + 3) A y + pkap (1 + 3)
    have := scal (a := R 0) Q hl (red F (B := pt 0 0) (L := pt 0 (‖R 1 - R 0‖ / l)) (X := pt x z) (hc.mono (pkap 3 + pkap 4) (add_pos k0 k1).le (fun y => by linarith [h0 (pt 0 0) y, h1 (pt 0 (‖R 1 - R 0‖ / l)) y]) le_rfl)) s h.2.2.1
    --> this : (KK (pt 0 0) (pt 0 (‖R 1 - R 0‖ / l)) (pt x z) - (c + 10 * (pkap 3 + pkap 4) + 135e-4) / 1.0002) * ∫ (x : Config 10), ψ x ^ 2 ≤ l ^ 2 * ∑ i, (∫ (x : Config 10), gradSqOf i ψ x) / 2 + l * ∫ (x_1 : Fin 10 → Space), (Mol (l • Q (pt 0 0) + R 0) (l • Q (pt 0 (‖R 1 - R 0‖ / l)) + R 0) (l • Q (pt x z) + R 0)).potential x_1 * ψ x_1 ^ 2
    rw [r0, r1, r2, h.2.2.2] at this; /-> this : … * 1 ≤ … + l * ∫ (x : Fin 10 → Space), (Mol (R 0) (R 1) (R 2)).potential x * ψ x ^ 2 -/ linarith
  generalize ∑ i, (∫ x, gradSqOf i ψ x) / 2 = T at *
  --> T : ℝ;  T0 : 0 ≤ T;  K : ∀ l > 0, ∀ (e : ℝ), Good (‖R 1 - R 0‖ / l) e → e ≤ l ^ 2 * T + …
  --> ⊢ E ≤ T + ∫ (x : Fin 10 → Space), (Mol (R 0) (R 1) (R 2)).potential x * ψ x ^ 2
  generalize ∫ x, (Mol (R 0) (R 1) (R 2)).potential x * ψ x ^ 2 = V at *
  --> V : ℝ;  K : ∀ l > 0, ∀ (e : ℝ), Good (‖R 1 - R 0‖ / l) e → e ≤ l ^ 2 * T + l * V  ⊢ E ≤ T + V
  generalize ‖R 1 - R 0‖ = D at *
  --> D : ℝ;  D0 : 0 < D;  K : ∀ l > 0, ∀ (e : ℝ), Good (D / l) e → e ≤ l ^ 2 * T + l * V
  by_contra! c
  --> c : T + V < E  ⊢ False
  obtain ⟨σ, rfl⟩ : ∃ σ, V = 2 * E * σ := ⟨V / (2 * E), by have := hE.ne; /-> this : E ≠ 0  ⊢ V = 2 * E * (V / (2 * E)) -/ field_simp⟩
  have s0 : 0 < σ := by nlinarith
  obtain ⟨d, hd, g⟩ := H (σ * D) (by positivity)
  --> d : ℝ;  hd : d > 0;  g : Good d (E * (2 * (σ * D / d) - (σ * D / d) ^ 2))
  have l0 : 0 < D / d := by positivity
  have := K (D / d) l0 _ (by rwa [div_div_cancel₀ D0.ne'])
  --> this : E * (2 * (σ * D / d) - (σ * D / d) ^ 2) ≤ (D / d) ^ 2 * T + D / d * (2 * E * σ)
  rw [mul_div_assoc] at this
  --> this : E * (2 * (σ * (D / d)) - (σ * (D / d)) ^ 2) ≤ (D / d) ^ 2 * T + D / d * (2 * E * σ)
  have q : T + E * σ ^ 2 < 0 := by nlinarith [mul_nonneg (neg_pos.2 hE).le (sq_nonneg (σ - 1))]
  nlinarith [mul_neg_of_pos_of_neg (pow_pos l0 2) q]
end LB
end
end

-- Module Jen
section
noncomputable section
namespace LB
open QM MeasureTheory Finset Numerics
set_option maxHeartbeats 200000
theorem le_of_sq_le_sq' {a b : ℝ} (h : a ^ 2 ≤ b ^ 2) (p : 0 ≤ b) : a ≤ b := (abs_le_of_sq_le_sq' h p).2
theorem exp_cv {t : ℝ} (h0 : 0 ≤ t) (h1 : t ≤ 1) (u v : ℝ) : Real.exp ((1 - t) * u + t * v) ≤ (1 - t) * Real.exp u + t * Real.exp v :=
  convexOn_exp.2 (Set.mem_univ u) (Set.mem_univ v) (sub_nonneg.2 h1) h0 (by ring)
def Cv (f : ℝ → ℝ) := ∀ t, 0 ≤ t → t ≤ 1 → ∀ u v, f ((1 - t) * u + t * v) ≤ (1 - t) * f u + t * f v
theorem Vq_cv (a) : Cv (Vq a) := fun t h0 h1 u v => by
  --> ⊢ Vq a ((1 - t) * u + t * v) ≤ (1 - t) * Vq a u + t * Vq a v
  simp only [Vq, mul_sum, ← sum_add_distrib]; refine sum_le_sum fun i _ => ?_
  --> i : ℕ;  x✝ : i ∈ range (vn a)
  --> ⊢ vc a i * Real.exp (-vb a i * ((1 - t) * u + t * v)) ≤ (1 - t) * (vc a i * Real.exp (-vb a i * u)) + t * (vc a i * Real.exp (-vb a i * v))
  have := mul_le_mul_of_nonneg_left (exp_cv h0 h1 (-vb a i * u) (-vb a i * v)) (vc_pos' a i).le
  --> this : vc a i * Real.exp ((1 - t) * (-vb a i * u) + t * (-vb a i * v)) ≤ vc a i * ((1 - t) * Real.exp (-vb a i * u) + t * Real.exp (-vb a i * v))
  rw [show -vb a i * ((1 - t) * u + t * v) = (1 - t) * (-vb a i * u) + t * (-vb a i * v) by ring]; /-> ⊢ vc a i * Real.exp ((1 - t) * (-vb a i * u) + t * (-vb a i * v)) ≤ … -/ linarith
@[fun_prop] theorem Vq_cont' (a) : Continuous (Vq a) := by unfold Vq; fun_prop
theorem dk (x : ℝ) : x / 0.974 = 500 / 487 * x := by rw [show (0.974:ℝ) = 487 / 500 by norm_num]; /-> ⊢ x / (487 / 500) = 500 / 487 * x -/ ring
theorem ds (x : ℝ) : x / 1.0002 = 5000 / 5001 * x := by rw [show (1.0002:ℝ) = 5001 / 5000 by norm_num]; /-> ⊢ x / (5001 / 5000) = 5000 / 5001 * x -/ ring
@[fun_prop] theorem Vf_cont' (a A) : Continuous (Vf a A) := by rw [funext (Vf_q a A)]; /-> ⊢ Continuous fun x => Vq a (‖x - A‖ ^ 2) -/ fun_prop
theorem boys_cv : Cv (boys 0) := fun t h0 h1 u v => by
  --> ⊢ boys 0 ((1 - t) * u + t * v) ≤ (1 - t) * boys 0 u + t * boys 0 v
  simp only [boys, ← intervalIntegral.integral_const_mul]
  rw [← intervalIntegral.integral_add (Continuous.intervalIntegrable (by fun_prop) _ _) (Continuous.intervalIntegrable (by fun_prop) _ _)]
  --> ⊢ … ≤ ∫ (x : ℝ) in 0..1, … + …
  refine intervalIntegral.integral_mono_on zero_le_one (Continuous.intervalIntegrable (by fun_prop) _ _) (Continuous.intervalIntegrable (by fun_prop) _ _) fun s _ => ?_
  --> s : ℝ;  x✝ : s ∈ Set.Icc 0 1
  --> ⊢ s ^ (2 * 0) * Real.exp (-((1 - t) * u + t * v) * s ^ 2) ≤ (1 - t) * (s ^ (2 * 0) * Real.exp (-u * s ^ 2)) + t * (s ^ (2 * 0) * Real.exp (-v * s ^ 2))
  simp only [mul_zero, pow_zero, one_mul]; /-> ⊢ Real.exp (-((1 - t) * u + t * v) * s ^ 2) ≤ (1 - t) * Real.exp (-u * s ^ 2) + t * Real.exp (-v * s ^ 2) -/ refine le_of_eq_of_le (congrArg _ (by ring)) (exp_cv h0 h1 _ _)
theorem boys_sh {x y k : ℝ} (k0 : 0 ≤ k) (h : y ≤ x + k) : boys 0 x ≤ boys 0 y * Real.exp k := by
  simp only [boys, ← intervalIntegral.integral_mul_const]
  refine intervalIntegral.integral_mono_on zero_le_one (Continuous.intervalIntegrable (by fun_prop) _ _) (Continuous.intervalIntegrable (by fun_prop) _ _) fun s hs => ?_
  --> s : ℝ;  hs : s ∈ Set.Icc 0 1
  --> ⊢ s ^ (2 * 0) * Real.exp (-x * s ^ 2) ≤ s ^ (2 * 0) * Real.exp (-y * s ^ 2) * Real.exp k
  simp only [mul_zero, pow_zero, one_mul, ← Real.exp_add, Real.exp_le_exp]
  --> ⊢ -x * s ^ 2 ≤ -y * s ^ 2 + k
  nlinarith [mul_le_mul_of_nonneg_right h (sq_nonneg s), mul_le_mul_of_nonneg_left (pow_le_one₀ hs.1 hs.2 : s ^ 2 ≤ 1) k0]
theorem cZ_pos' (c) : 0 < cZ c := by unfold cZ; split_ifs <;> norm_num
theorem cnn_nn (a c) : 0 ≤ cnn a c := by unfold cnn; /-> ⊢ 0 ≤ 1 / √(cvv a + cvv c) -/ positivity
theorem crude (a c) {D r : ℝ} (h : 0 < D) (l : D ≤ r) : cZ a * cZ c * (1 - 1 / 0.974) / D ≤ pr a c r := by
  rw [pr, mul_div_assoc]; refine mul_le_mul_of_nonneg_left ?_ (mul_pos (cZ_pos' a) (cZ_pos' c)).le
  --> ⊢ (1 - 1 / 0.974) / D ≤ 1 / r - softCoulomb (cnn a c) r / 0.974
  have := softCoulomb_le (cnn a c) (h.trans_le l); have := one_div_le_one_div_of_le h l
  --> this✝ : softCoulomb (cnn a c) r ≤ 1 / r;  this : 1 / r ≤ 1 / D
  rw [div_eq_mul_one_div _ D, dk, dk]; /-> ⊢ (1 - 500 / 487 * 1) * (1 / D) ≤ 1 / r - 500 / 487 * softCoulomb (cnn a c) r -/ linarith
def GG (c : ℕ) (r D h u : ℝ) := if r = 0 then cZ c * (1 - 1 / 0.974) / D else cZ c * ((3 - u / r ^ 2) / (2 * r) - 2 * cnn c 2 / √Real.pi / 0.974 * boys 0 (cnn c 2 ^ 2 * (u - h)))
theorem GG_cv (c r D h) : Cv fun u => -GG c r D h u := fun t h0 h1 u v => by
  --> ⊢ (fun u => -GG c r D h u) ((1 - t) * u + t * v) ≤ (1 - t) * (fun u => -GG c r D h u) u + t * (fun u => -GG c r D h u) v
  simp only [GG]; split_ifs; /-> h✝ : r = 0  ⊢ -(cZ c * (1 - 1 / 0.974) / D) ≤ (1 - t) * -(cZ c * (1 - 1 / 0.974) / D) + t * -(cZ c * (1 - 1 / 0.974) / D) -/ linarith
  --> h✝ : ¬r = 0
  --> ⊢ -(cZ c * ((3 - ((1 - t) * u + t * v) / r ^ 2) / (2 * r) - 2 * cnn c 2 / √Real.pi / 0.974 * boys 0 (cnn c 2 ^ 2 * ((1 - t) * u + t * v - h)))) ≤ (1 - t) * -(cZ c * ((3 - u / r ^ 2) / (2 * r) - 2 * cnn c 2 / √Real.pi / 0.974 * boys 0 (cnn c 2 ^ 2 * (u - h)))) + t * -(cZ c * ((3 - v / r ^ 2) / (2 * r) - 2 * cnn c 2 / √Real.pi / 0.974 * boys 0 (cnn c 2 ^ 2 * (v - h))))
  have z := cZ_pos' c; have n := cnn_nn c 2
  --> z : 0 < cZ c;  n : 0 ≤ cnn c 2
  have := mul_le_mul_of_nonneg_left (boys_cv t h0 h1 (cnn c 2 ^ 2 * (u - h)) (cnn c 2 ^ 2 * (v - h))) (by positivity : 0 ≤ cZ c * (2 * cnn c 2 / √Real.pi / 0.974))
  --> this : cZ c * (2 * cnn c 2 / √Real.pi / 0.974) * boys 0 ((1 - t) * (cnn c 2 ^ 2 * (u - h)) + t * (cnn c 2 ^ 2 * (v - h))) ≤ cZ c * (2 * cnn c 2 / √Real.pi / 0.974) * ((1 - t) * boys 0 (cnn c 2 ^ 2 * (u - h)) + t * boys 0 (cnn c 2 ^ 2 * (v - h)))
  rw [show cnn c 2 ^ 2 * ((1 - t) * u + t * v - h) = (1 - t) * (cnn c 2 ^ 2 * (u - h)) + t * (cnn c 2 ^ 2 * (v - h)) by ring]
  --> ⊢ -(cZ c * (… - 2 * cnn c 2 / √Real.pi / 0.974 * boys 0 ((1 - t) * (cnn c 2 ^ 2 * (u - h)) + t * (cnn c 2 ^ 2 * (v - h))))) ≤ …
  linear_combination this
theorem GG_le (c) {r D h R σ : ℝ} (hR : 0 < R) (s0 : 0 ≤ σ) (s1 : σ ≤ h) (hD : D ≤ R) (hr : 0 < r ∨ r = 0 ∧ 0 < D) : GG c r D h (R ^ 2 + σ) ≤ pr c 2 R := by
  rcases hr with hr | ⟨rfl, hr⟩
  swap; /-> hr : 0 < D  ⊢ GG c 0 D h (R ^ 2 + σ) ≤ pr c 2 R -/ · simpa only [GG, if_true, cZ2, mul_one] using crude c 2 hr hD
  --> hr : 0 < r
  rw [GG, if_neg hr.ne', pr, cZ2, mul_one, softCoulomb_eq_boys]
  --> ⊢ cZ c * ((3 - (R ^ 2 + σ) / r ^ 2) / (2 * r) - 2 * cnn c 2 / √Real.pi / 0.974 * boys 0 (cnn c 2 ^ 2 * (R ^ 2 + σ - h))) ≤ cZ c * (1 / R - 2 * cnn c 2 / √Real.pi * boys 0 (cnn c 2 ^ 2 * R ^ 2) / 0.974)
  refine mul_le_mul_of_nonneg_left (sub_le_sub ?_ ?_) (cZ_pos' c).le
  --> ⊢ (3 - (R ^ 2 + σ) / r ^ 2) / (2 * r) ≤ 1 / R
  · have : 1 / R - (3 - (R ^ 2 + σ) / r ^ 2) / (2 * r) = ((R - r) ^ 2 * (R + 2 * r) + σ * R) / (2 * r ^ 3 * R) := by field_simp; /-> ⊢ r ^ 3 * 2 - R * (3 * r ^ 2 - (R ^ 2 + σ)) = (R - r) ^ 2 * (R + r * 2) + R * σ -/ ring
    exact sub_nonneg.1 (by rw [this]; /-> ⊢ 0 ≤ ((R - r) ^ 2 * (R + 2 * r) + σ * R) / (2 * r ^ 3 * R) -/ positivity)
  --> ⊢ … ≤ 2 * cnn c 2 / √Real.pi / 0.974 * boys 0 (cnn c 2 ^ 2 * (R ^ 2 + σ - h))
  · have n := cnn_nn c 2
    --> n : 0 ≤ cnn c 2
    rw [mul_div_right_comm _ (boys _ _)]; refine mul_le_mul_of_nonneg_left ?_ (by positivity)
    --> ⊢ boys 0 (cnn c 2 ^ 2 * R ^ 2) ≤ boys 0 (cnn c 2 ^ 2 * (R ^ 2 + σ - h))
    simpa using boys_sh (x := cnn c 2 ^ 2 * R ^ 2) (y := cnn c 2 ^ 2 * (R ^ 2 + σ - h)) le_rfl (by nlinarith [mul_le_mul_of_nonneg_left s1 (sq_nonneg (cnn c 2))])
def St (W : Space → ℝ) (a : ℕ) (G : ℕ → ℝ → ℝ) (A : ℕ → Space) (e : ℝ) (X : Space) (σ : ℝ) :=
  ∃ c, Cert ww (fun y => W y + Vq a (‖y - X‖ ^ 2 + σ)) c ∧ e ≤ ∑ k ∈ range 2, G k (‖A k - X‖ ^ 2 + σ) - c / 1.0002
theorem St.mix {W a G A e X Y σ} (hW : Continuous W) (hG : ∀ k < 2, Cv fun u => -G k u) (h : St W a G A e X σ) (h' : St W a G A e Y σ) {t : ℝ} (h0 : 0 ≤ t) (h1 : t ≤ 1) :
    St W a G A e ((1 - t) • X + t • Y) (σ + t * (1 - t) * ‖Y - X‖ ^ 2) := by
  obtain ⟨c, h, l⟩ := h; obtain ⟨c', h', l'⟩ := h'
  --> c : ℝ;  h : Cert ww (fun y => W y + Vq a (‖y - X‖ ^ 2 + σ)) c
  --> l : e ≤ ∑ k ∈ range 2, G k (‖A k - X‖ ^ 2 + σ) - c / 1.0002;  c' : ℝ
  --> h' : Cert ww (fun y => W y + Vq a (‖y - Y‖ ^ 2 + σ)) c'
  --> l' : e ≤ ∑ k ∈ range 2, G k (‖A k - Y‖ ^ 2 + σ) - c' / 1.0002
  have q : ∀ y : Space, ‖y - ((1 - t) • X + t • Y)‖ ^ 2 + (σ + t * (1 - t) * ‖Y - X‖ ^ 2) = (1 - t) * (‖y - X‖ ^ 2 + σ) + t * (‖y - Y‖ ^ 2 + σ) := fun y => by
    --> y : Space
    --> ⊢ ‖y - ((1 - t) • X + t • Y)‖ ^ 2 + (σ + t * (1 - t) * ‖Y - X‖ ^ 2) = (1 - t) * (‖y - X‖ ^ 2 + σ) + t * (‖y - Y‖ ^ 2 + σ)
    simp only [nsq]; simp; ring
  refine ⟨_, (h.mix h' h0 h1).mono 0 le_rfl (by fun_prop) (fun y => ?_) le_rfl, ?_⟩
  --> y : Space
  --> ⊢ W y + Vq a (‖y - ((1 - t) • X + t • Y)‖ ^ 2 + (σ + t * (1 - t) * ‖Y - X‖ ^ 2)) ≤ (1 - t) * (W y + Vq a (‖y - X‖ ^ 2 + σ)) + t * (W y + Vq a (‖y - Y‖ ^ 2 + σ)) + 0
  · rw [q]; /-> ⊢ W y + Vq a ((1 - t) * (‖y - X‖ ^ 2 + σ) + t * (‖y - Y‖ ^ 2 + σ)) ≤ … -/ linarith [Vq_cv a t h0 h1 (‖y - X‖ ^ 2 + σ) (‖y - Y‖ ^ 2 + σ)]
  --> ⊢ e ≤ ∑ k ∈ range 2, G k (‖A k - ((1 - t) • X + t • Y)‖ ^ 2 + (σ + t * (1 - t) * ‖Y - X‖ ^ 2)) - ((1 - t) * c + t * c' + 10 * 0) / 1.0002
  simp only [q, sum_range_succ, sum_range_zero, ds] at l l' ⊢
  --> l : e ≤ 0 + G 0 (‖A 0 - X‖ ^ 2 + σ) + G 1 (‖A 1 - X‖ ^ 2 + σ) - 5000 / 5001 * c
  --> l' : e ≤ 0 + G 0 (‖A 0 - Y‖ ^ 2 + σ) + G 1 (‖A 1 - Y‖ ^ 2 + σ) - 5000 / 5001 * c'
  --> ⊢ e ≤ 0 + G 0 ((1 - t) * (‖A 0 - X‖ ^ 2 + σ) + t * (‖A 0 - Y‖ ^ 2 + σ)) + G 1 ((1 - t) * (‖A 1 - X‖ ^ 2 + σ) + t * (‖A 1 - Y‖ ^ 2 + σ)) - 5000 / 5001 * ((1 - t) * c + t * c' + 10 * 0)
  have g := fun k hk => hG k hk t h0 h1 (‖A k - X‖ ^ 2 + σ) (‖A k - Y‖ ^ 2 + σ); beta_reduce at g
  --> g : ∀ k < 2, -G k ((1 - t) * (‖A k - X‖ ^ 2 + σ) + t * (‖A k - Y‖ ^ 2 + σ)) ≤ (1 - t) * -G k (‖A k - X‖ ^ 2 + σ) + t * -G k (‖A k - Y‖ ^ 2 + σ)
  linarith [g 0 two_pos, g 1 one_lt_two, mul_le_mul_of_nonneg_left l (sub_nonneg.2 h1), mul_le_mul_of_nonneg_left l' h0]
theorem St.box {W a G A e} {x0 x1 z0 z1 x z : ℝ} (hW : Continuous W) (hG : ∀ k < 2, Cv fun u => -G k u) (p0 : St W a G A e (pt x0 z0) 0) (p1 : St W a G A e (pt x1 z0) 0) (p2 : St W a G A e (pt x0 z1) 0) (p3 : St W a G A e (pt x1 z1) 0)
    (a0 : x0 ≤ x) (a1 : x ≤ x1) (b0 : z0 ≤ z) (b1 : z ≤ z1) : ∃ σ, 0 ≤ σ ∧ 4 * σ ≤ (x1 - x0) ^ 2 + (z1 - z0) ^ 2 ∧ St W a G A e (pt x z) σ := by
  have sg : ∀ {a b x : ℝ}, a ≤ x → x ≤ b → ∃ t, 0 ≤ t ∧ t ≤ 1 ∧ x = (1 - t) * a + t * b := fun {a b x} p q => by
    --> p0 : St W a✝ G A e (pt x0 z0) 0;  p1 : St W a✝ G A e (pt x1 z0) 0;  p2 : St W a✝ G A e (pt x0 z1) 0
    --> p3 : St W a✝ G A e (pt x1 z1) 0;  a0 : x0 ≤ x✝;  a1 : x✝ ≤ x1;  a b : ℝ;  p : a ≤ x;  q : x ≤ b
    --> ⊢ ∃ t, 0 ≤ t ∧ t ≤ 1 ∧ x = (1 - t) * a + t * b
    obtain ⟨u, v, u0, v0, s, e⟩ := Icc_subset_segment (𝕜 := ℝ) ⟨p, q⟩
    --> p0 : St W a✝ G A e✝ (pt x0 z0) 0;  p1 : St W a✝ G A e✝ (pt x1 z0) 0;  p2 : St W a✝ G A e✝ (pt x0 z1) 0
    --> p3 : St W a✝ G A e✝ (pt x1 z1) 0;  u v : ℝ;  u0 : 0 ≤ u;  v0 : 0 ≤ v;  s : u + v = 1
    --> e : u • a + v • b = x
    exact ⟨v, v0, by linarith, by rw [← e, ← s]; /-> ⊢ u • a + v • b = (u + v - v) * a + v * b -/ simp⟩
  obtain ⟨t, t0, t1, rfl⟩ := sg a0 a1; obtain ⟨u, u0, u1, rfl⟩ := sg b0 b1
  --> t : ℝ;  t0 : 0 ≤ t;  t1 : t ≤ 1;  a0 : x0 ≤ (1 - t) * x0 + t * x1;  a1 : (1 - t) * x0 + t * x1 ≤ x1
  --> u : ℝ;  u0 : 0 ≤ u;  u1 : u ≤ 1;  b0 : z0 ≤ (1 - u) * z0 + u * z1;  b1 : (1 - u) * z0 + u * z1 ≤ z1
  --> ⊢ ∃ σ, 0 ≤ σ ∧ … ∧ St W a G A e (pt ((1 - t) * x0 + t * x1) ((1 - u) * z0 + u * z1)) σ
  have l : ∀ t a b c d : ℝ, (1 - t) • pt a b + t • pt c d = pt ((1 - t) * a + t * c) ((1 - t) * b + t * d) := fun t a b c d => by ext i; /-> p0 : St W a✝ G A e (pt x0 z0) 0;  p1 : St W a✝ G A e (pt x1 z0) 0;  p2 : St W a✝ G A e (pt x0 z1) 0;  p3 : St W a✝ G A e (pt x1 z1) 0;  t0 : 0 ≤ t✝;  t1 : t✝ ≤ 1;  a0 : x0 ≤ (1 - t✝) * x0 + t✝ * x1;  a1 : (1 - t✝) * x0 + t✝ * x1 ≤ x1;  a b c d : ℝ;  i : Fin 3  ⊢ ((1 - t) • pt a b + t • pt c d).ofLp i = (pt ((1 - t) * a + t * c) ((1 - t) * b + t * d)).ofLp i -/ fin_cases i <;> simp [pt]
  have i : ∀ t a : ℝ, (1 - t) * a + t * a = a := fun _ _ => by ring
  have q0 := p0.mix hW hG p1 t0 t1; have q1 := p2.mix hW hG p3 t0 t1
  --> q0 : St W a G A e ((1 - t) • pt x0 z0 + t • pt x1 z0) (0 + t * (1 - t) * ‖pt x1 z0 - pt x0 z0‖ ^ 2)
  --> q1 : St W a G A e ((1 - t) • pt x0 z1 + t • pt x1 z1) (0 + t * (1 - t) * ‖pt x1 z1 - pt x0 z1‖ ^ 2)
  simp only [l, i, npt, sub_self] at q0 q1
  --> q0 : St W a G A e (pt ((1 - t) * x0 + t * x1) z0) (0 + t * (1 - t) * ((x1 - x0) ^ 2 + 0 ^ 2))
  --> q1 : St W a G A e (pt ((1 - t) * x0 + t * x1) z1) (0 + t * (1 - t) * ((x1 - x0) ^ 2 + 0 ^ 2))
  have q := q0.mix hW hG q1 u0 u1; simp only [l, i, npt, sub_self] at q
  --> q : St W a G A e (pt ((1 - t) * x0 + t * x1) ((1 - u) * z0 + u * z1)) (0 + t * (1 - t) * ((x1 - x0) ^ 2 + 0 ^ 2) + u * (1 - u) * (0 ^ 2 + (z1 - z0) ^ 2))
  have := sub_nonneg.2 t1; have := sub_nonneg.2 u1
  --> this✝ : 0 ≤ 1 - t;  this : 0 ≤ 1 - u
  exact ⟨_, by positivity, by linarith [sq_nonneg ((2 * t - 1) * (x1 - x0)), sq_nonneg ((2 * u - 1) * (z1 - z0))], q⟩
end LB
end
end

-- Module One
section
noncomputable section
namespace LB
open QM MeasureTheory Finset Numerics
set_option maxHeartbeats 200000
variable {E : Type} [AddCommGroup E] [Module ℝ E] {T V : LinearMap.BilinForm ℝ E}
structure PF (V : LinearMap.BilinForm ℝ E) : Prop where
  s : ∀ x y, V x y = V y x
  n : ∀ x, 0 ≤ V x x
def lc (n : ℕ) (c : ℕ → ℝ) (p : ℕ → E) : E := ∑ k ∈ range n, c k • p k
theorem lc_l (n c) (p : ℕ → E) (q) : V (lc n c p) q = ∑ k ∈ range n, c k * V (p k) q := by simp [lc]
theorem lc_r (n c) (p : ℕ → E) (q) : V q (lc n c p) = ∑ k ∈ range n, V q (p k) * c k := by simp [lc, mul_comm]
theorem lc_lc (n c) (p : ℕ → E) : V (lc n c p) (lc n c p) = quad n (fun i j => V (p i) (p j)) c := by
  rw [lc_l]; /-> ⊢ ∑ k ∈ range n, c k * (V (p k)) (lc n c p) = quad n (fun i j => (V (p i)) (p j)) c -/ simp only [lc_r, quad, mul_sum, mul_assoc]
theorem proj (h : PF T) (p : ℕ → E) (N : ℕ) (u : E) : ∃ c, ∀ k < N, T (p k) (u - lc N c p) = 0 := by
  induction N generalizing u with
  --> ⊢ ∃ c, ∀ k < 0, (T (p k)) (u - lc 0 c p) = 0
  | zero => exact ⟨0, by simp⟩
  | succ N ih =>
    --> ih : ∀ (u : E), ∃ c, ∀ k < N, (T (p k)) (u - lc N c p) = 0
    --> ⊢ ∃ c, ∀ k < N + 1, (T (p k)) (u - lc (N + 1) c p) = 0
    obtain ⟨a, ha⟩ := ih u; obtain ⟨b, hb⟩ := ih (p N)
    --> a : ℕ → ℝ;  ha : ∀ k < N, (T (p k)) (u - lc N a p) = 0;  b : ℕ → ℝ
    --> hb : ∀ k < N, (T (p k)) (p N - lc N b p) = 0
    obtain ⟨u', eu⟩ : ∃ u', u' = u - lc N a p := ⟨_, rfl⟩
    obtain ⟨v, ev⟩ : ∃ v, v = p N - lc N b p := ⟨_, rfl⟩
    rw [← eu] at ha; rw [← ev] at hb
    --> ha : ∀ k < N, (T (p k)) u' = 0;  hb : ∀ k < N, (T (p k)) v = 0
    obtain ⟨t, ht⟩ : ∃ t, T v u' = t * T v v := by
      by_cases z : T v v = 0
      --> z : (T v) v = 0
      · refine ⟨0, ?_⟩
        --> ⊢ (T v) u' = 0 * (T v) v
        have := discrim_le_zero (a := T v v) (b := 2 * T v u') (c := T u' u') fun t => by have := h.n (t • v + u'); simp [h.s u' v] at this; /-> t : ℝ;  this : 0 ≤ t * (t * (T v) v + (T v) u') + (t * (T v) u' + (T u') u')  ⊢ 0 ≤ (T v) v * (t * t) + 2 * (T v) u' * t + (T u') u' -/ linarith
        --> this : discrim ((T v) v) (2 * (T v) u') ((T u') u') ≤ 0
        rw [discrim, z] at this; /-> this : (2 * (T v) u') ^ 2 - 4 * 0 * (T u') u' ≤ 0 -/ nlinarith
      --> z : ¬(T v) v = 0
      · exact ⟨T v u' / T v v, by field_simp⟩
    refine ⟨fun k => if k = N then t else a k - t * b k, ?_⟩
    --> ⊢ ∀ k < N + 1, (T (p k)) (u - lc (N + 1) (fun k => if k = N then t else a k - t * b k) p) = 0
    have e : u - lc (N + 1) (fun k => if k = N then t else a k - t * b k) p = u' - t • v := by
      rw [lc, sum_range_succ, sum_congr rfl fun k hk => by rw [if_neg (mem_range.1 hk).ne]]
      --> ⊢ u - (∑ k ∈ range N, (a k - t * b k) • p k + (if N = N then t else a N - t * b N) • p N) = u' - t • v
      simp only [if_true, sub_smul, sum_sub_distrib, mul_smul, ← smul_sum, eu, ev, lc]; /-> ⊢ u - (∑ x ∈ range N, a x • p x - t • ∑ x ∈ range N, b x • p x + t • p N) = u - ∑ k ∈ range N, a k • p k - t • (p N - ∑ k ∈ range N, b k • p k) -/ module
    have o : ∀ k < N, T (p k) (u' - t • v) = 0 := fun k hk => by simp [ha k hk, hb k hk]
    rw [e]; intro k hk
    --> k : ℕ;  hk : k < N + 1  ⊢ (T (p k)) (u' - t • v) = 0
    rcases Nat.lt_succ_iff_lt_or_eq.1 hk with hk | rfl
    --> hk : k < N
    · exact o k hk
    --> ih : ∀ (u : E), ∃ c, ∀ k_1 < k, (T (p k_1)) (u - lc k c p) = 0;  ha : ∀ k_1 < k, (T (p k_1)) u' = 0
    --> eu : u' = u - lc k a p;  hb : ∀ k_1 < k, (T (p k_1)) v = 0;  ev : v = p k - lc k b p
    --> e : u - lc (k + 1) (fun k_1 => if k_1 = k then t else a k_1 - t * b k_1) p = u' - t • v
    --> o : ∀ k_1 < k, (T (p k_1)) (u' - t • v) = 0;  hk : k < k + 1
    rw [show p k = v + lc k b p by rw [ev]; abel, LinearMap.BilinForm.add_left, lc_l, sum_eq_zero fun k hk => by rw [o k (mem_range.1 hk), mul_zero]]
    --> ⊢ (T v) (u' - t • v) + 0 = 0
    simp [ht]
def UU (n : ℕ) (u : ℕ → ℕ → ℝ) (f : ℕ → ℝ) (i : ℕ) : ℝ := if i < n then f i else f i - ∑ j ∈ range n, u (i - n) j * f j
theorem UU_mat (n u) : ∃ U : ℕ → ℕ → ℝ, ∀ f, ∀ i ∈ range (n + 2), UU n u f i = ∑ j ∈ range (n + 2), U i j * f j := by
  refine ⟨fun i j => (if i = j then 1 else 0) - if j < n then (if i < n then 0 else u (i - n) j) else 0, fun f i hi => ?_⟩
  --> f : ℕ → ℝ;  i : ℕ;  hi : i ∈ range (n + 2)
  --> ⊢ UU n u f i = ∑ j ∈ range (n + 2), (fun i j => (if i = j then 1 else 0) - if j < n then if i < n then 0 else u (i - n) j else 0) i j * f j
  simp only [sub_mul, sum_sub_distrib, ite_mul, zero_mul, one_mul, sum_ite_eq, if_pos hi, UU]
  --> ⊢ (if i < n then f i else f i - ∑ j ∈ range n, u (i - n) j * f j) = f i - ∑ x ∈ range (n + 2), if x < n then if i < n then 0 else u (i - n) x * f x else 0
  rw [← sum_filter, show filter (· < n) (range (n + 2)) = range n by ext; simp; /-> ⊢ a✝ < n → a✝ < n + 2 -/ omega]
  --> ⊢ … = f i - ∑ a ∈ range n, if i < n then 0 else u (i - n) a * f a
  split_ifs <;> simp
theorem quad_abs (m : ℕ) (G : ℕ → ℕ → ℝ) (t) : quad m G t ≤ ∑ i ∈ range m, t i ^ 2 * ((∑ k ∈ range m, (|G i k| + |G k i|)) / 2) := by
  simp only [sum_add_distrib, add_div, mul_add, sum_div, mul_sum]
  --> ⊢ quad m G t ≤ ∑ x ∈ range m, ∑ i ∈ range m, t x ^ 2 * (|G x i| / 2) + ∑ x ∈ range m, ∑ i ∈ range m, t x ^ 2 * (|G i x| / 2)
  rw [sum_comm (f := fun i k => t i ^ 2 * (|G k i| / 2))]; simp only [← sum_add_distrib]
  --> ⊢ quad m G t ≤ ∑ x ∈ range m, ∑ x_1 ∈ range m, (t x ^ 2 * (|G x x_1| / 2) + t x_1 ^ 2 * (|G x x_1| / 2))
  refine sum_le_sum fun i _ => sum_le_sum fun j _ => ?_
  --> i : ℕ;  x✝¹ : i ∈ range m;  j : ℕ;  x✝ : j ∈ range m
  --> ⊢ t i * G i j * t j ≤ t i ^ 2 * (|G i j| / 2) + t j ^ 2 * (|G i j| / 2)
  rcases abs_cases (G i j) with ⟨e, h⟩ | ⟨e, h⟩ <;> rw [e]
  --> e : |G i j| = G i j;  h : 0 ≤ G i j
  --> ⊢ t i * G i j * t j ≤ t i ^ 2 * (G i j / 2) + t j ^ 2 * (G i j / 2)
  · nlinarith [mul_nonneg h (sq_nonneg (t i - t j))]
  --> e : |G i j| = -G i j;  h : G i j < 0
  --> ⊢ t i * G i j * t j ≤ t i ^ 2 * (-G i j / 2) + t j ^ 2 * (-G i j / 2)
  · nlinarith [mul_nonneg (neg_nonneg.2 h.le) (sq_nonneg (t i + t j))]
theorem atom2 (h : PF V) (p e : ℕ → E) (q : E) (N n : ℕ) (c : ℕ → ℝ) {w s ρ Sl : ℝ} {R u G B : ℕ → ℕ → ℝ} {D : ℕ → ℝ} (hρ : 0 < ρ) (hw : ρ ≤ 1 + s - w)
    (H : ∀ a, 2 * ∑ i ∈ range (n + 2), a i * V (e i) q ≤ Sl + quad (n + 2) R a)
    (hG : ∀ i j, G i j = V (e i) (e j) + ρ * R i j) (hB : ∀ i k, B i k = UU n u (fun j => V (e j) (p k)) i)
    (hD : ∀ i, D i = (∑ k ∈ range (n + 2), (|UU n u (fun l => UU n u (fun j => G j l) i) k| + |UU n u (fun l => UU n u (fun j => G j l) k) i|)) / 2 + 1e-12) :
    w * V (lc N c p + q) (lc N c p + q) ≤ quad N (fun i j => w * V (p i) (p j) + w ^ 2 / ρ * (V (p i) (p j) - ∑ k ∈ range (n + 2), B k i / D k * B k j)) c + (1 + s) * V q q + Sl := by
  obtain ⟨U, hU⟩ := UU_mat n u
  --> U : ℕ → ℕ → ℝ;  hU : ∀ (f : ℕ → ℝ), ∀ i ∈ range (n + 2), UU n u f i = ∑ j ∈ range (n + 2), U i j * f j
  generalize n + 2 = m at *
  --> m : ℕ;  H : ∀ (a : ℕ → ℝ), 2 * ∑ i ∈ range m, a i * (V (e i)) q ≤ Sl + quad m R a
  --> hD : ∀ (i : ℕ), D i = (∑ k ∈ range m, …) / 2 + 1e-12
  --> hU : ∀ (f : ℕ → ℝ), ∀ i ∈ range m, UU n u f i = ∑ j ∈ range m, U i j * f j
  --> ⊢ … ≤ quad N (fun i j => w * (V (p i)) (p j) + w ^ 2 / ρ * ((V (p i)) (p j) - ∑ k ∈ range m, B k i / D k * B k j)) c + (1 + s) * (V q) q + Sl
  have D0 : ∀ i, 0 < D i := fun i => by rw [hD]; /-> i : ℕ  ⊢ 0 < (∑ k ∈ range m, (|UU n u (fun l => UU n u (fun j => G j l) i) k| + |UU n u (fun l => UU n u (fun j => G j l) k) i|)) / 2 + 1e-12 -/ positivity
  obtain ⟨b, hb⟩ : ∃ b : ℕ → ℝ, ∀ i, b i = ∑ k ∈ range N, B i k * c k := ⟨_, fun _ => rfl⟩
  obtain ⟨t, ht⟩ : ∃ t : ℕ → ℝ, ∀ i, t i = w * b i / D i := ⟨_, fun _ => rfl⟩
  obtain ⟨a, ha⟩ : ∃ a : ℕ → ℝ, ∀ f : ℕ → ℝ, ∑ j ∈ range m, a j * f j = ∑ i ∈ range m, t i * UU n u f i := ⟨fun j => ∑ i ∈ range m, t i * U i j, fun f => by
    --> f : ℕ → ℝ
    --> ⊢ ∑ j ∈ range m, (fun j => ∑ i ∈ range m, t i * U i j) j * f j = ∑ i ∈ range m, t i * UU n u f i
    simp only [sum_mul]; rw [sum_comm]; /-> ⊢ ∑ y ∈ range m, ∑ x ∈ range m, t y * U y x * f x = ∑ i ∈ range m, t i * UU n u f i -/ exact sum_congr rfl fun i hi => by simp only [hU f i hi, mul_sum, mul_assoc]⟩
  have ha2 : ∀ (M) (X : ℕ → ℕ → ℝ) (c : ℕ → ℝ), ∑ j ∈ range m, a j * ∑ k ∈ range M, X j k * c k = ∑ i ∈ range m, t i * ∑ k ∈ range M, UU n u (fun j => X j k) i * c k := fun M X c => by
    --> hb : ∀ (i : ℕ), b i = ∑ k ∈ range N, B i k * c✝ k;  M : ℕ;  X : ℕ → ℕ → ℝ
    --> ⊢ ∑ j ∈ range m, a j * ∑ k ∈ range M, X j k * c k = ∑ i ∈ range m, t i * ∑ k ∈ range M, UU n u (fun j => X j k) i * c k
    simp only [mul_sum, ← mul_assoc]; rw [sum_comm, sum_comm (s := range m)]; /-> ⊢ ∑ y ∈ range M, ∑ x ∈ range m, a x * X x y * c y = ∑ y ∈ range M, ∑ x ∈ range m, t x * UU n u (fun j => X j y) x * c y -/ simp only [← sum_mul, ha]
  have e1 : V (lc m a e) (lc N c p) = ∑ i ∈ range m, t i * b i := by
    rw [lc_l]; simp only [lc_r]; rw [ha2]; /-> ⊢ ∑ i ∈ range m, t i * ∑ k ∈ range N, UU n u (fun j => (V (e j)) (p k)) i * c k = ∑ i ∈ range m, t i * b i -/ simp only [hb, hB]
  have e2 : V (lc m a e) (lc m a e) + ρ * quad m R a ≤ ∑ i ∈ range m, t i ^ 2 * D i := by
    refine le_trans (le_of_eq ?_) ((quad_abs m (fun i k => UU n u (fun l => UU n u (fun j => G j l) i) k) t).trans (sum_le_sum fun i _ => ?_))
    --> ⊢ … = quad m (fun i k => UU n u (fun l => UU n u (fun j => G j l) i) k) t
    · trans ∑ j ∈ range m, a j * ∑ k ∈ range m, G j k * a k
      --> ⊢ (V (lc m a e)) (lc m a e) + ρ * quad m R a = ∑ j ∈ range m, a j * ∑ k ∈ range m, G j k * a k
      · simp only [lc_lc, quad, mul_sum, ← sum_add_distrib, hG]; /-> ⊢ ∑ x ∈ range m, ∑ x_1 ∈ range m, (a x * (V (e x)) (e x_1) * a x_1 + ρ * (a x * R x x_1 * a x_1)) = ∑ x ∈ range m, ∑ i ∈ range m, a x * (((V (e x)) (e i) + ρ * R x i) * a i) -/ exact sum_congr rfl fun _ _ => sum_congr rfl fun _ _ => by ring
      --> ⊢ ∑ j ∈ range m, a j * ∑ k ∈ range m, G j k * a k = …
      rw [ha2]; refine sum_congr rfl fun i _ => ?_
      --> i : ℕ;  x✝ : i ∈ range m
      --> ⊢ t i * ∑ k ∈ range m, UU n u (fun j => G j k) i * a k = ∑ j ∈ range m, t i * … i j * t j
      simp only [mul_comm _ (a _)]; rw [ha, mul_sum]; /-> ⊢ ∑ i_1 ∈ range m, t i * (t i_1 * UU n u (fun x => UU n u (fun j => G j x) i) i_1) = ∑ x ∈ range m, t i * UU n u … x * t x -/ exact sum_congr rfl fun _ _ => by ring
    --> i : ℕ;  x✝ : i ∈ range m
    --> ⊢ t i ^ 2 * ((∑ k ∈ range m, (|UU n u (fun l => UU n u (fun j => G j l) i) k| + |UU n u (fun l => UU n u (fun j => G j l) k) i|)) / 2) ≤ t i ^ 2 * D i
    · rw [hD]; gcongr; /-> ⊢ … / 2 ≤ (∑ k ∈ range m, (|UU n u (fun l => UU n u (fun j => G j l) i) k| + |UU n u (fun l => UU n u (fun j => G j l) k) i|)) / 2 + 1e-12 -/ norm_num
  have e3 : ∑ i ∈ range m, t i ^ 2 * D i = w ^ 2 * ∑ i ∈ range m, b i * b i / D i := by
    rw [mul_sum]; refine sum_congr rfl fun i _ => ?_; rw [ht]; have := D0 i; /-> i : ℕ;  x✝ : i ∈ range m;  this : 0 < D i  ⊢ (w * b i / D i) ^ 2 * D i = w ^ 2 * (b i * b i / D i) -/ field_simp
  have e4 : ∑ i ∈ range m, t i * b i = w * ∑ i ∈ range m, b i * b i / D i := by
    rw [mul_sum]; refine sum_congr rfl fun i _ => ?_; rw [ht]; /-> i : ℕ;  x✝ : i ∈ range m  ⊢ w * b i / D i * b i = w * (b i * b i / D i) -/ ring
  have e5 : quad N (fun i j => ∑ k ∈ range m, B k i / D k * B k j) c = ∑ i ∈ range m, b i * b i / D i := by
    rw [QM.quad_sum]; refine sum_congr rfl fun k _ => ?_
    --> k : ℕ;  x✝ : k ∈ range m  ⊢ quad N (fun i j => B k i / D k * B k j) c = b k * b k / D k
    simp only [hb, sum_mul_sum, sum_div]; /-> ⊢ quad N (fun i j => B k i / D k * B k j) c = ∑ x ∈ range N, ∑ i ∈ range N, B k x * c x * (B k i * c i) / D k -/ exact sum_congr rfl fun _ _ => sum_congr rfl fun _ _ => by ring
  rw [quad_add, quad_mul, quad_mul, quad_sub, e5, ← lc_lc]
  --> ⊢ … ≤ w * (V (lc N c p)) (lc N c p) + w ^ 2 / ρ * ((V (lc N c p)) (lc N c p) - ∑ i ∈ range m, b i * b i / D i) + (1 + s) * (V q) q + Sl
  have h1 := H a; rw [← lc_l] at h1; rw [e3] at e2; rw [e4] at e1
  --> e1 : (V (lc m a e)) (lc N c p) = w * ∑ i ∈ range m, b i * b i / D i
  --> e2 : (V (lc m a e)) (lc m a e) + ρ * quad m R a ≤ w ^ 2 * ∑ i ∈ range m, b i * b i / D i
  --> h1 : 2 * (V (lc m a e)) q ≤ Sl + quad m R a
  generalize lc N c p = P at *; generalize lc m a e = x at *; generalize ∑ i ∈ range m, b i * b i / D i = β at *
  --> P x : E;  h1 : 2 * (V x) q ≤ Sl + quad m R a;  β : ℝ;  e3 : ∑ i ∈ range m, t i ^ 2 * D i = w ^ 2 * β
  --> e4 : ∑ i ∈ range m, t i * b i = w * β
  --> e5 : quad N (fun i j => ∑ k ∈ range m, B k i / D k * B k j) c = β
  --> e2 : (V x) x + ρ * quad m R a ≤ w ^ 2 * β;  e1 : (V x) P = w * β
  --> ⊢ w * (V (P + q)) (P + q) ≤ w * (V P) P + w ^ 2 / ρ * ((V P) P - β) + (1 + s) * (V q) q + Sl
  have h2 := h.n (w • P - x - ρ • q)
  --> h2 : 0 ≤ (V (w • P - x - ρ • q)) (w • P - x - ρ • q)
  simp only [map_sub, map_add, map_smul, LinearMap.sub_apply, LinearMap.add_apply, LinearMap.smul_apply, smul_eq_mul, h.s q P, h.s q x, h.s P x, e1] at h2 ⊢
  --> h2 : 0 ≤ w * (w * (V P) P - w * β - ρ * (V P) q) - (w * (w * β) - (V x) x - ρ * (V x) q) - ρ * (w * (V P) q - (V x) q - ρ * (V q) q)
  --> ⊢ w * ((V P) P + (V P) q + ((V P) q + (V q) q)) ≤ …
  have h3 := mul_le_mul_of_nonneg_right hw (h.n q)
  --> h3 : ρ * (V q) q ≤ (1 + s - w) * (V q) q
  have : 2 * w * V P q - ρ * V q q - Sl ≤ w ^ 2 / ρ * (V P P - β) := by
    rw [div_mul_eq_mul_div, le_div_iff₀ hρ]; /-> ⊢ (2 * w * (V P) q - ρ * (V q) q - Sl) * ρ ≤ w ^ 2 * ((V P) P - β) -/ nlinarith [mul_le_mul_of_nonneg_left h1 hρ.le]
  linarith
theorem core2 (h : PF T) (p : ℕ → E) (e q : E) (N : ℕ) (o : ∀ k < N, T (p k) q = 0) {D δ : ℝ} (hδ : 0 < δ) (H : ∀ u, 2 * V e u ≤ T u u + D) (y : ℕ → ℝ) (t : ℝ) :
    2 * (t * V e q) ≤ δ * T q q + t * ((D + ∑ k ∈ range N, y k * (∑ j ∈ range N, T (p k) (p j) * y j - 2 * V e (p k))) / δ) * t := by
  by_cases z : t = 0
  --> z : t = 0
  · simpa [z] using mul_nonneg hδ.le (h.n q)
  --> z : ¬t = 0
  have e0 : T (lc N y p) q = 0 := by rw [lc_l]; /-> ⊢ ∑ k ∈ range N, y k * (T (p k)) q = 0 -/ exact sum_eq_zero fun k hk => by rw [o k (mem_range.1 hk), mul_zero]
  have e1 : ∑ k ∈ range N, y k * (∑ j ∈ range N, T (p k) (p j) * y j - 2 * V e (p k)) = T (lc N y p) (lc N y p) - 2 * V e (lc N y p) := by
    rw [lc_l]; simp only [lc_r]; rw [mul_sum, ← sum_sub_distrib]; /-> ⊢ … = ∑ x ∈ range N, (y x * ∑ k ∈ range N, (T (p x)) (p k) * y k - 2 * ((V e) (p x) * y x)) -/ exact sum_congr rfl fun _ _ => by ring
  rw [e1]; generalize lc N y p = P at *
  --> P : E;  e0 : (T P) q = 0
  --> e1 : ∑ k ∈ range N, y k * (∑ j ∈ range N, (T (p k)) (p j) * y j - 2 * (V e) (p k)) = (T P) P - 2 * (V e) P
  --> ⊢ 2 * (t * (V e) q) ≤ δ * (T q) q + t * ((D + ((T P) P - 2 * (V e) P)) / δ) * t
  have h1 := H (P + (δ / t) • q)
  --> h1 : 2 * (V e) (P + (δ / t) • q) ≤ (T (P + (δ / t) • q)) (P + (δ / t) • q) + D
  simp only [map_add, map_smul, LinearMap.add_apply, LinearMap.smul_apply, smul_eq_mul, h.s q P, e0] at h1
  --> h1 : 2 * ((V e) P + δ / t * (V e) q) ≤ (T P) P + δ / t * 0 + δ / t * (0 + δ / t * (T q) q) + D
  rw [← sub_nonneg] at h1 ⊢
  --> h1 : 0 ≤ (T P) P + δ / t * 0 + δ / t * (0 + δ / t * (T q) q) + D - 2 * ((V e) P + δ / t * (V e) q)
  --> ⊢ 0 ≤ δ * (T q) q + t * ((D + ((T P) P - 2 * (V e) P)) / δ) * t - 2 * (t * (V e) q)
  refine (mul_nonneg h1 (show 0 ≤ t ^ 2 / δ by positivity)).trans_eq ?_; field_simp; /-> ⊢ t * ((T P) P * t + δ * 0) + δ * (t * 0 + δ * (T q) q) + t ^ 2 * D - t * 2 * (t * (V e) P + δ * (V e) q) = δ ^ 2 * (T q) q + t ^ 2 * (D + ((T P) P - 2 * (V e) P)) - δ * t * 2 * (V e) q -/ ring
theorem tiny {n : ℕ} {R Q X : ℕ → ℕ → ℝ} {y : ℕ → ℝ} {e θ : ℝ} (H : ∀ b, 2 * ∑ i ∈ range n, b i * y i - quad n R b ≤ e) (sR : ∀ i j, R i j = R j i) (sQ : ∀ i j, Q i j = Q j i)
    (hX : ∀ i j, X i j = ∑ k ∈ range n, Q i k * R k j) (h0 : 0 ≤ θ) (h1 : θ < 1) (hθ : ∑ i ∈ range n, ∑ j ∈ range n, X i j * X j i ≤ θ ^ 2) (x : ℕ → ℝ) :
    quad n (fun i j => Q i j - 1 / (1 - θ) * ∑ k ∈ range n, X i k * Q k j) x ≤ e + quad n Q fun i => x i + y i := by
  have e0 : 0 ≤ e := by simpa [quad] using H 0
  have Ht : ∀ b t, 2 * (t * ∑ i ∈ range n, b i * y i) - t ^ 2 * quad n R b ≤ e := fun b t => by
    --> b : ℕ → ℝ;  t : ℝ  ⊢ 2 * (t * ∑ i ∈ range n, b i * y i) - t ^ 2 * quad n R b ≤ e
    refine le_trans (le_of_eq ?_) (H fun i => t * b i); simp only [quad, mul_sum]; congr 1
    --> ⊢ ∑ i ∈ range n, 2 * (t * (b i * y i)) = ∑ i ∈ range n, 2 * (t * b i * y i)
    · exact sum_congr rfl fun _ _ => by ring
    --> ⊢ ∑ x ∈ range n, ∑ i ∈ range n, t ^ 2 * (b x * R x i * b i) = ∑ x ∈ range n, ∑ x_1 ∈ range n, t * b x * R x x_1 * (t * b x_1)
    · exact sum_congr rfl fun _ _ => sum_congr rfl fun _ _ => by ring
  have r1 : ∀ y b : ℕ → ℝ, quad n (fun i j => y i * y j) b = (∑ i ∈ range n, b i * y i) ^ 2 := fun y b => by
    --> H : ∀ (b : ℕ → ℝ), 2 * ∑ i ∈ range n, b i * y✝ i - quad n R b ≤ e
    --> Ht : ∀ (b : ℕ → ℝ) (t : ℝ), 2 * (t * ∑ i ∈ range n, b i * y✝ i) - t ^ 2 * quad n R b ≤ e;  b : ℕ → ℝ
    --> ⊢ quad n (fun i j => y i * y j) b = (∑ i ∈ range n, b i * y i) ^ 2
    rw [sq, sum_mul_sum]; /-> ⊢ quad n (fun i j => y i * y j) b = ∑ i ∈ range n, ∑ j ∈ range n, b i * y i * (b j * y j) -/ exact sum_congr rfl fun _ _ => sum_congr rfl fun _ _ => by ring
  have d : ∀ b, (∑ i ∈ range n, b i * y i) ^ 2 ≤ e * quad n R b := fun b => by
    --> b : ℕ → ℝ  ⊢ (∑ i ∈ range n, b i * y i) ^ 2 ≤ e * quad n R b
    have := discrim_le_zero (a := quad n R b) (b := -2 * ∑ i ∈ range n, b i * y i) (c := e) fun t => by linarith [Ht b t]
    --> this : discrim (quad n R b) (-2 * ∑ i ∈ range n, b i * y i) e ≤ 0
    rw [discrim] at this; /-> this : (-2 * ∑ i ∈ range n, b i * y i) ^ 2 - 4 * quad n R b * e ≤ 0 -/ linarith
  obtain ⟨z, hz⟩ : ∃ z : (ℕ → ℝ) → ℕ → ℝ, ∀ x i, z x i = ∑ j ∈ range n, Q i j * x j := ⟨_, fun _ _ => rfl⟩
  have k : ∀ x, quad n (fun i j => ∑ k ∈ range n, X i k * Q k j) x = quad n R (z x) := fun x => by
    --> ⊢ quad n (fun i j => ∑ k ∈ range n, X i k * Q k j) x = quad n R (z x)
    rw [QM.quad_sum]; conv_rhs => rw [quad, sum_comm]
    --> ⊢ ∑ a ∈ range n, quad n (fun i j => X i a * Q a j) x = ∑ y ∈ range n, ∑ x_1 ∈ range n, z x x_1 * R x_1 y * z x y
    refine sum_congr rfl fun k _ => ?_
    --> k : ℕ;  x✝ : k ∈ range n
    --> ⊢ quad n (fun i j => X i k * Q k j) x = ∑ x_1 ∈ range n, z x x_1 * R x_1 k * z x k
    trans (∑ i ∈ range n, x i * X i k) * z x k
    --> ⊢ quad n (fun i j => X i k * Q k j) x = (∑ i ∈ range n, x i * X i k) * z x k
    · rw [hz, sum_mul_sum]; /-> ⊢ quad n (fun i j => X i k * Q k j) x = ∑ i ∈ range n, ∑ j ∈ range n, x i * X i k * (Q k j * x j) -/ exact sum_congr rfl fun _ _ => sum_congr rfl fun _ _ => by ring
    --> ⊢ (∑ i ∈ range n, x i * X i k) * z x k = ∑ x_1 ∈ range n, z x x_1 * R x_1 k * z x k
    rw [← sum_mul]; congr 1; simp only [hX, hz, mul_sum, sum_mul]; rw [sum_comm]
    --> ⊢ ∑ y ∈ range n, ∑ x_1 ∈ range n, x x_1 * (Q x_1 y * R y k) = ∑ x_1 ∈ range n, ∑ i ∈ range n, Q x_1 i * x i * R x_1 k
    exact sum_congr rfl fun i _ => sum_congr rfl fun j _ => by rw [sQ]; /-> i : ℕ;  x✝¹ : i ∈ range n;  j : ℕ;  x✝ : j ∈ range n  ⊢ x j * (Q i j * R i k) = Q i j * x j * R i k -/ ring
  have qy : quad n Q y = ∑ i ∈ range n, y i * z y i := by simp only [quad, hz, mul_sum, mul_assoc]
  have tr := psd_trace (n := n) (A := fun i j => e * (∑ k ∈ range n, X i k * Q k j) + z y i * z y j) (B := fun i j => e * R i j - y i * y j)
    (fun b => by show 0 ≤ quad n _ b; rw [quad_add, quad_mul, k, r1]; /-> b : ℕ → ℝ  ⊢ 0 ≤ e * quad n R (z b) + (∑ i ∈ range n, b i * z y i) ^ 2 -/ exact add_nonneg ((sq_nonneg _).trans (d _)) (sq_nonneg _))
    (fun b => by show 0 ≤ quad n _ b; rw [quad_sub, quad_mul, r1]; linarith [d b]) (fun i _ j _ => by rw [sR]; /-> i : ℕ;  x✝¹ : i < n;  j : ℕ;  x✝ : j < n  ⊢ e * R j i - y i * y j = e * R j i - y j * y i -/ ring)
  --> tr : 0 ≤ ∑ i ∈ range n, ∑ j ∈ range n, (e * ∑ k ∈ range n, X i k * Q k j + z y i * z y j) * (e * R i j - y i * y j)
  have t2 : ∑ i ∈ range n, ∑ j ∈ range n, (∑ k ∈ range n, X i k * Q k j) * R i j = ∑ i ∈ range n, ∑ j ∈ range n, X i j * X j i := sum_congr rfl fun i _ => by
    --> i : ℕ;  x✝ : i ∈ range n
    --> ⊢ ∑ j ∈ range n, (∑ k ∈ range n, X i k * Q k j) * R i j = ∑ j ∈ range n, X i j * X j i
    simp only [sum_mul]; rw [sum_comm]; refine sum_congr rfl fun k _ => ?_
    --> k : ℕ;  x✝ : k ∈ range n  ⊢ ∑ x ∈ range n, X i k * Q k x * R i x = X i k * X k i
    rw [hX k i, mul_sum]; /-> ⊢ ∑ x ∈ range n, X i k * Q k x * R i x = ∑ i_1 ∈ range n, X i k * (Q k i_1 * R i_1 i) -/ exact sum_congr rfl fun j _ => by rw [sR]; /-> j : ℕ;  x✝ : j ∈ range n  ⊢ X i k * Q k j * R j i = X i k * (Q k j * R j i) -/ ring
  have t3 : 0 ≤ e ^ 2 * ∑ i ∈ range n, ∑ j ∈ range n, (∑ k ∈ range n, X i k * Q k j) * R i j + e * quad n R (z y) - e * quad n (fun i j => ∑ k ∈ range n, X i k * Q k j) y - quad n (fun i j => z y i * z y j) y := by
    refine tr.trans_eq ?_
    --> ⊢ ∑ i ∈ range n, ∑ j ∈ range n, (e * ∑ k ∈ range n, X i k * Q k j + z y i * z y j) * (e * R i j - y i * y j) = …
    obtain ⟨Y, hY⟩ : ∃ Y : ℕ → ℕ → ℝ, ∀ i j, ∑ k ∈ range n, X i k * Q k j = Y i j := ⟨_, fun _ _ => rfl⟩
    simp only [hY]; simp only [quad, mul_sum, ← sum_add_distrib, ← sum_sub_distrib]; /-> ⊢ ∑ x ∈ range n, ∑ x_1 ∈ range n, (e * Y x x_1 + z y x * z y x_1) * (e * R x x_1 - y x * y x_1) = ∑ x ∈ range n, ∑ x_1 ∈ range n, (e ^ 2 * (Y x x_1 * R x x_1) + e * (z y x * R x x_1 * z y x_1) - e * (y x * Y x x_1 * y x_1) - y x * (z y x * z y x_1) * y x_1) -/ exact sum_congr rfl fun _ _ => sum_congr rfl fun _ _ => by ring
  rw [t2, k, r1, ← qy] at t3
  --> t3 : 0 ≤ e ^ 2 * ∑ i ∈ range n, ∑ j ∈ range n, X i j * X j i + e * quad n R (z y) - e * quad n R (z y) - quad n Q y ^ 2
  have lo : -(θ * e) ≤ quad n Q y := (abs_le_of_sq_le_sq' (by nlinarith [mul_le_mul_of_nonneg_left hθ (sq_nonneg e)]) (by positivity)).1
  have sp : (quad n Q fun i => x i + y i) = quad n Q x + quad n Q y + (∑ i ∈ range n, z x i * y i + ∑ i ∈ range n, z x i * y i) := by
    simp only [hz, sum_mul]; nth_rw 1 [sum_comm (f := fun i j => Q i j * x j * y i)]
    --> ⊢ (quad n Q fun i => x i + y i) = quad n Q x + quad n Q y + (∑ y_1 ∈ range n, ∑ x_1 ∈ range n, Q x_1 y_1 * x y_1 * y x_1 + ∑ x_1 ∈ range n, ∑ i ∈ range n, Q x_1 i * x i * y x_1)
    simp only [quad, ← sum_add_distrib]; /-> ⊢ ∑ x_1 ∈ range n, ∑ x_2 ∈ range n, (x x_1 + y x_1) * Q x_1 x_2 * (x x_2 + y x_2) = ∑ x_1 ∈ range n, ∑ x_2 ∈ range n, (x x_1 * Q x_1 x_2 * x x_2 + y x_1 * Q x_1 x_2 * y x_2 + (Q x_2 x_1 * x x_1 * y x_2 + Q x_1 x_2 * x x_2 * y x_1)) -/ exact sum_congr rfl fun i _ => sum_congr rfl fun j _ => by rw [sQ j i]; /-> i : ℕ;  x✝¹ : i ∈ range n;  j : ℕ;  x✝ : j ∈ range n  ⊢ (x i + y i) * Q i j * (x j + y j) = x i * Q i j * x j + y i * Q i j * y j + (Q i j * x i * y j + Q i j * x j * y i) -/ ring
  rw [quad_sub, quad_mul, k, sp]
  --> ⊢ quad n Q x - 1 / (1 - θ) * quad n R (z x) ≤ e + (quad n Q x + quad n Q y + (∑ i ∈ range n, z x i * y i + ∑ i ∈ range n, z x i * y i))
  have p : 0 < 1 - θ := by linarith
  have h := mul_le_mul_of_nonneg_left (Ht (z x) (-(1 / (1 - θ)))) p.le
  --> h : (1 - θ) * (2 * (-(1 / (1 - θ)) * ∑ i ∈ range n, z x i * y i) - (-(1 / (1 - θ))) ^ 2 * quad n R (z x)) ≤ (1 - θ) * e
  rw [show ∀ a b, (1 - θ) * (2 * (-(1 / (1 - θ)) * a) - (-(1 / (1 - θ))) ^ 2 * b) = -2 * a - 1 / (1 - θ) * b from fun a b => by field_simp] at h
  --> h : -2 * ∑ i ∈ range n, z x i * y i - 1 / (1 - θ) * quad n R (z x) ≤ (1 - θ) * e
  linarith
theorem push (n : ℕ) (σ : ℕ → ℕ) (b : ℕ → ℝ) : ∃ m, ∃ c : ℕ → ℝ, ∀ f : ℕ → ℝ, ∑ k ∈ range m, c k * f k = ∑ i ∈ range n, b i * f (σ i) := by
  refine ⟨(range n).sup σ + 1, fun k => ∑ i ∈ range n, if σ i = k then b i else 0, fun f => ?_⟩
  --> f : ℕ → ℝ
  --> ⊢ ∑ k ∈ range ((range n).sup σ + 1), (fun k => ∑ i ∈ range n, if σ i = k then b i else 0) k * f k = ∑ i ∈ range n, b i * f (σ i)
  simp only [sum_mul, ite_mul, zero_mul]; rw [sum_comm]
  --> ⊢ (∑ y ∈ range n, ∑ x ∈ range ((range n).sup σ + 1), if σ y = x then b y * f x else 0) = ∑ i ∈ range n, b i * f (σ i)
  exact sum_congr rfl fun i hi => by rw [sum_ite_eq, if_pos (mem_range.2 (Nat.lt_succ_of_le (le_sup hi)))]
end LB
end
end

-- Module PQG
section
noncomputable section
namespace LB
open QM MeasureTheory Finset
abbrev T4 := ℕ → ℕ → ℕ → ℕ → ℝ
abbrev T2 := ℕ → ℕ → ℝ
def S2 (n : ℕ) (f : T2) : ℝ := ∑ p ∈ range n, ∑ q ∈ range n, f p q
def S4 (n : ℕ) (f : T4) : ℝ := ∑ p ∈ range n, ∑ q ∈ range n, ∑ r ∈ range n, ∑ s ∈ range n, f p q r s
theorem sw1 (n) (f : T4) : S4 n f = S4 n fun p q r s => f q p r s := sum_comm
theorem sw2 (n) (f : T4) : S4 n f = S4 n fun p q r s => f p r q s := sum_congr rfl fun _ _ => sum_comm
theorem sw3 (n) (f : T4) : S4 n f = S4 n fun p q r s => f p q s r :=
  sum_congr rfl fun _ _ => sum_congr rfl fun _ _ => sum_comm
theorem S4_add (n) (f g : T4) : S4 n (fun p q r s => f p q r s + g p q r s) = S4 n f + S4 n g := by
  simp only [S4, sum_add_distrib]
theorem S4_sub (n) (f g : T4) : S4 n (fun p q r s => f p q r s - g p q r s) = S4 n f - S4 n g := by
  simp only [S4, sum_sub_distrib]
theorem S4_mul (n) (c : ℝ) (f : T4) : S4 n (fun p q r s => c * f p q r s) = c * S4 n f := by
  simp only [S4, mul_sum]
theorem S4_sum (n K) (f : ℕ → T4) : S4 n (fun p q r s => ∑ k ∈ range K, f k p q r s) = ∑ k ∈ range K, S4 n (f k) := by
  induction K with
  | zero => simp [S4]
  | succ K ih => simp only [sum_range_succ, S4_add, ih]
theorem S4_congr {n} {f g : T4} (h : ∀ p q r s, f p q r s = g p q r s) : S4 n f = S4 n g := by simp only [S4, h]
def Dm (cl : ℕ → ℕ → ℕ) (K : ℕ → ℕ) (F : ℕ → T2) : T4 := fun p q r s =>
  if cl p q = cl r s then ∑ k ∈ range (K (cl p q)), F k p q * F k r s else 0
variable {n : ℕ} {cl : ℕ → ℕ → ℕ}
theorem Dm_shift (hcl : ∀ p q, cl p q < 4) (K F) (v : T2) (X : ℕ → ℕ → Fock) (Ψ : Fock) :
    0 ≤ S4 n (fun p q r s => Dm cl K F p q r s * inner ℝ (X p q) (X r s)) -
      2 * S2 n (fun p q => (∑ k ∈ range (K (cl p q)), v (cl p q) k * F k p q) * inner ℝ (X p q) Ψ) +
      (∑ c ∈ range 4, ∑ k ∈ range (K c), v c k ^ 2) * inner ℝ Ψ Ψ := by
  let G := fun c k p q => if cl p q = c then F k p q else 0
  have e1 : ∀ p q r s, Dm cl K F p q r s = ∑ c ∈ range 4, ∑ k ∈ range (K c), G c k p q * G c k r s := by
    intro p q r s
    --> p q r s : ℕ
    rw [sum_eq_single_of_mem _ (mem_range.2 (hcl p q)) (fun c _ h => by simp [G, h.symm])]
    --> ⊢ Dm cl K F p q r s = ∑ k ∈ range (K (cl p q)), G (cl p q) k p q * G (cl p q) k r s
    by_cases h : cl p q = cl r s
    --> h : cl p q = cl r s
    · simp [Dm, G, h]
    --> h : ¬cl p q = cl r s
    · simp [Dm, G, h, Ne.symm h]
  have e2 : ∀ p q, ∑ k ∈ range (K (cl p q)), v (cl p q) k * F k p q = ∑ c ∈ range 4, ∑ k ∈ range (K c), v c k * G c k p q := by
    intro p q; symm
    --> p q : ℕ
    --> ⊢ ∑ c ∈ range 4, ∑ k ∈ range (K c), v c k * G c k p q = ∑ k ∈ range (K (cl p q)), v (cl p q) k * F k p q
    rw [sum_eq_single_of_mem _ (mem_range.2 (hcl p q)) (fun c _ h => by simp [G, h.symm])]
    --> ⊢ ∑ k ∈ range (K (cl p q)), v (cl p q) k * G (cl p q) k p q = ∑ k ∈ range (K (cl p q)), v (cl p q) k * F k p q
    simp [G]
  have e3 : ∀ K (f : ℕ → T2), S2 n (fun p q => ∑ k ∈ range K, f k p q) = ∑ k ∈ range K, S2 n (f k) := by
    intro K f; unfold S2; rw [sum_comm (s := range K)]; /-> e1 : ∀ (p q r s : ℕ), Dm cl K✝ F p q r s = ∑ c ∈ range 4, ∑ k ∈ range (K✝ c), G c k p q * G c k r s;  e2 : ∀ (p q : ℕ), ∑ k ∈ range (K✝ (cl p q)), v (cl p q) k * F k p q = ∑ c ∈ range 4, ∑ k ∈ range (K✝ c), v c k * G c k p q;  K : ℕ;  f : ℕ → T2  ⊢ ∑ p ∈ range n, ∑ q ∈ range n, (fun p q => ∑ k ∈ range K, f k p q) p q = ∑ y ∈ range n, ∑ x ∈ range K, ∑ q ∈ range n, f x y q -/ exact sum_congr rfl fun _ _ => sum_comm
  simp only [e1, e2, sum_mul, S4_sum, e3, mul_sum, ← sum_sub_distrib, ← sum_add_distrib]
  --> ⊢ 0 ≤ ∑ x ∈ range 4, ∑ x_1 ∈ range (K x), (((S4 n fun p q r s => G x x_1 p q * G x x_1 r s * inner ℝ (X p q) (X r s)) - 2 * S2 n fun p q => v x x_1 * G x x_1 p q * inner ℝ (X p q) Ψ) + v x x_1 ^ 2 * inner ℝ Ψ Ψ)
  refine sum_nonneg fun c _ => sum_nonneg fun k _ => ?_
  --> c : ℕ;  x✝¹ : c ∈ range 4;  k : ℕ;  x✝ : k ∈ range (K c)
  --> ⊢ 0 ≤ ((S4 n fun p q r s => G c k p q * G c k r s * inner ℝ (X p q) (X r s)) - 2 * S2 n fun p q => v c k * G c k p q * inner ℝ (X p q) Ψ) + v c k ^ 2 * inner ℝ Ψ Ψ
  set Y := ∑ p ∈ range n, ∑ q ∈ range n, G c k p q • X p q with hY
  have := real_inner_self_nonneg (x := Y - v c k • Ψ)
  --> this : 0 ≤ inner ℝ (Y - v c k • Ψ) (Y - v c k • Ψ)
  rw [real_inner_sub_sub_self] at this
  --> this : 0 ≤ inner ℝ Y Y - 2 * inner ℝ Y (v c k • Ψ) + inner ℝ (v c k • Ψ) (v c k • Ψ)
  have a : inner ℝ Y Y = S4 n fun p q r s => G c k p q * G c k r s * inner ℝ (X p q) (X r s) := by
    simp only [hY, sum_inner, real_inner_smul_left]
    --> ⊢ ∑ x ∈ range n, ∑ x_1 ∈ range n, G c k x x_1 * inner ℝ (X x x_1) (∑ p ∈ range n, ∑ q ∈ range n, G c k p q • X p q) = …
    simp only [S4, inner_sum, real_inner_smul_right, mul_sum, mul_assoc]
  have b : v c k * inner ℝ Y Ψ = S2 n fun p q => v c k * G c k p q * inner ℝ (X p q) Ψ := by
    simp only [hY, sum_inner, real_inner_smul_left, S2, mul_sum, mul_assoc]
  simp only [real_inner_smul_left, real_inner_smul_right] at this
  --> this : 0 ≤ inner ℝ Y Y - 2 * (v c k * inner ℝ Y Ψ) + v c k * (v c k * inner ℝ Ψ Ψ)
  rw [← a, ← b]; /-> ⊢ 0 ≤ inner ℝ Y Y - 2 * (v c k * inner ℝ Y Ψ) + v c k ^ 2 * inner ℝ Ψ Ψ -/ linarith
def A0 (DQ DS DT : T4) : T4 := fun a b c d => DQ a b c d + DS c a b d - DT c a b d - 2 * DT d a b c
def O0 (n : ℕ) (S : T2) (DQ DS DT : T4) : T2 := fun a b => ∑ t ∈ range n, ∑ u ∈ range n,
  S t u * (2 * DQ t a u b + 2 * DQ a t b u - DQ t a b u - DQ a t u b - DS t a u b - 3 * DT t a u b)
def C0 (n : ℕ) (S : T2) (DQ : T4) : ℝ := S4 n fun p q r s => DQ p q r s * (4 * S p r * S q s - 2 * S p s * S q r)

theorem pqg (hcl : ∀ p q, cl p q < 4) (KQ FQ KS FS KT FT) (v S : T2) (hS : ∀ p q, S p q = S q p) (Ψ : Fock) (d c : ℕ → ℕ → Module.End ℝ Fock)
    (adj : ∀ σ p X Y, inner ℝ (c σ p X) Y = inner ℝ X (d σ p Y))
    (dd : ∀ σ p τ q X, d σ p (d τ q X) = -d τ q (d σ p X))
    (dc : ∀ σ p τ q X, σ < 2 → τ < 2 → d σ p (c τ q X) = (if σ = τ then S p q else 0) • X - c τ q (d σ p X))
    (γ : T2) (Γ : T4) (hγ : ∀ p q, γ p q = ∑ σ ∈ range 2, inner ℝ (d σ p Ψ) (d σ q Ψ))
    (hΓ : ∀ p q r s, Γ p q r s = ∑ σ ∈ range 2, ∑ τ ∈ range 2, inner ℝ (d τ q (d σ p Ψ)) (d τ s (d σ r Ψ))) :
    S2 n (fun a b => (O0 n S (Dm cl KQ FQ) (Dm cl KS FS) (Dm cl KT FT) a b + 2 * ∑ k ∈ range (KS (cl a b)), v (cl a b) k * FS k a b) * γ a b) ≤
    S4 n (fun p q r s => (A0 (Dm cl KQ FQ) (Dm cl KS FS) (Dm cl KT FT) p q r s + A0 (Dm cl KQ FQ) (Dm cl KS FS) (Dm cl KT FT) q p s r) * Γ p q r s) / 2 +
      (C0 n S (Dm cl KQ FQ) + ∑ c ∈ range 4, ∑ k ∈ range (KS c), v c k ^ 2) * inner ℝ Ψ Ψ := by
  have pos : ∀ K F (X : ℕ → ℕ → Fock), 0 ≤ S4 n (fun p q r s => Dm cl K F p q r s * inner ℝ (X p q) (X r s)) := fun K F X => by
    --> K : ℕ → ℕ;  F : ℕ → T2;  X : ℕ → ℕ → Fock
    --> ⊢ 0 ≤ S4 n fun p q r s => Dm cl K F p q r s * inner ℝ (X p q) (X r s)
    simpa [S2] using Dm_shift (n := n) hcl K F (fun _ _ => 0) X 0
  have adj' : ∀ σ p X Y, inner ℝ Y (c σ p X) = inner ℝ (d σ p Y) X := fun σ p X Y => by
    --> σ p : ℕ;  X Y : Fock  ⊢ inner ℝ Y ((c σ p) X) = inner ℝ ((d σ p) Y) X
    rw [real_inner_comm, adj, real_inner_comm]
  have G : ∀ σ τ σ' τ' p q r s, σ < 2 → σ' < 2 → inner ℝ (c σ p (d τ q Ψ)) (c σ' r (d τ' s Ψ)) =
      (if σ = σ' then S p r else 0) * inner ℝ (d τ q Ψ) (d τ' s Ψ) - inner ℝ (d σ' r (d τ q Ψ)) (d σ p (d τ' s Ψ)) := by
    intro σ τ σ' τ' p q r s h h'
    --> σ τ σ' τ' p q r s : ℕ;  h : σ < 2;  h' : σ' < 2
    rw [adj, dc _ _ _ _ _ h h', inner_sub_right, real_inner_smul_right, adj']
  have Gs : ∀ p q r s, inner ℝ (c 0 p (d 0 q Ψ) + c 1 p (d 1 q Ψ)) (c 0 r (d 0 s Ψ) + c 1 r (d 1 s Ψ)) = S p r * γ q s + Γ q r p s := by
    intro p q r s
    --> p q r s : ℕ
    simp [inner_add_left, inner_add_right, G, hγ, hΓ, sum_range_succ, dd _ p _ s]; ring
  have Gt : ∀ p q r s, inner ℝ (c 0 p (d 0 q Ψ) - c 1 p (d 1 q Ψ)) (c 0 r (d 0 s Ψ) - c 1 r (d 1 s Ψ)) =
      3 * S p r * γ q s - 2 * Γ q r s p - Γ q r p s - 2 * inner ℝ (c 0 p (d 1 q Ψ)) (c 0 r (d 1 s Ψ)) - 2 * inner ℝ (c 1 p (d 0 q Ψ)) (c 1 r (d 0 s Ψ)) := by
    intro p q r s
    --> p q r s : ℕ
    simp [inner_sub_left, inner_sub_right, G, hγ, hΓ, sum_range_succ, dd _ p _ s]; ring
  have Q : ∀ p q r s, ∑ σ ∈ range 2, ∑ τ ∈ range 2, inner ℝ (c σ p (c τ q Ψ)) (c σ r (c τ s Ψ)) = Γ p q r s +
      (4 * S p r * S q s - 2 * S p s * S q r) * inner ℝ Ψ Ψ - 2 * S p r * γ q s - 2 * S q s * γ p r + S p s * γ q r + S q r * γ p s := by
    intro p q r s
    --> p q r s : ℕ
    have a : Γ p q r s = Γ r s p q := by simp only [hΓ, real_inner_comm]
    have b : ∀ p q, γ p q = ∑ σ ∈ range 2, inner ℝ (d σ q Ψ) (d σ p Ψ) := by simp only [hγ, real_inner_comm, implies_true]
    rw [a]
    --> ⊢ … = Γ r s p q + … - 2 * S p r * γ q s - 2 * S q s * γ p r + S p s * γ q r + S q r * γ p s
    simp only [b, hΓ, sum_range_succ, range_zero, sum_empty, adj]
    simp [dc, inner_sub_right, inner_add_right, real_inner_smul_right, adj']; ring
  have h1 := Dm_shift (n := n) hcl KS FS v (fun p q => c 0 p (d 0 q Ψ) + c 1 p (d 1 q Ψ)) Ψ
  --> h1 : 0 ≤ ((S4 n fun p q r s => Dm cl KS FS p q r s * inner ℝ ((c 0 p) ((d 0 q) Ψ) + (c 1 p) ((d 1 q) Ψ)) ((c 0 r) ((d 0 s) Ψ) + (c 1 r) ((d 1 s) Ψ))) - 2 * S2 n fun p q => (∑ k ∈ range (KS (cl p q)), v (cl p q) k * FS k p q) * inner ℝ ((c 0 p) ((d 0 q) Ψ) + (c 1 p) ((d 1 q) Ψ)) Ψ) + (∑ c ∈ range 4, ∑ k ∈ range (KS c), v c k ^ 2) * inner ℝ Ψ Ψ
  have g1 : ∀ p q, inner ℝ (c 0 p (d 0 q Ψ) + c 1 p (d 1 q Ψ)) Ψ = γ p q := by
    intro p q; rw [real_inner_comm]; /-> p q : ℕ  ⊢ inner ℝ Ψ ((c 0 p) ((d 0 q) Ψ) + (c 1 p) ((d 1 q) Ψ)) = γ p q -/ simp [inner_add_right, adj', hγ, sum_range_succ]
  simp only [Gs] at h1
  --> h1 : 0 ≤ ((S4 n fun p q r s => Dm cl KS FS p q r s * (S p r * γ q s + Γ q r p s)) - …) + …
  simp only [g1] at h1
  --> h1 : 0 ≤ (… - 2 * S2 n fun p q => … * γ p q) + …
  have h2 := add_nonneg (pos KT FT fun p q => c 0 p (d 0 q Ψ) - c 1 p (d 1 q Ψ))
    (mul_nonneg zero_le_two (add_nonneg (pos KT FT fun p q => c 0 p (d 1 q Ψ)) (pos KT FT fun p q => c 1 p (d 0 q Ψ))))
  --> h2 : 0 ≤ (S4 n fun p q r s => Dm cl KT FT p q r s * inner ℝ ((c 0 p) ((d 0 q) Ψ) - (c 1 p) ((d 1 q) Ψ)) ((c 0 r) ((d 0 s) Ψ) - (c 1 r) ((d 1 s) Ψ))) + 2 * ((S4 n fun p q r s => Dm cl KT FT p q r s * inner ℝ ((c 0 p) ((d 1 q) Ψ)) ((c 0 r) ((d 1 s) Ψ))) + S4 n fun p q r s => Dm cl KT FT p q r s * inner ℝ ((c 1 p) ((d 0 q) Ψ)) ((c 1 r) ((d 0 s) Ψ)))
  have h3 := sum_nonneg (s := range 2) fun σ _ => sum_nonneg (s := range 2) fun τ _ => pos KQ FQ fun p q => c σ p (c τ q Ψ)
  --> h3 : 0 ≤ ∑ i ∈ range 2, ∑ i_1 ∈ range 2, S4 n fun p q r s => Dm cl KQ FQ p q r s * inner ℝ ((c i p) ((c i_1 q) Ψ)) ((c i r) ((c i_1 s) Ψ))
  simp only [← S4_sum, ← mul_sum, Q] at h3
  --> h3 : 0 ≤ S4 n fun p q r s => Dm cl KQ FQ p q r s * (Γ p q r s + (4 * S p r * S q s - 2 * S p s * S q r) * inner ℝ Ψ Ψ - 2 * S p r * γ q s - 2 * S q s * γ p r + S p s * γ q r + S q r * γ p s)
  have sy : ∀ p q r s, Γ p q r s = Γ q p s r := by
    intro p q r s; rw [hΓ, hΓ, sum_comm]; /-> p q r s : ℕ  ⊢ ∑ y ∈ range 2, ∑ x ∈ range 2, inner ℝ ((d y q) ((d x p) Ψ)) ((d y s) ((d x r) Ψ)) = ∑ σ ∈ range 2, ∑ τ ∈ range 2, inner ℝ ((d τ p) ((d σ q) Ψ)) ((d τ r) ((d σ s) Ψ)) -/ simp only [dd _ q _ p, dd _ s _ r, inner_neg_neg]
  generalize Dm cl KQ FQ = DQ at *
  --> DQ : T4;  h3 : 0 ≤ S4 n fun p q r s => DQ p q r s * …
  --> ⊢ (S2 n fun a b => (O0 n S DQ (Dm cl KS FS) (Dm cl KT FT) a b + …) * γ a b) ≤ (S4 n fun p q r s => (A0 DQ (Dm cl KS FS) (Dm cl KT FT) p q r s + A0 DQ (Dm cl KS FS) (Dm cl KT FT) q p s r) * Γ p q r s) / 2 + (C0 n S DQ + …) * inner ℝ Ψ Ψ
  generalize Dm cl KS FS = DS at *
  --> DS : T4;  h1 : 0 ≤ ((S4 n fun p q r s => DS p q r s * (S p r * γ q s + Γ q r p s)) - …) + …
  --> ⊢ (S2 n fun a b => (O0 n S DQ DS (Dm cl KT FT) a b + …) * γ a b) ≤ (S4 n fun p q r s => (A0 DQ DS (Dm cl KT FT) p q r s + A0 DQ DS (Dm cl KT FT) q p s r) * Γ p q r s) / 2 + …
  generalize Dm cl KT FT = DT at *
  --> DT : T4
  --> h2 : 0 ≤ (S4 n fun p q r s => DT p q r s * …) + 2 * ((S4 n fun p q r s => DT p q r s * …) + S4 n fun p q r s => DT p q r s * …)
  --> ⊢ (S2 n fun a b => (O0 n S DQ DS DT a b + …) * γ a b) ≤ (S4 n fun p q r s => (A0 DQ DS DT p q r s + A0 DQ DS DT q p s r) * Γ p q r s) / 2 + …
  generalize inner ℝ Ψ Ψ = N at *
  --> N : ℝ
  --> Q : ∀ (p q r s : ℕ), … = Γ p q r s + … * N - 2 * S p r * γ q s - 2 * S q s * γ p r + S p s * γ q r + S q r * γ p s
  --> h3 : 0 ≤ S4 n fun p q r s => DQ p q r s * (Γ p q r s + … * N - 2 * S p r * γ q s - 2 * S q s * γ p r + S p s * γ q r + S q r * γ p s)
  --> h1 : 0 ≤ ((S4 n fun p q r s => DS p q r s * (S p r * γ q s + Γ q r p s)) - 2 * S2 n fun p q => (∑ k ∈ range (KS (cl p q)), v (cl p q) k * FS k p q) * γ p q) + (∑ c ∈ range 4, ∑ k ∈ range (KS c), v c k ^ 2) * N
  --> ⊢ (S2 n fun a b => (O0 n S DQ DS DT a b + 2 * ∑ k ∈ range (KS (cl a b)), v (cl a b) k * FS k a b) * γ a b) ≤ (S4 n fun p q r s => (A0 DQ DS DT p q r s + A0 DQ DS DT q p s r) * Γ p q r s) / 2 + (C0 n S DQ + ∑ c ∈ range 4, ∑ k ∈ range (KS c), v c k ^ 2) * N
  have k1 : S4 n (fun p q r s => DS p q r s * (S p r * γ q s + Γ q r p s)) =
      S4 n (fun p q r s => DS p q r s * S p r * γ q s) + S4 n (fun p q r s => DS p q r s * Γ q r p s) := by
    rw [← S4_add]; /-> ⊢ … = S4 n fun p q r s => DS p q r s * S p r * γ q s + DS p q r s * Γ q r p s -/ exact S4_congr (by intros; /-> ⊢ DS p✝ q✝ r✝ s✝ * (S p✝ r✝ * γ q✝ s✝ + Γ q✝ r✝ p✝ s✝) = DS p✝ q✝ r✝ s✝ * S p✝ r✝ * γ q✝ s✝ + DS p✝ q✝ r✝ s✝ * Γ q✝ r✝ p✝ s✝ -/ ring)
  have k2 : 0 ≤ 3 * S4 n (fun p q r s => DT p q r s * S p r * γ q s) - 2 * S4 n (fun p q r s => DT p q r s * Γ q r s p) - S4 n (fun p q r s => DT p q r s * Γ q r p s) := by
    refine h2.trans_eq ?_
    --> ⊢ (S4 n fun p q r s => DT p q r s * inner ℝ ((c 0 p) ((d 0 q) Ψ) - (c 1 p) ((d 1 q) Ψ)) ((c 0 r) ((d 0 s) Ψ) - (c 1 r) ((d 1 s) Ψ))) + 2 * ((S4 n fun p q r s => DT p q r s * inner ℝ ((c 0 p) ((d 1 q) Ψ)) ((c 0 r) ((d 1 s) Ψ))) + S4 n fun p q r s => DT p q r s * inner ℝ ((c 1 p) ((d 0 q) Ψ)) ((c 1 r) ((d 0 s) Ψ))) = …
    simp only [← S4_mul, ← S4_add, ← S4_sub, Gt]; /-> ⊢ (S4 n fun p q r s => DT p q r s * (3 * S p r * γ q s - 2 * Γ q r s p - Γ q r p s - 2 * … - 2 * …) + 2 * (DT p q r s * inner ℝ ((c 0 p) ((d 1 q) Ψ)) ((c 0 r) ((d 1 s) Ψ)) + DT p q r s * inner ℝ ((c 1 p) ((d 0 q) Ψ)) ((c 1 r) ((d 0 s) Ψ)))) = S4 n fun p q r s => 3 * (DT p q r s * S p r * γ q s) - 2 * (DT p q r s * Γ q r s p) - DT p q r s * Γ q r p s -/ exact S4_congr (by intros; ring)
  have k3 : 0 ≤ S4 n (fun p q r s => DQ p q r s * Γ p q r s) + N * C0 n S DQ - 2 * S4 n (fun p q r s => DQ p q r s * S p r * γ q s)
      - 2 * S4 n (fun p q r s => DQ p q r s * S q s * γ p r) + S4 n (fun p q r s => DQ p q r s * S p s * γ q r) + S4 n (fun p q r s => DQ p q r s * S q r * γ p s) := by
    refine h3.trans_eq ?_
    --> ⊢ (S4 n fun p q r s => DQ p q r s * (Γ p q r s + (4 * S p r * S q s - 2 * S p s * S q r) * N - 2 * S p r * γ q s - 2 * S q s * γ p r + S p s * γ q r + S q r * γ p s)) = …
    simp only [C0, ← S4_mul, ← S4_add, ← S4_sub]; /-> ⊢ … = S4 n fun p q r s => DQ p q r s * Γ p q r s + N * (DQ p q r s * (4 * S p r * S q s - 2 * S p s * S q r)) - 2 * (DQ p q r s * S p r * γ q s) - 2 * (DQ p q r s * S q s * γ p r) + DQ p q r s * S p s * γ q r + DQ p q r s * S q r * γ p s -/ exact S4_congr (by intros; ring)
  have k4 : S4 n (fun p q r s => (A0 DQ DS DT p q r s + A0 DQ DS DT q p s r) * Γ p q r s) = 2 * S4 n (fun p q r s => A0 DQ DS DT p q r s * Γ p q r s) := by
    simp only [add_mul, S4_add, two_mul]; congr 1; rw [sw1, sw3]; /-> ⊢ (S4 n fun p q r s => A0 DQ DS DT p q r s * Γ q p s r) = S4 n fun p q r s => A0 DQ DS DT p q r s * Γ p q r s -/ exact S4_congr (by intros; /-> ⊢ A0 DQ DS DT p✝ q✝ r✝ s✝ * Γ q✝ p✝ s✝ r✝ = A0 DQ DS DT p✝ q✝ r✝ s✝ * Γ p✝ q✝ r✝ s✝ -/ rw [sy])
  have k5 : S4 n (fun p q r s => A0 DQ DS DT p q r s * Γ p q r s) = S4 n (fun p q r s => DQ p q r s * Γ p q r s) + S4 n (fun p q r s => DS p q r s * Γ q r p s)
      - 2 * S4 n (fun p q r s => DT p q r s * Γ q r s p) - S4 n (fun p q r s => DT p q r s * Γ q r p s) := by
    rw [(sw1 n fun p q r s => DS p q r s * Γ q r p s).trans (sw2 ..), (sw1 n fun p q r s => DT p q r s * Γ q r p s).trans (sw2 ..),
      ((sw1 n fun p q r s => DT p q r s * Γ q r s p).trans (sw2 ..)).trans (sw3 ..)]
    --> ⊢ … = ((… + S4 n fun p q r s => DS r p q s * Γ p q r s) - 2 * S4 n fun p q r s => DT s p q r * Γ p q r s) - S4 n fun p q r s => DT r p q s * Γ p q r s
    simp only [A0, ← S4_mul, ← S4_add, ← S4_sub]; /-> ⊢ (S4 n fun p q r s => (DQ p q r s + DS r p q s - DT r p q s - 2 * DT s p q r) * Γ p q r s) = S4 n fun p q r s => DQ p q r s * Γ p q r s + DS r p q s * Γ p q r s - 2 * (DT s p q r * Γ p q r s) - DT r p q s * Γ p q r s -/ exact S4_congr (by intros; /-> ⊢ (DQ p✝ q✝ r✝ s✝ + DS r✝ p✝ q✝ s✝ - DT r✝ p✝ q✝ s✝ - 2 * DT s✝ p✝ q✝ r✝) * Γ p✝ q✝ r✝ s✝ = DQ p✝ q✝ r✝ s✝ * Γ p✝ q✝ r✝ s✝ + DS r✝ p✝ q✝ s✝ * Γ p✝ q✝ r✝ s✝ - 2 * (DT s✝ p✝ q✝ r✝ * Γ p✝ q✝ r✝ s✝) - DT r✝ p✝ q✝ s✝ * Γ p✝ q✝ r✝ s✝ -/ ring)
  have k6 : S2 n (fun a b => O0 n S DQ DS DT a b * γ a b) = 2 * S4 n (fun p q r s => DQ p q r s * S p r * γ q s)
      + 2 * S4 n (fun p q r s => DQ p q r s * S q s * γ p r) - S4 n (fun p q r s => DQ p q r s * S p s * γ q r) - S4 n (fun p q r s => DQ p q r s * S q r * γ p s)
      - S4 n (fun p q r s => DS p q r s * S p r * γ q s) - 3 * S4 n (fun p q r s => DT p q r s * S p r * γ q s) := by
    have z := fun D : T4 => ((sw1 n fun p q r s => D p q r s * S p r * γ q s).trans (sw3 ..)).trans (sw2 ..)
    --> z : ∀ (D : T4), (S4 n fun p q r s => D p q r s * S p r * γ q s) = S4 n fun p q r s => D r p s q * S r s * γ p q
    rw [z, z, z, sw2 n fun p q r s => DQ p q r s * S q s * γ p r, (sw1 n fun p q r s => DQ p q r s * S p s * γ q r).trans (sw2 ..),
      (sw3 n fun p q r s => DQ p q r s * S q r * γ p s).trans (sw2 ..)]
    --> ⊢ … = (((((2 * S4 n fun p q r s => DQ r p s q * S r s * γ p q) + 2 * S4 n fun p q r s => DQ p r q s * S r s * γ p q) - S4 n fun p q r s => DQ r p q s * S r s * γ p q) - S4 n fun p q r s => DQ p r s q * S r s * γ p q) - S4 n fun p q r s => DS r p s q * S r s * γ p q) - 3 * S4 n fun p q r s => DT r p s q * S r s * γ p q
    simp only [← S4_mul, ← S4_add, ← S4_sub, S2, O0, sum_mul]; /-> ⊢ ∑ x ∈ range n, ∑ q ∈ range n, ∑ x_1 ∈ range n, ∑ i ∈ range n, S x_1 i * (2 * DQ x_1 x i q + 2 * DQ x x_1 q i - DQ x_1 x q i - DQ x x_1 i q - DS x_1 x i q - 3 * DT x_1 x i q) * γ x q = S4 n fun p q r s => 2 * (DQ r p s q * S r s * γ p q) + 2 * (DQ p r q s * S r s * γ p q) - DQ r p q s * S r s * γ p q - DQ p r s q * S r s * γ p q - DS r p s q * S r s * γ p q - 3 * (DT r p s q * S r s * γ p q) -/ exact S4_congr (by intros; /-> ⊢ S r✝ s✝ * (2 * DQ r✝ p✝ s✝ q✝ + 2 * DQ p✝ r✝ q✝ s✝ - DQ r✝ p✝ q✝ s✝ - DQ p✝ r✝ s✝ q✝ - DS r✝ p✝ s✝ q✝ - 3 * DT r✝ p✝ s✝ q✝) * γ p✝ q✝ = 2 * (DQ r✝ p✝ s✝ q✝ * S r✝ s✝ * γ p✝ q✝) + 2 * (DQ p✝ r✝ q✝ s✝ * S r✝ s✝ * γ p✝ q✝) - DQ r✝ p✝ q✝ s✝ * S r✝ s✝ * γ p✝ q✝ - DQ p✝ r✝ s✝ q✝ * S r✝ s✝ * γ p✝ q✝ - DS r✝ p✝ s✝ q✝ * S r✝ s✝ * γ p✝ q✝ - 3 * (DT r✝ p✝ s✝ q✝ * S r✝ s✝ * γ p✝ q✝) -/ ring)
  have k7 : ∀ (U V : T2), S2 n (fun a b => (U a b + 2 * V a b) * γ a b) = S2 n (fun a b => U a b * γ a b) + 2 * S2 n (fun a b => V a b * γ a b) := by
    intros; /-> ⊢ (S2 n fun a b => (U✝ a b + 2 * V✝ a b) * γ a b) = (S2 n fun a b => U✝ a b * γ a b) + 2 * S2 n fun a b => V✝ a b * γ a b -/ simp only [S2, add_mul, sum_add_distrib, mul_sum, mul_assoc]
  rw [k7]; /-> ⊢ ((S2 n fun a b => O0 n S DQ DS DT a b * γ a b) + 2 * S2 n fun a b => (∑ k ∈ range (KS (cl a b)), v (cl a b) k * FS k a b) * γ a b) ≤ … -/ linarith
end LB
end
end

-- Module TwoBody
section
noncomputable section
namespace LB
open QM MeasureTheory Finset
def Om (ω : ℝ → ℝ) (g : ℕ → Space → ℝ) : T4 := fun p q r s =>
  ∫ x, ∫ y, g p x * g r x * (g q y * g s y) * ω ‖x - y‖
def Baz (n : ℕ) (Ω A : T4) : Prop := ∀ y : T2, ∃ x : T2, S4 n (fun p q r s => A p q r s * (y p q * y r s)) ≤
  2 * S2 n (fun p q => x p q * y p q) - S4 n fun p q r s => x p q * Ω p q r s * x r s
def Two (w : ℝ → ℝ) (n : ℕ) (g : ℕ → Space → ℝ) (O : T2) (c : ℝ) : Prop :=
  Continuous w ∧ (∀ r, 0 ≤ w r) ∧ ∀ m, Sm m → (∀ x, m x ^ 2 ≤ 1) → ∀ ψ : Config 10 → ℝ, Test ψ → Pauli 5 ψ →
    S2 n (fun a b => O a b * ∑ i, rdm₁ ψ i (fun x => m x * g a x) fun x => m x * g b x) ≤ P2 w m ψ + c * ∫ x, ψ x ^ 2
theorem slow_bdd {E} [NormedAddCommGroup E] [MeasurableSpace E] [BorelSpace E] {f : E → ℝ} (h : Continuous f) (C : ℝ) (hC : ∀ x, |f x| ≤ C) : Slow f :=
  ⟨h.measurable, by first | exact ⟨0, C, by simpa⟩ | exact ⟨C, 0, by simpa⟩⟩
theorem slow_m {m : Space → ℝ} (h : Continuous m) (h1 : ∀ x, m x ^ 2 ≤ 1) : Slow m :=
  slow_bdd h 1 fun x => (sq_le_one_iff_abs_le_one _).1 (h1 x)
variable {n : ℕ} {g : ℕ → Space → ℝ} {ω w : ℝ → ℝ} {m : Space → ℝ} {ψ : Config 10 → ℝ}
theorem bazley {A : T4} (hg : ∀ p, Rapid (g p)) (cω : Continuous ω) (lo : ∀ r, 0.001 ≤ ω r) (hi : ∃ C, ∀ r, |ω r| ≤ C)
    (hB : Baz n (Om ω g) A) (hm : Sm m) (h1 : ∀ x, m x ^ 2 ≤ 1) (hψ : Test ψ) (hP : Pauli 5 ψ) :
    S4 n (fun p q r s => A p q r s * ∑ σ ∈ range 2, ∑ τ ∈ range 2, spinRdm₂ 5 ψ σ τ
      (fun x => m x * g p x) (fun x => m x * g q x) (fun x => m x * g r x) (fun x => m x * g s x)) / 2 ≤ P2 (fun r => 1 / ω r) m ψ := by
  obtain ⟨C, hi⟩ := hi
  --> C : ℝ;  hi : ∀ (r : ℝ), |ω r| ≤ C
  have cm := hm.continuous
  --> cm : Continuous m
  have sm := slow_m cm h1
  --> sm : Slow m
  have ω0 : ∀ r, 0 < ω r := fun r => by linarith [lo r]
  obtain ⟨w, hw⟩ : ∃ w, w = fun r => 1 / ω r := ⟨_, rfl⟩
  have cw : Continuous w := hw ▸ continuous_const.div cω fun r => (ω0 r).ne'
  rw [← hw]
  --> ⊢ … ≤ P2 w m ψ
  have sw : Slow fun y : Config 2 => w ‖y 0 - y 1‖ * (m (y 0) ^ 2 * m (y 1) ^ 2) := slow_bdd (by fun_prop) (1 / 0.001 * (1 * 1)) fun y => by
    --> y : Config 2  ⊢ |w ‖y 0 - y 1‖ * (m (y 0) ^ 2 * m (y 1) ^ 2)| ≤ 1 / 1e-3 * (1 * 1)
    have := ω0 ‖y 0 - y 1‖
    --> this : 0 < ω ‖y 0 - y 1‖
    rw [hw, abs_of_nonneg (by positivity)]; beta_reduce; gcongr; /-> ⊢ 1e-3 ≤ ω ‖y 0 - y 1‖ -/ exacts [lo _, h1 _, h1 _]
  have sω : Slow fun y : Config 2 => ω ‖y 0 - y 1‖ := slow_bdd (by fun_prop) C fun _ => hi _
  have L := fun σ τ => lift_pairs (I := range n ×ˢ range n) (M := fun a b => A a.1 a.2 b.1 b.2) (f := fun a x => m x * g a.1 x)
    (g := fun a x => m x * g a.2 x) σ τ hP hψ sw.weight (fun a _ => ⟨(hg _).slow_mul sm, (hg _).slow_mul sm⟩) (fun u hu _ => by
      --> σ τ : ℕ;  u : (Fin 2 → Space) → ℝ;  hu : Test u;  x✝ : σ = τ → Pauli 2 u
      --> ⊢ ∑ a ∈ range n ×ˢ range n, ∑ b ∈ range n ×ˢ range n, A a.1 a.2 b.1 b.2 * ((∫ (y : Fin 2 → Space), m (y 0) * g a.1 (y 0) * (m (y 1) * g a.2 (y 1)) * u y) * ∫ (y : Fin 2 → Space), m (y 0) * g b.1 (y 0) * (m (y 1) * g b.2 (y 1)) * u y) ≤ ∫ (y : Config 2), w ‖y 0 - y 1‖ * (m (y 0) ^ 2 * m (y 1) ^ 2) * u y ^ 2
      obtain ⟨x, hx⟩ := hB fun p q => ∫ y : Config 2, m (y 0) * g p (y 0) * (m (y 1) * g q (y 1)) * u y
      --> x : T2
      --> hx : (S4 n fun p q r s => A p q r s * ((∫ (y : Config 2), m (y 0) * g p (y 0) * (m (y 1) * g q (y 1)) * u y) * ∫ (y : Config 2), m (y 0) * g r (y 0) * (m (y 1) * g s (y 1)) * u y)) ≤ (2 * S2 n fun p q => x p q * ∫ (y : Config 2), m (y 0) * g p (y 0) * (m (y 1) * g q (y 1)) * u y) - S4 n fun p q r s => x p q * Om ω g p q r s * x r s
      simp only [sum_product]
      --> ⊢ ∑ x ∈ range n, ∑ x_1 ∈ range n, ∑ x_2 ∈ range n, ∑ x_3 ∈ range n, A x x_1 x_2 x_3 * ((∫ (y : Fin 2 → Space), m (y 0) * g x (y 0) * (m (y 1) * g x_1 (y 1)) * u y) * ∫ (y : Fin 2 → Space), m (y 0) * g x_2 (y 0) * (m (y 1) * g x_3 (y 1)) * u y) ≤ …
      refine hx.trans ?_
      --> ⊢ ((2 * S2 n fun p q => x p q * ∫ (y : Config 2), m (y 0) * g p (y 0) * (m (y 1) * g q (y 1)) * u y) - S4 n fun p q r s => x p q * Om ω g p q r s * x r s) ≤ …
      have R : ∀ p q, Rapid fun y : Config 2 => g p (y 0) * g q (y 1) := fun p q => (hg p).pair (hg q)
      have I1 : ∀ p q, Integrable fun y : Config 2 => x p q * (m (y 0) * g p (y 0) * (m (y 1) * g q (y 1)) * u y) := fun p q =>
        ((((hg p).slow_mul sm).pair ((hg q).slow_mul sm)).mul_slow hu.trial.rapid.slow).integrable.const_mul _
      have I2 : ∀ p q r s, Integrable fun y : Config 2 => g p (y 0) * g q (y 1) * (g r (y 0) * g s (y 1)) * ω ‖y 0 - y 1‖ := fun p q r s =>
        (((R p q).mul_slow (R r s).slow).mul_slow sω).integrable
      have e : ∀ p q r s, Om ω g p q r s = ∫ y : Config 2, g p (y 0) * g q (y 1) * (g r (y 0) * g s (y 1)) * ω ‖y 0 - y 1‖ := by
        intro p q r s; rw [(integral_two_particles (I2 p q r s)).1, Om]; congr 1; ext a; congr 1; ext b
        --> p q r s : ℕ;  a b : Space
        --> ⊢ g p a * g r a * (g q b * g s b) * ω ‖a - b‖ = g p (![a, b] 0) * g q (![a, b] 1) * (g r (![a, b] 0) * g s (![a, b] 1)) * ω ‖![a, b] 0 - ![a, b] 1‖
        simp only [Matrix.cons_val_zero, Matrix.cons_val_one]; /-> ⊢ g p a * g r a * (g q b * g s b) * ω ‖a - b‖ = g p a * g q b * (g r a * g s b) * ω ‖a - b‖ -/ ring
      let H := fun (f : Config 2 → ℝ) (a : ℝ) => Integrable f ∧ ∫ y, f y = a
      have Hs : ∀ {f : ℕ → Config 2 → ℝ} {a : ℕ → ℝ}, (∀ i, H (f i) (a i)) → H (fun y => ∑ i ∈ range n, f i y) (∑ i ∈ range n, a i) := fun h =>
        ⟨integrable_finsetSum _ fun i _ => (h i).1, (integral_finsetSum _ fun i _ => (h i).1).trans (sum_congr rfl fun i _ => (h i).2)⟩
      have H1 := Hs fun p => Hs fun q => ⟨I1 p q, integral_const_mul _ _⟩
      --> H1 : H (fun y => ∑ i ∈ range n, ∑ i_1 ∈ range n, x i i_1 * (m (y 0) * g i (y 0) * (m (y 1) * g i_1 (y 1)) * u y)) (∑ i ∈ range n, ∑ i_1 ∈ range n, x i i_1 * ∫ (a : Config 2), m (a 0) * g i (a 0) * (m (a 1) * g i_1 (a 1)) * u a)
      have H2 := Hs fun p => Hs fun q => Hs fun r => Hs (a := fun s => x p q * Om ω g p q r s * x r s) fun s =>
        ⟨((I2 p q r s).const_mul (x p q)).mul_const (x r s), by rw [integral_mul_const, integral_const_mul, e]⟩
      --> H2 : H (fun y => ∑ i ∈ range n, ∑ i_1 ∈ range n, ∑ i_2 ∈ range n, ∑ i_3 ∈ range n, x i i_1 * (g i (y 0) * g i_1 (y 1) * (g i_2 (y 0) * g i_3 (y 1)) * ω ‖y 0 - y 1‖) * x i_2 i_3) (∑ i ∈ range n, ∑ i_1 ∈ range n, ∑ i_2 ∈ range n, ∑ i_3 ∈ range n, x i i_1 * Om ω g i i_1 i_2 i_3 * x i_2 i_3)
      rw [S2, S4, ← H1.2, ← H2.2, ← integral_const_mul, ← integral_sub (H1.1.const_mul _) H2.1]
      --> ⊢ ∫ (a : Config 2), 2 * ∑ i ∈ range n, ∑ i_1 ∈ range n, x i i_1 * (m (a 0) * g i (a 0) * (m (a 1) * g i_1 (a 1)) * u a) - ∑ i ∈ range n, ∑ i_1 ∈ range n, ∑ i_2 ∈ range n, ∑ i_3 ∈ range n, x i i_1 * (g i (a 0) * g i_1 (a 1) * (g i_2 (a 0) * g i_3 (a 1)) * ω ‖a 0 - a 1‖) * x i_2 i_3 ∂volume ≤ …
      refine integral_mono ((H1.1.const_mul _).sub H2.1) (Test.integrable_mul (by fun_prop) (by fun_prop)) fun y => ?_
      --> y : Config 2
      --> ⊢ 2 * ∑ i ∈ range n, ∑ i_1 ∈ range n, x i i_1 * (m (y 0) * g i (y 0) * (m (y 1) * g i_1 (y 1)) * u y) - ∑ i ∈ range n, ∑ i_1 ∈ range n, ∑ i_2 ∈ range n, ∑ i_3 ∈ range n, x i i_1 * (g i (y 0) * g i_1 (y 1) * (g i_2 (y 0) * g i_3 (y 1)) * ω ‖y 0 - y 1‖) * x i_2 i_3 ≤ …
      set X := ∑ p ∈ range n, ∑ q ∈ range n, x p q * (g p (y 0) * g q (y 1)) with hX
      calc _ = 2 * (X * (m (y 0) * m (y 1) * u y)) - X * (ω ‖y 0 - y 1‖ * X) := by
            beta_reduce; congr 1
            --> ⊢ … = 2 * (X * (m (y 0) * m (y 1) * u y))
            · congr 1; simp only [hX, sum_mul]; /-> ⊢ … = ∑ x_1 ∈ range n, ∑ i ∈ range n, x x_1 i * (g x_1 (y 0) * g i (y 1)) * (m (y 0) * m (y 1) * u y) -/ exact sum_congr rfl fun _ _ => sum_congr rfl fun _ _ => by ring
            --> ⊢ … = X * (ω ‖y 0 - y 1‖ * X)
            · simp only [hX, sum_mul]; simp only [mul_sum]; /-> ⊢ … = ∑ x_1 ∈ range n, ∑ x_2 ∈ range n, ∑ x_3 ∈ range n, ∑ i ∈ range n, x x_1 x_2 * (g x_1 (y 0) * g x_2 (y 1)) * (ω ‖y 0 - y 1‖ * (x x_3 i * (g x_3 (y 0) * g i (y 1)))) -/ exact S4_congr (by intros; /-> ⊢ x p✝ q✝ * (g p✝ (y 0) * g q✝ (y 1) * (g r✝ (y 0) * g s✝ (y 1)) * ω ‖y 0 - y 1‖) * x r✝ s✝ = x p✝ q✝ * (g p✝ (y 0) * g q✝ (y 1)) * (ω ‖y 0 - y 1‖ * (x r✝ s✝ * (g r✝ (y 0) * g s✝ (y 1)))) -/ ring)
        _ ≤ _ := by
          have := ω0 ‖y 0 - y 1‖
          --> this : 0 < ω ‖y 0 - y 1‖
          simp only [hw]; rw [mul_assoc (1 / _), one_div_mul_eq_div, le_div_iff₀ this]
          --> ⊢ (2 * (X * (m (y 0) * m (y 1) * u y)) - X * (ω ‖y 0 - y 1‖ * X)) * ω ‖y 0 - y 1‖ ≤ m (y 0) ^ 2 * m (y 1) ^ 2 * u y ^ 2
          linarith [sq_nonneg (ω ‖y 0 - y 1‖ * X - m (y 0) * m (y 1) * u y)])
  --> L : ∀ (σ τ : ℕ), (∑ a ∈ range n ×ˢ range n, ∑ b ∈ range n ×ˢ range n, A a.1 a.2 b.1 b.2 * spinRdm₂ 5 ψ σ τ (fun x => m x * g a.1 x) (fun x => m x * g a.2 x) (fun x => m x * g b.1 x) fun x => m x * g b.2 x) ≤ ∑ i with spin 5 i = σ, ∑ j with spin 5 j = τ ∧ j ≠ i, ∫ (x : Config 10), w ‖![x i, x j] 0 - ![x i, x j] 1‖ * (m (![x i, x j] 0) ^ 2 * m (![x i, x j] 1) ^ 2) * ψ x ^ 2
  simp only [sum_product, Matrix.cons_val_zero, Matrix.cons_val_one] at L
  --> L : ∀ (σ τ : ℕ), (∑ x ∈ range n, ∑ x_1 ∈ range n, ∑ x_2 ∈ range n, ∑ x_3 ∈ range n, A x x_1 x_2 x_3 * spinRdm₂ 5 ψ σ τ (fun x_4 => m x_4 * g x x_4) (fun x => m x * g x_1 x) (fun x => m x * g x_2 x) fun x => m x * g x_3 x) ≤ ∑ i with spin 5 i = σ, ∑ j with spin 5 j = τ ∧ j ≠ i, ∫ (x : Config 10), w ‖x i - x j‖ * (m (x i) ^ 2 * m (x j) ^ 2) * ψ x ^ 2
  simp only [mul_sum, S4_sum]
  --> ⊢ (∑ x ∈ range 2, ∑ k ∈ range 2, S4 n fun p q r s => A p q r s * spinRdm₂ 5 ψ x k (fun x => m x * g p x) (fun x => m x * g q x) (fun x => m x * g r x) fun x => m x * g s x) / 2 ≤ P2 w m ψ
  rw [div_le_iff₀ two_pos]
  --> ⊢ … ≤ P2 w m ψ * 2
  refine (sum_le_sum fun σ _ => sum_le_sum fun τ _ => L σ τ).trans_eq ?_
  --> ⊢ ∑ i ∈ range 2, ∑ i_1 ∈ range 2, ∑ i with spin 5 i = i, ∑ j with spin 5 j = i_1 ∧ j ≠ i, ∫ (x : Config 10), w ‖x i - x j‖ * (m (x i) ^ 2 * m (x j) ^ 2) * ψ x ^ 2 = P2 w m ψ * 2
  rw [← sum_pairs_by_spin, P2]
  --> ⊢ ∑ i, ∑ j < i, ((∫ (x : Config 10), …) + ∫ (x : Config 10), w ‖x j - x i‖ * (m (x j) ^ 2 * m (x i) ^ 2) * ψ x ^ 2) = (∫ (x : Config 10), (∑ i, ∑ j < i, w ‖x i - x j‖ * (m (x i) ^ 2 * m (x j) ^ 2)) * ψ x ^ 2) * 2
  simp only [sum_mul]
  --> ⊢ … = (∫ (x : Config 10), ∑ x_1, ∑ i < x_1, w ‖x x_1 - x i‖ * (m (x x_1) ^ 2 * m (x i) ^ 2) * ψ x ^ 2) * 2
  rw [integral_finsetSum _ fun i _ => integrable_finsetSum _ fun j _ => int_sq hψ (by fun_prop), sum_mul]
  --> ⊢ … = ∑ i, (∫ (a : Config 10), ∑ i_1 < i, w ‖a i - a i_1‖ * (m (a i) ^ 2 * m (a i_1) ^ 2) * ψ a ^ 2) * 2
  refine sum_congr rfl fun i _ => ?_
  --> i : Fin 10;  x✝ : i ∈ univ
  --> ⊢ ∑ j < i, ((∫ (x : Config 10), w ‖x i - x j‖ * (m (x i) ^ 2 * m (x j) ^ 2) * ψ x ^ 2) + ∫ (x : Config 10), w ‖x j - x i‖ * (m (x j) ^ 2 * m (x i) ^ 2) * ψ x ^ 2) = (∫ (a : Config 10), ∑ i_1 < i, w ‖a i - a i_1‖ * (m (a i) ^ 2 * m (a i_1) ^ 2) * ψ a ^ 2) * 2
  rw [integral_finsetSum _ fun j _ => int_sq hψ (by fun_prop), sum_mul]
  --> ⊢ … = ∑ i_1 < i, (∫ (a : Config 10), …) * 2
  refine sum_congr rfl fun j _ => ?_
  --> j : Fin 10;  x✝ : j ∈ Iio i
  --> ⊢ … + … = (∫ (a : Config 10), w ‖a i - a j‖ * (m (a i) ^ 2 * m (a j) ^ 2) * ψ a ^ 2) * 2
  rw [mul_two]; congr 2; ext x; rw [norm_sub_rev]; /-> x : Config 10  ⊢ w ‖x i - x j‖ * (m (x j) ^ 2 * m (x i) ^ 2) * ψ x ^ 2 = w ‖x i - x j‖ * (m (x i) ^ 2 * m (x j) ^ 2) * ψ x ^ 2 -/ ring

open Fock in
theorem two_of {cl : ℕ → ℕ → ℕ} (hcl : ∀ p q, cl p q < 4) (KQ FQ KS FS KT FT) (v S : T2) (hS : ∀ p q, S p q = ∫ x, g p x * g q x)
    (hg : ∀ p, Rapid (g p)) (cω : Continuous ω) (lo : ∀ r, 0.001 ≤ ω r) (hi : ∃ C, ∀ r, |ω r| ≤ C)
    (hB : Baz n (Om ω g) fun p q r s => A0 (Dm cl KQ FQ) (Dm cl KS FS) (Dm cl KT FT) p q r s + A0 (Dm cl KQ FQ) (Dm cl KS FS) (Dm cl KT FT) q p s r) :
    Two (fun r => 1 / ω r) n g (fun a b => O0 n S (Dm cl KQ FQ) (Dm cl KS FS) (Dm cl KT FT) a b + 2 * ∑ k ∈ range (KS (cl a b)), v (cl a b) k * FS k a b)
      (C0 n S (Dm cl KQ FQ) + ∑ c ∈ range 4, ∑ k ∈ range (KS c), v c k ^ 2) := by
  have ω0 : ∀ r, 0 < ω r := fun r => by linarith [lo r]
  refine ⟨continuous_const.div cω fun r => (ω0 r).ne', fun r => (one_div_pos.2 (ω0 r)).le, fun m hm h1 ψ hψ hP => ?_⟩
  --> m : Space → ℝ;  hm : Sm m;  h1 : ∀ (x : Space), m x ^ 2 ≤ 1;  ψ : Config 10 → ℝ;  hψ : Test ψ
  --> hP : Pauli 5 ψ
  --> ⊢ (S2 n fun a b => … a b * ∑ i, rdm₁ ψ i (fun x => m x * g a x) fun x => m x * g b x) ≤ P2 (fun r => 1 / ω r) m ψ + … * ∫ (x : Config 10), ψ x ^ 2
  have cm := hm.continuous
  --> cm : Continuous m
  have rψ := hψ.trial.rapid
  --> rψ : Rapid ψ
  have r1 : ∀ p, Rapid fun x => m x * g p x := fun p => (hg p).slow_mul (slow_m cm h1)
  have sq := fun x => Real.sq_sqrt (sub_nonneg.2 (h1 x))
  --> sq : ∀ (x : Space), √(1 - m x ^ 2) ^ 2 = 1 - m x ^ 2
  have r2 : ∀ p, Rapid fun x => √(1 - m x ^ 2) * g p x := fun p => (hg p).slow_mul (slow_m (by fun_prop) fun x => by rw [sq]; /-> p : ℕ;  x : Space  ⊢ 1 - m x ^ 2 ≤ 1 -/ linarith [sq_nonneg (m x)])
  have z : ∀ σ (i : Fin 10), spin 5 i ≠ σ + 2 := fun σ i => by unfold spin; /-> σ : ℕ;  i : Fin 10  ⊢ (if ↑i < 5 then 0 else 1) ≠ σ + 2 -/ split_ifs <;> omega
  have := pqg (n := n) hcl KQ FQ KS FS KT FT v S (by simp only [hS, mul_comm, implies_true]) (embed 5 ψ)
    (fun σ p => destroy σ (fun x => m x * g p x) + destroy (σ + 2) fun x => √(1 - m x ^ 2) * g p x)
    (fun σ p => create σ (fun x => m x * g p x) + create (σ + 2) fun x => √(1 - m x ^ 2) * g p x)
    (by intros; /-> X✝ Y✝ : Fock  ⊢ inner ℝ (((create σ✝ fun x => m x * g p✝ x) + create (σ✝ + 2) fun x => √(1 - m x ^ 2) * g p✝ x) X✝) Y✝ = inner ℝ X✝ (((destroy σ✝ fun x => m x * g p✝ x) + destroy (σ✝ + 2) fun x => √(1 - m x ^ 2) * g p✝ x) Y✝) -/ simp only [LinearMap.add_apply, inner_add_left, inner_add_right, inner_create])
    (by
      --> ⊢ ∀ (σ p τ q : ℕ) (X : Fock), ((destroy σ fun x => m x * g p x) + destroy (σ + 2) fun x => √(1 - m x ^ 2) * g p x) (((destroy τ fun x => m x * g q x) + destroy (τ + 2) fun x => √(1 - m x ^ 2) * g q x) X) = -((destroy τ fun x => m x * g q x) + destroy (τ + 2) fun x => √(1 - m x ^ 2) * g q x) (((destroy σ fun x => m x * g p x) + destroy (σ + 2) fun x => √(1 - m x ^ 2) * g p x) X)
      intro σ p τ q X; simp only [LinearMap.add_apply, map_add]
      --> σ p τ q : ℕ;  X : Fock  ⊢ (long)
      rw [destroy_destroy σ τ, destroy_destroy σ (τ + 2), destroy_destroy (σ + 2) τ, destroy_destroy (σ + 2) (τ + 2)]; abel)
    (by
      intro σ p τ q X a b
      --> σ p τ q : ℕ;  X : Fock;  a : σ < 2;  b : τ < 2
      --> ⊢ ((destroy σ fun x => m x * g p x) + destroy (σ + 2) fun x => √(1 - m x ^ 2) * g p x) (((create τ fun x => m x * g q x) + create (τ + 2) fun x => √(1 - m x ^ 2) * g q x) X) = (if σ = τ then S p q else 0) • X - ((create τ fun x => m x * g q x) + create (τ + 2) fun x => √(1 - m x ^ 2) * g q x) (((destroy σ fun x => m x * g p x) + destroy (σ + 2) fun x => √(1 - m x ^ 2) * g p x) X)
      simp only [LinearMap.add_apply, map_add, destroy_create, r1, r2, if_neg (show σ + 2 ≠ τ by omega), if_neg (show σ ≠ τ + 2 by omega), Nat.add_right_cancel_iff]
      have : S p q = (∫ y, m y * g p y * (m y * g q y)) + ∫ y, √(1 - m y ^ 2) * g p y * (√(1 - m y ^ 2) * g q y) := by
        rw [hS, ← integral_add ((r1 p).mul_slow (r1 q).slow).integrable ((r2 p).mul_slow (r2 q).slow).integrable]
        --> ⊢ ∫ (x : Space), g p x * g q x = ∫ (a : Space), m a * g p a * (m a * g q a) + √(1 - m a ^ 2) * g p a * (√(1 - m a ^ 2) * g q a)
        congr 1; ext y; /-> y : Space  ⊢ g p y * g q y = m y * g p y * (m y * g q y) + √(1 - m y ^ 2) * g p y * (√(1 - m y ^ 2) * g q y) -/ linear_combination (-g p y * g q y) * sq y
      rw [this]; split_ifs <;> module)
    (fun a b => ∑ i, rdm₁ ψ i (fun x => m x * g a x) fun x => m x * g b x)
    (fun p q r s => ∑ σ ∈ range 2, ∑ τ ∈ range 2, spinRdm₂ 5 ψ σ τ
      (fun x => m x * g p x) (fun x => m x * g q x) (fun x => m x * g r x) (fun x => m x * g s x))
    (by
      --> ⊢ ∀ (p q : ℕ), (∑ i, rdm₁ ψ i (fun x => m x * g p x) fun x => m x * g q x) = ∑ σ ∈ range 2, inner ℝ (((destroy σ fun x => m x * g p x) + destroy (σ + 2) fun x => √(1 - m x ^ 2) * g p x) (embed 5 ψ)) (((destroy σ fun x => m x * g q x) + destroy (σ + 2) fun x => √(1 - m x ^ 2) * g q x) (embed 5 ψ))
      intro p q; rw [sum_by_spin 5]
      --> p q : ℕ  ⊢ (∑ s ∈ range 2, ∑ i with spin 5 i = s, …) = …
      simp only [LinearMap.add_apply, inner_add_left, inner_add_right, inner_destroy₁, hP, rψ, r1, r2]
      --> ⊢ … = ∑ x ∈ range 2, ((spinRdm₁ 5 ψ x (fun x => m x * g p x) fun x => m x * g q x) + inner ℝ ((destroy (x + 2) fun x => √(1 - m x ^ 2) * g p x) (embed 5 ψ)) ((destroy x fun x => m x * g q x) (embed 5 ψ)) + (inner ℝ ((destroy x fun x => m x * g p x) (embed 5 ψ)) ((destroy (x + 2) fun x => √(1 - m x ^ 2) * g q x) (embed 5 ψ)) + spinRdm₁ 5 ψ (x + 2) (fun x => √(1 - m x ^ 2) * g p x) fun x => √(1 - m x ^ 2) * g q x))
      refine sum_congr rfl fun σ _ => ?_
      --> σ : ℕ;  x✝ : σ ∈ range 2  ⊢ (long)
      have n0 : ∀ p X, inner ℝ (destroy (σ + 2) (fun x => √(1 - m x ^ 2) * g p x) (embed 5 ψ)) X = 0 := fun p X =>
        inner_eq_zero_of_left _ (by
          --> X : Fock  ⊢ ‖(destroy (σ + 2) fun x => √(1 - m x ^ 2) * g p x) (embed 5 ψ)‖ = 0
          rw [norm_eq_sqrt_real_inner, inner_destroy₁ _ hP rψ (r2 p) (r2 p)]; /-> ⊢ √(spinRdm₁ 5 ψ (σ + 2) (fun x => √(1 - m x ^ 2) * g p x) fun x => √(1 - m x ^ 2) * g p x) = 0 -/ simp [spinRdm₁, z])
      rw [n0, real_inner_comm, n0]; /-> ⊢ (∑ i with spin 5 i = σ, …) = (spinRdm₁ 5 ψ σ (fun x => m x * g p x) fun x => m x * g q x) + 0 + (0 + spinRdm₁ 5 ψ (σ + 2) (fun x => √(1 - m x ^ 2) * g p x) fun x => √(1 - m x ^ 2) * g q x) -/ simp [spinRdm₁, z])
    (by
      intro p q r s
      --> p q r s : ℕ  ⊢ (long)
      refine sum_congr rfl fun σ _ => sum_congr rfl fun τ _ => ?_
      --> σ : ℕ;  x✝¹ : σ ∈ range 2;  τ : ℕ;  x✝ : τ ∈ range 2  ⊢ (long)
      have n0 : ∀ σ τ f f', Rapid f → Rapid f' → ‖destroy τ f' (destroy (σ + 2) f (embed 5 ψ))‖ = 0 := fun σ τ f f' a b => by
        --> x✝¹ : σ✝ ∈ range 2;  x✝ : τ✝ ∈ range 2;  f f' : Space → ℝ;  a : Rapid f;  b : Rapid f'
        --> ⊢ ‖(destroy τ f') ((destroy (σ + 2) f) (embed 5 ψ))‖ = 0
        rw [norm_eq_sqrt_real_inner, inner_destroy₂ _ _ hP rψ a b a b]; /-> ⊢ √(spinRdm₂ 5 ψ (σ + 2) τ f f' f f') = 0 -/ simp [spinRdm₂, z]
      have n1 : ∀ σ τ f f', Rapid f → Rapid f' → ‖destroy (τ + 2) f' (destroy σ f (embed 5 ψ))‖ = 0 := fun σ τ f f' a b => by
        --> x✝¹ : σ✝ ∈ range 2;  x✝ : τ✝ ∈ range 2;  f f' : Space → ℝ;  a : Rapid f;  b : Rapid f'
        --> ⊢ ‖(destroy (τ + 2) f') ((destroy σ f) (embed 5 ψ))‖ = 0
        rw [destroy_destroy, norm_neg, n0 _ _ _ _ b a]
      simp only [LinearMap.add_apply, map_add, inner_add_left, inner_add_right,
        inner_eq_zero_of_left _ (n0 _ _ _ _ (r2 _) (r1 _)), inner_eq_zero_of_left _ (n0 _ _ _ _ (r2 _) (r2 _)), inner_eq_zero_of_left _ (n1 _ _ _ _ (r1 _) (r2 _)),
        inner_eq_zero_of_right _ (n0 _ _ _ _ (r2 _) (r1 _)), inner_eq_zero_of_right _ (n0 _ _ _ _ (r2 _) (r2 _)), inner_eq_zero_of_right _ (n1 _ _ _ _ (r1 _) (r2 _)), add_zero]
      --> ⊢ (spinRdm₂ 5 ψ σ τ (fun x => m x * g p x) (fun x => m x * g q x) (fun x => m x * g r x) fun x => m x * g s x) = inner ℝ ((destroy τ fun x => m x * g q x) ((destroy σ fun x => m x * g p x) (embed 5 ψ))) ((destroy τ fun x => m x * g s x) ((destroy σ fun x => m x * g r x) (embed 5 ψ)))
      exact (inner_destroy₂ _ _ hP rψ (r1 _) (r1 _) (r1 _) (r1 _)).symm)
  rw [inner_embed hP rψ rψ] at this
  simp only [← pow_two] at this
  exact this.trans (add_le_add (bazley hg cω lo hi hB hm h1 hψ hP) le_rfl)

theorem Two.cert {O : T2} {c : ℝ} (h : Two w n g O c) (hg : ∀ p, Rapid (g p)) {W : Space → ℝ} (cW : Continuous W) (wW : Weight W)
    (K : ℕ) (φ : ℕ → Space → ℝ) (hφ : ∀ k, Rapid (φ k))
    (H : ∀ u, Test u → ∫ x, W x * u x ^ 2 ≤ (∫ x, gradSq u x) / 2 + S2 n (fun a b => O a b * ((∫ x, g a x * u x) * ∫ x, g b x * u x)) +
      ∑ k ∈ range K, (∫ x, φ k x * u x) * ∫ x, φ k x * u x) : Cert w W (c + 2 * ∑ k ∈ range K, ∫ x, φ k x ^ 2) := by
  refine ⟨h.1, h.2.1, cW, fun m hm h1 ψ hψ hP => ?_⟩
  --> m : Space → ℝ;  hm : Sm m;  h1 : ∀ (x : Space), m x ^ 2 ≤ 1;  ψ : Config 10 → ℝ;  hψ : Test ψ
  --> hP : Pauli 5 ψ
  --> ⊢ 0 ≤ (∑ i, F1 i W fun x => m (x i) * ψ x) + P2 w m ψ + … * ∫ (x : Config 10), ψ x ^ 2
  have a := h.2.2 m hm h1 ψ hψ hP
  --> a : (S2 n fun a b => O a b * ∑ i, rdm₁ ψ i (fun x => m x * g a x) fun x => m x * g b x) ≤ P2 w m ψ + c * ∫ (x : Config 10), ψ x ^ 2
  have sm := slow_m hm.continuous h1
  --> sm : Slow m
  have b : ∀ i ∈ univ, 0 ≤ F1 i W (fun x => m (x i) * ψ x) + S2 n (fun a b => O a b * rdm₁ ψ i (fun x => m x * g a x) fun x => m x * g b x) +
      ∑ k ∈ range K, rdm₁ ψ i (fun x => m x * φ k x) fun x => m x * φ k x := by
    intro i _
    --> i : Fin 10;  a✝ : i ∈ univ
    have T := test_m hm hψ i
    --> T : Test fun x => m (x i) * ψ x
    have R := T.trial.rapid
    --> R : Rapid fun x => m (x i) * ψ x
    have e : ∀ f g, (Slice.one i).rdm (fun x => m (x i) * ψ x) f g = rdm₁ ψ i (fun x => m x * f x) fun x => m x * g x := by
      intro f g; rw [Slice.one_rdm]; simp only [rdm₁, Function.update_self]
      --> h : Two w n g✝ O c;  hg : ∀ (p : ℕ), Rapid (g✝ p)
      --> H : ∀ (u : Space → ℝ), Test u → ∫ (x : Space), W x * u x ^ 2 ≤ ((∫ (x : Space), gradSq u x) / 2 + S2 n fun a b => O a b * ((∫ (x : Space), g✝ a x * u x) * ∫ (x : Space), g✝ b x * u x)) + …
      --> a : (S2 n fun a b => O a b * ∑ i, rdm₁ ψ i (fun x => m x * g✝ a x) fun x => m x * g✝ b x) ≤ …
      --> f g : Space → ℝ
      --> ⊢ ∫ (x : Config 10), f (x i) * (m (x i) * ψ x) * ∫ (y : Space), g y * (m y * ψ (Function.update x i y)) = ∫ (x : Config 10), m (x i) * f (x i) * ψ x * ∫ (y : Space), m y * g y * ψ (Function.update x i y)
      congr 1; ext x; congr 1; ring; congr 1; ext y; /-> x : Config 10;  y : Space  ⊢ g y * (m y * ψ (Function.update x i y)) = m y * g y * ψ (Function.update x i y) -/ ring
    have := ((Slice.one i).lifts_mean R wW).le ((((lifts_gradSq T i (w := fun _ => 1) (by fun_prop)).div_const 2).add
      (Slice.Lifts.sum (range n) fun a _ => Slice.Lifts.sum (range n) fun b _ =>
        ((Slice.one i).lifts_overlaps R (hg a).slow.weight (hg b).slow.weight).const_mul (O a b))).add
      (Slice.Lifts.sum (range K) fun k _ => (Slice.one i).lifts_overlaps R (hφ k).slow.weight (hφ k).slow.weight))
      (fun x => by simpa only [one_mul, S2] using H _ ((Slice.one i).test T x))
    --> this : ∫ (x : Config 10), W ((Slice.one i).get x) * (m (x i) * ψ x) ^ 2 ≤ (∫ (x : Config 10), 1 * gradSqOf i (fun x => m (x i) * ψ x) x) / 2 + ∑ a ∈ range n, ∑ a_1 ∈ range n, O a a_1 * (Slice.one i).rdm (fun x => m (x i) * ψ x) (g a) (g a_1) + ∑ a ∈ range K, (Slice.one i).rdm (fun x => m (x i) * ψ x) (φ a) (φ a)
    simp only [e, one_mul] at this
    --> this : … ≤ ((∫ (x : Config 10), …) / 2 + ∑ x ∈ range n, ∑ x_1 ∈ range n, O x x_1 * rdm₁ ψ i (fun x_2 => m x_2 * g x x_2) fun x => m x * g x_1 x) + ∑ x ∈ range K, rdm₁ ψ i (fun x_1 => m x_1 * φ x x_1) fun x_1 => m x_1 * φ x x_1
    rw [F1_eq T cW, S2]
    --> ⊢ 0 ≤ (((∫ (x : Config 10), gradSqOf i (fun x => m (x i) * ψ x) x) / 2 - ∫ (x : Config 10), W (x i) * (m (x i) * ψ x) ^ 2) + ∑ p ∈ range n, ∑ q ∈ range n, O p q * rdm₁ ψ i (fun x => m x * g p x) fun x => m x * g q x) + …
    change ∫ x : Config 10, W (x i) * _ ≤ _ at this
    --> this : ∫ (x : Config 10), W (x i) * (m (x i) * ψ x) ^ 2 ≤ …
    linarith
  have b := sum_nonneg b
  --> b : 0 ≤ ∑ i, (… + …)
  simp only [sum_add_distrib] at b
  --> b : 0 ≤ ((∑ x, F1 x W fun x_1 => m (x_1 x) * ψ x_1) + ∑ x, S2 n fun a b => O a b * rdm₁ ψ x (fun x => m x * g a x) fun x => m x * g b x) + ∑ x, ∑ k ∈ range K, rdm₁ ψ x (fun x => m x * φ k x) fun x => m x * φ k x
  have e : ∑ i, S2 n (fun a b => O a b * rdm₁ ψ i (fun x => m x * g a x) fun x => m x * g b x) =
      S2 n (fun a b => O a b * ∑ i, rdm₁ ψ i (fun x => m x * g a x) fun x => m x * g b x) := by
    simp only [S2, mul_sum]; rw [sum_comm]; /-> ⊢ (∑ y ∈ range n, ∑ x, ∑ x_1 ∈ range n, O y x_1 * rdm₁ ψ x (fun x => m x * g y x) fun x => m x * g x_1 x) = ∑ x ∈ range n, ∑ x_1 ∈ range n, ∑ i, O x x_1 * rdm₁ ψ i (fun x_2 => m x_2 * g x x_2) fun x => m x * g x_1 x -/ exact sum_congr rfl fun _ _ => sum_comm
  have d : ∑ i, ∑ k ∈ range K, rdm₁ ψ i (fun x => m x * φ k x) (fun x => m x * φ k x) ≤ (2 * ∑ k ∈ range K, ∫ x, φ k x ^ 2) * ∫ x, ψ x ^ 2 := by
    rw [sum_comm, mul_sum, sum_mul]
    --> ⊢ (∑ y ∈ range K, ∑ x, rdm₁ ψ x (fun x => m x * φ y x) fun x => m x * φ y x) ≤ ∑ i ∈ range K, (2 * ∫ (x : Space), φ i x ^ 2) * ∫ (x : Config 10), ψ x ^ 2
    refine sum_le_sum fun k _ => ?_
    --> k : ℕ;  x✝ : k ∈ range K
    --> ⊢ (∑ x, rdm₁ ψ x (fun x => m x * φ k x) fun x => m x * φ k x) ≤ (2 * ∫ (x : Space), φ k x ^ 2) * ∫ (x : Config 10), ψ x ^ 2
    have r := (hφ k).slow_mul sm
    --> r : Rapid fun x => m x * φ k x
    have s := fun s => spinRdm₁_le s hP hψ.trial.rapid r
    --> s : ∀ (s : ℕ), (spinRdm₁ 5 ψ s (fun x => m x * φ k x) fun x => m x * φ k x) ≤ (∫ (y : Space), (m y * φ k y) ^ 2) * ∫ (x : Config 10), ψ x ^ 2
    have : ∫ x, (m x * φ k x) ^ 2 ≤ ∫ x, φ k x ^ 2 := integral_mono r.memLp.integrable_sq (hφ k).memLp.integrable_sq fun x => by
      --> x : Space  ⊢ (m x * φ k x) ^ 2 ≤ φ k x ^ 2
      simp only [mul_pow]; /-> ⊢ m x ^ 2 * φ k x ^ 2 ≤ φ k x ^ 2 -/ exact mul_le_of_le_one_left (sq_nonneg _) (h1 x)
    have := mul_le_mul_of_nonneg_right this (integral_nonneg (μ := volume) fun x => sq_nonneg (ψ x))
    --> this : (∫ (x : Space), (m x * φ k x) ^ 2) * ∫ (x : Config 10), ψ x ^ 2 ≤ (∫ (x : Space), φ k x ^ 2) * ∫ (x : Config 10), ψ x ^ 2
    rw [sum_by_spin 5, sum_range_succ, sum_range_one]
    --> ⊢ ((∑ i with spin 5 i = 0, rdm₁ ψ i (fun x => m x * φ k x) fun x => m x * φ k x) + ∑ i with spin 5 i = 1, rdm₁ ψ i (fun x => m x * φ k x) fun x => m x * φ k x) ≤ …
    unfold spinRdm₁ at s
    --> s : ∀ (s : ℕ), (∑ i with spin 5 i = s, rdm₁ ψ i (fun x => m x * φ k x) fun x => m x * φ k x) ≤ …
    linarith [s 0, s 1]
  linarith
end LB
end
end

-- Module Asm
section
noncomputable section
namespace LB
open QM MeasureTheory Finset Numerics
set_option maxHeartbeats 200000
def TS : Submodule ℝ (Space → ℝ) where
  carrier := {f | Trial f}
  add_mem' {f g} (hf : Trial f) (hg : Trial g) := show Trial fun x => f x + g x by fun_prop
  zero_mem' := by have := trial_fn 0 0 0; have h : Trial fun x => 0 * fn 0 0 0 x := by fun_prop
                  simp only [zero_mul] at h; exact h
  smul_mem' c f (hf : Trial f) := show Trial fun x => c * f x by fun_prop
theorem tr (f : TS) : Trial f.1 := f.2
def bf (B : TS → TS → ℝ) (s : ∀ f g, B f g = B g f) (a : ∀ f g h, B (f + g) h = B f h + B g h) (m : ∀ (c : ℝ) f g, B (c • f) g = c * B f g) : LinearMap.BilinForm ℝ TS :=
  LinearMap.mk₂ ℝ B a m (fun f g h => by rw [s, a, s, s h]) fun c f g => by rw [s, m, s]; rfl
def TB := bf (fun f g => form₁ (fun _ => 0) f.1 g.1) (fun _ _ => form₁_comm) (fun f g h => form₁_add (by fun_prop) (tr f) (tr g) (tr h)) fun c f g => by
  --> ⊢ form₁ (fun x => 0) ↑(c • f) ↑g = c * form₁ (fun x => 0) ↑f ↑g
  have := form₁_sum (V := fun _ : Space => 0) (u := fun _ : ℕ => f.1) (by fun_prop) {0} (fun _ => c) (fun _ _ => tr f) (tr g)
  --> this : form₁ (fun x => 0) (fun x => ∑ i ∈ {0}, c * ↑f x) ↑g = ∑ i ∈ {0}, c * form₁ (fun x => 0) ↑f ↑g
  simp only [sum_singleton] at this; /-> this : form₁ (fun x => 0) (fun x => c * ↑f x) ↑g = c * form₁ (fun x => 0) ↑f ↑g -/ exact this
theorem iV (w C) (f g : TS) : Integrable fun x => Vf w C x * (f.1 x * g.1 x) := by
  obtain ⟨f, (hf : Trial f)⟩ := f; obtain ⟨g, (hg : Trial g)⟩ := g; have := temp_Vf w C; dsimp only; /-> f : Space → ℝ;  hf : Trial f;  g : Space → ℝ;  hg : Trial g;  this : Tempered (Vf w C)  ⊢ Integrable (fun x => Vf w C x * (f x * g x)) volume -/ fun_prop
def VB (w C) := bf (fun f g => ∫ x, Vf w C x * (f.1 x * g.1 x)) (fun f g => by simp only [mul_comm (f.1 _)])
  (fun f g h => by rw [← integral_add (iV ..) (iV ..)]; congr 1; ext x; simp; ring) fun c f g => by rw [← integral_const_mul]; congr 1; ext x; simp; /-> x : Space  ⊢ Vf w C x * (c * ↑f x * ↑g x) = c * (Vf w C x * (↑f x * ↑g x)) -/ ring
theorem TB_eq (f g) : TB f g = form₁ (fun _ => 0) f.1 g.1 := rfl
theorem VB_eq (w C f g) : VB w C f g = ∫ x, Vf w C x * (f.1 x * g.1 x) := rfl
theorem V0_eq (C f g) : VB 0 C f g = ∫ x, f.1 x * g.1 x := by simp [VB_eq, Vf, Vr, vn, vc, vb]
theorem TB_self (f) : TB f f = (∫ x, gradSq f.1 x) / 2 := by rw [TB_eq, form₁_self (by fun_prop) (tr f)]; /-> ⊢ (∫ (x : Space), gradSq (↑f) x) / 2 + ∫ (x : Space), 0 * ↑f x ^ 2 = (∫ (x : Space), gradSq (↑f) x) / 2 -/ simp
theorem pT : PF TB := ⟨fun _ _ => form₁_comm, fun f => by rw [TB_self]; /-> ⊢ 0 ≤ (∫ (x : Space), gradSq (↑f) x) / 2 -/ exact div_nonneg (integral_nonneg fun x => by unfold gradSq; positivity) two_pos.le⟩
theorem pV (w C) : PF (VB w C) := ⟨fun f g => by simp only [VB_eq, mul_comm (f.1 _)], fun f => by rw [VB_eq]; /-> ⊢ 0 ≤ ∫ (x : Space), Vf w C x * (↑f x * ↑f x) -/ exact integral_nonneg fun x => mul_nonneg (Vr_nn _ _) (mul_self_nonneg _)⟩
def PP (a : ℕ) (A : Space) (k : ℕ) : TS := ⟨fn a A k, trial_fn a A k⟩
theorem core3 (w a k : ℕ) (C A : Space) (h0 : kl a k = 0) (h1 : ∀ i < rn a (kr a k), 0 < rc a (kr a k) i) (u : TS) : 2 * VB w C (PP a A k) u ≤ TB u u + Dco w a (kr a k) (‖A - C‖ ^ 2) := by
  have hp : ∀ t i, 0 < vb w t + ex a (rlo a (kr a k) + i) := fun t i => add_pos_of_nonneg_of_pos (vb_nn' _ _) (ex_pos' _ _)
  have y0 : 0 < yc 0 0 0 := by simp [yc, yN, yq, fac]; /-> ⊢ 0 < Real.pi -/ positivity
  have := coul (range (vn w) ×ˢ range (rn a (kr a k))) (fun z => vc w z.1 * rc a (kr a k) z.2 * yc 0 0 0 * Real.exp (-vb w z.1 * (ex a (rlo a (kr a k) + z.2) / (vb w z.1 + ex a (rlo a (kr a k) + z.2))) * ‖A - C‖ ^ 2))
    (fun z => vb w z.1 + ex a (rlo a (kr a k) + z.2)) (fun z => C + (ex a (rlo a (kr a k) + z.2) / (vb w z.1 + ex a (rlo a (kr a k) + z.2))) • (A - C))
    (fun z hz => by have := h1 z.2 (mem_range.1 (mem_product.1 hz).2); have := vc_pos' w z.1; positivity) (fun z => hp _ _) (tr u)
  rw [VB_eq, TB_eq]; refine le_trans (le_of_eq ?_) (this.trans (le_of_eq ?_))
  · congr 2; ext x; rw [← mul_assoc]; congr 1
    --> x : Space
    --> ⊢ Vf w C x * ↑(PP a A k) x = ∑ i ∈ range (vn w) ×ˢ range (rn a (kr a k)), vc w i.1 * rc a (kr a k) i.2 * yc 0 0 0 * Real.exp (-vb w i.1 * (ex a (rlo a (kr a k) + i.2) / (vb w i.1 + ex a (rlo a (kr a k) + i.2))) * ‖A - C‖ ^ 2) * Real.exp (-(vb w i.1 + ex a (rlo a (kr a k) + i.2)) * ‖x - (C + (ex a (rlo a (kr a k) + i.2) / (vb w i.1 + ex a (rlo a (kr a k) + i.2))) • (A - C))‖ ^ 2)
    have m0 : km a k = 0 := by have := km4 a k; /-> this : km a k < 2 * kl a k + 1 -/ omega
    have : solidHarmonic (kl a k) (kz a k) (x - A) = yc 0 0 0 := by
      rw [kz, Y_eq (kl4 a k) (km4 a k), h0, m0]; /-> ⊢ ∑ t ∈ range (yn 0 0), yc 0 0 t * mn (ym 0 0 t) A x = yc 0 0 0 -/ simp [yn, ym, mn, mon, px, py, pz]
    simp only [PP, fn, YF, this, Vf, Vr, rfn, sum_product, xe]; rw [sum_mul]; refine sum_congr rfl fun t _ => ?_
    --> t : ℕ;  x✝ : t ∈ range (vn w)  ⊢ (long)
    rw [sum_mul, mul_sum]; refine sum_congr rfl fun i _ => ?_
    --> i : ℕ;  x✝ : i ∈ range (rn a (kr a k))
    --> ⊢ vc w t * Real.exp (-vb w t * ‖x - C‖ ^ 2) * (rc a (kr a k) i * Real.exp (-ex a (rlo a (kr a k) + i) * ‖x - A‖ ^ 2) * yc 0 0 0) = vc w t * rc a (kr a k) i * yc 0 0 0 * Real.exp (-vb w t * (ex a (rlo a (kr a k) + i) / (vb w t + ex a (rlo a (kr a k) + i))) * ‖A - C‖ ^ 2) * Real.exp (-(vb w t + ex a (rlo a (kr a k) + i)) * ‖x - (C + (ex a (rlo a (kr a k) + i) / (vb w t + ex a (rlo a (kr a k) + i))) • (A - C))‖ ^ 2)
    have := (hp t i).ne'
    --> this : vb w t + ex a (rlo a (kr a k) + i) ≠ 0
    rw [mul_assoc _ (Real.exp _) (Real.exp _), ← Real.exp_add, show ∀ a b c d e : ℝ, a * Real.exp b * (c * Real.exp d * e) = a * c * e * Real.exp (b + d) from by intros; rw [Real.exp_add]; /-> a✝ b✝ c✝ d✝ e✝ : ℝ  ⊢ a✝ * Real.exp b✝ * (c✝ * Real.exp d✝ * e✝) = a✝ * c✝ * e✝ * (Real.exp b✝ * Real.exp d✝) -/ ring]
    --> ⊢ vc w t * rc a (kr a k) i * yc 0 0 0 * Real.exp (-vb w t * ‖x - C‖ ^ 2 + -ex a (rlo a (kr a k) + i) * ‖x - A‖ ^ 2) = vc w t * rc a (kr a k) i * yc 0 0 0 * Real.exp (… * ‖A - C‖ ^ 2 + … * …)
    congr 2; simp only [nsq, PiLp.sub_apply, PiLp.add_apply, PiLp.smul_apply, smul_eq_mul]; field_simp; ring
  · simp only [sum_product, add_sub_add_left_eq_sub, ← sub_smul, norm_smul, mul_pow, Real.norm_eq_abs, sq_abs]; rfl
section
variable (st : ℕ → ℕ) (R : ℕ → Space) (N nF : ℕ)
def Ph (k) := PP (st (cen k)) (R (cen k)) (loc k)
def Pf (i) := PP (fcn i) (R (fcn i)) (flo i)
def At (c : ℕ) (w e : ℝ) (NA : ℕ → ℕ → ℝ) := (∀ i j, NA i j = NA j i) ∧ ∀ q, (∀ k < N, TB (Ph st R k) q = 0) → ∃ Sl,
  (∀ b, 2 * ∑ i ∈ range nF, b i * VB 0 0 (PP c (R c) (flo i)) q - quad nF (fun i j => RR (st c) 0 (flo i) (flo j)) b ≤ Sl) ∧
  ∀ x, w * VB (st c) (R c) (lc N x (Ph st R) + q) (lc N x (Ph st R) + q) + Sl ≤ quad N NA x + e * TB q q
variable {st R N nF}
theorem atom3 (F : Atom.Facts) (c a n : ℕ) (w ρ : ℝ) (T V y Re G u B G1 G2 NA : ℕ → ℕ → ℝ) (ei : ℕ → ℕ) (Dc τ D : ℕ → ℝ) (ha : a = st c) (hn : n = nhd a)
    (hT : ∀ i j, T i j = TB (Ph st R i) (Ph st R j)) (hV : ∀ i j, V i j = VB (st c) (R c) (Ph st R i) (Ph st R j))
    (hDc : ∀ k < 2, ∀ u, 2 * VB (st c) (R c) (Ph st R (N + k)) u ≤ TB u u + Dc k)
    (ok : 3 ≤ a ∧ a < cnt 0 ∧ min (a - 3) 2 = c ∧ 0 < ρ ∧ ∀ i < n, off c + i < N ∧ cen (off c + i) = c ∧ loc (off c + i) = i)
    (hρ : ρ = min (aS a) (1 + aS a - w)) (hei : ∀ i, ei i = if i < n then off c + i else N + (i - n))
    (hτ : ∀ k, τ k = (Dc k + ∑ i ∈ range N, y k i * (∑ j ∈ range N, T i j * y k j - 2 * V (N + k) i)) / dcs c k)
    (hRe : ∀ i j, Re i j = if i < n then (if j < n then RR a 1 i j else 0) else if i = j then τ (i - n) else 0)
    (hG : ∀ i j, G i j = V (ei i) (ei j) + ρ * Re i j) (hB : ∀ i k, B i k = UU n u (fun j => V (ei j) k) i)
    (hG1 : ∀ i l, G1 i l = UU n u (fun j => G j l) i) (hG2 : ∀ i k, G2 i k = UU n u (fun l => G1 i l) k)
    (hD : ∀ i, D i = (∑ k ∈ range (n + 2), (|G2 i k| + |G2 k i|)) / 2 + 1e-12)
    (hN : ∀ i j, NA i j = w * V i j + w ^ 2 / ρ * (V i j - ∑ k ∈ range (n + 2), B k i / D k * B k j)) : At st R N nF c w (aE a + dcs c 0 + dcs c 1) NA := by
  obtain ⟨o1, o2, o3, o4, o5⟩ := ok
  --> o1 : 3 ≤ a;  o2 : a < cnt 0;  o3 : min (a - 3) 2 = c;  o4 : 0 < ρ
  --> o5 : ∀ i < n, off c + i < N ∧ cen (off c + i) = c ∧ loc (off c + i) = i
  obtain ⟨a, rfl⟩ : ∃ b, a = b + 3 := ⟨a - 3, by omega⟩
  --> ⊢ At st R N nF c w (aE (a + 3) + dcs c 0 + dcs c 1) NA
  refine ⟨fun i j => ?_, fun q o => ?_⟩
  --> i j : ℕ  ⊢ NA i j = NA j i
  · rw [hN, hN, hV, hV, (pV _ _).s]; congr 3; /-> ⊢ ∑ k ∈ range (n + 2), B k i / D k * B k j = ∑ k ∈ range (n + 2), B k j / D k * B k i -/ exact sum_congr rfl fun _ _ => by ring
  --> q : ↥TS;  o : ∀ k < N, (TB (Ph st R k)) q = 0
  --> ⊢ ∃ Sl, (∀ (b : ℕ → ℝ), 2 * ∑ i ∈ range nF, b i * ((VB 0 0) (PP c (R c) (flo i))) q - quad nF (fun i j => RR (st c) 0 (flo i) (flo j)) b ≤ Sl) ∧ ∀ (x : ℕ → ℝ), w * ((VB (st c) (R c)) (lc N x (Ph st R) + q)) (lc N x (Ph st R) + q) + Sl ≤ quad N NA x + (aE (a + 3) + dcs c 0 + dcs c 1) * (TB q) q
  have A := atom1 F (a := a) (by omega) (R c) (tr q) fun k hk => by
    --> k : ℕ;  hk : k < nhd (a + 3)  ⊢ ∫ (x : Space), tfn (a + 3) (R c) k x * ↑q x = 0
    obtain ⟨x, y, z⟩ := o5 k (hn ▸ hk); have := o _ x; rw [Ph, y, z, ← ha, TB_eq] at this; rw [← this]; /-> hτ : ∀ (k : ℕ), τ k = (Dc k + ∑ i ∈ range N, y✝ k i * (∑ j ∈ range N, T i j * y✝ k j - 2 * V (N + k) i)) / dcs c k;  x : off c + k < N;  y : cen (off c + k) = c;  z : loc (off c + k) = k;  this : form₁ (fun x => 0) ↑(PP (a + 3) (R c) k) ↑q = 0  ⊢ ∫ (x : Space), tfn (a + 3) (R c) k x * ↑q x = form₁ (fun x => 0) ↑(PP (a + 3) (R c) k) ↑q -/ exact (kin_fn _ _ _ (tr q)).symm
  --> A : ∀ (u n : ℕ) (c_1 : ℕ → ℝ), ((1 + aS (a + 3)) * ∫ (x : Space), Vf (a + 3) (R c) x * (↑q x * ↑q x)) - aE (a + 3) * form₁ (fun x => 0) ↑q ↑q ≤ 2 * ∑ i ∈ range n, ∑ j ∈ range n, c_1 i * RR (a + 3) u i j * c_1 j - 4 * ∑ i ∈ range n, c_1 i * ∫ (x : Space), Vf (uw (a + 3) u) (R c) x * (fn (ub (a + 3) u) (R c) i x * ↑q x)
  rw [← ha] at hV hDc ⊢; rw [← TB_eq, ← VB_eq] at A
  --> hDc : ∀ k < 2, ∀ (u : ↥TS), 2 * ((VB (a + 3) (R c)) (Ph st R (N + k))) u ≤ (TB u) u + Dc k
  --> hV : ∀ (i j : ℕ), V i j = ((VB (a + 3) (R c)) (Ph st R i)) (Ph st R j)
  --> A : ∀ (u n : ℕ) (c_1 : ℕ → ℝ), (1 + aS (a + 3)) * ((VB (a + 3) (R c)) q) q - aE (a + 3) * (TB q) q ≤ …
  --> ⊢ ∃ Sl, (∀ (b : ℕ → ℝ), … - quad nF (fun i j => RR (a + 3) 0 (flo i) (flo j)) b ≤ Sl) ∧ ∀ (x : ℕ → ℝ), w * ((VB (a + 3) (R c)) (lc N x (Ph st R) + q)) (lc N x (Ph st R) + q) + Sl ≤ …
  refine ⟨(aE (a + 3) * TB q q - (1 + aS (a + 3)) * VB (a + 3) (R c) q q) / 2, fun b => ?_, fun x => ?_⟩
  --> b : ℕ → ℝ  ⊢ … ≤ (aE (a + 3) * (TB q) q - (1 + aS (a + 3)) * ((VB (a + 3) (R c)) q) q) / 2
  · obtain ⟨m, e, h⟩ := push nF flo b; have := A 0 m e
    --> m : ℕ;  e : ℕ → ℝ;  h : ∀ (f : ℕ → ℝ), ∑ k ∈ range m, e k * f k = ∑ i ∈ range nF, b i * f (flo i)
    --> this : (1 + aS (a + 3)) * ((VB (a + 3) (R c)) q) q - aE (a + 3) * (TB q) q ≤ 2 * ∑ i ∈ range m, ∑ j ∈ range m, e i * RR (a + 3) 0 i j * e j - 4 * ∑ i ∈ range m, e i * ∫ (x : Space), Vf (uw (a + 3) 0) (R c) x * (fn (ub (a + 3) 0) (R c) i x * ↑q x)
    have ub0 : ub (a + 3) 0 = c := o3
    rw [ub0, h] at this
    --> this : … ≤ … - 4 * ∑ i ∈ range nF, b i * ∫ (x : Space), Vf (uw (a + 3) 0) (R c) x * (fn c (R c) (flo i) x * ↑q x)
    rw [show ∑ i ∈ range m, ∑ j ∈ range m, e i * RR (a + 3) 0 i j * e j = quad nF (fun i j => RR (a + 3) 0 (flo i) (flo j)) b by
      simp only [quad, mul_assoc, ← mul_sum, mul_comm (RR _ _ _ _), h]] at this
    --> this : … ≤ 2 * quad nF (fun i j => RR (a + 3) 0 (flo i) (flo j)) b - …
    have z : ∀ i, ∫ x, Vf (uw (a + 3) 0) (R c) x * (fn c (R c) i x * q.1 x) = VB 0 0 (PP c (R c) i) q := fun i => (V0_eq (R c) (PP c (R c) i) q).trans (V0_eq _ _ _).symm
    simp only [z] at this; /-> this : … ≤ … - 4 * ∑ x ∈ range nF, b x * ((VB 0 0) (PP c (R c) (flo x))) q -/ linarith
  --> x : ℕ → ℝ  ⊢ … + (aE (a + 3) * (TB q) q - (1 + aS (a + 3)) * ((VB (a + 3) (R c)) q) q) / 2 ≤ …
  have := atom2 (pV (a + 3) (R c)) (Ph st R) (fun i => Ph st R (ei i)) q N n x (w := w) (s := aS (a + 3)) (R := Re) (u := u) (G := G) (B := B) (D := D)
    (Sl := (aE (a + 3) * TB q q - (1 + aS (a + 3)) * VB (a + 3) (R c) q q) / 2 + (dcs c 0 + dcs c 1) * TB q q) o4 (hρ ▸ min_le_right _ _) (fun e => ?_)
    (by simp only [hG, hV, implies_true]) (by simp only [hB, hV, implies_true]) (by simp only [hD, hG2, hG1, implies_true])
  --> this : w * ((VB (a + 3) (R c)) (lc N x (Ph st R) + q)) (lc N x (Ph st R) + q) ≤ quad N (fun i j => w * ((VB (a + 3) (R c)) (Ph st R i)) (Ph st R j) + w ^ 2 / ρ * (((VB (a + 3) (R c)) (Ph st R i)) (Ph st R j) - ∑ k ∈ range (n + 2), B k i / D k * B k j)) x + (1 + aS (a + 3)) * ((VB (a + 3) (R c)) q) q + ((aE (a + 3) * (TB q) q - (1 + aS (a + 3)) * ((VB (a + 3) (R c)) q) q) / 2 + (dcs c 0 + dcs c 1) * (TB q) q)
  · simp only [← hV, ← hN] at this; /-> this : … ≤ quad N (fun i j => NA i j) x + … + … -/ linarith
  --> e : ℕ → ℝ
  --> ⊢ 2 * ∑ i ∈ range (n + 2), e i * ((VB (a + 3) (R c)) (Ph st R (ei i))) q ≤ … + (dcs c 0 + dcs c 1) * (TB q) q + quad (n + 2) Re e
  have C := fun k hk => core2 (δ := dcs c k) (V := VB (a + 3) (R c)) pT (Ph st R) _ q N o (Real.exp_pos _ : 0 < dcs c k) (hDc k hk) (y k) (e (n + k))
  --> C : ∀ k < 2, 2 * (e (n + k) * ((VB (a + 3) (R c)) (Ph st R (N + k))) q) ≤ dcs c k * (TB q) q + e (n + k) * ((Dc k + ∑ k_1 ∈ range N, y k k_1 * (∑ j ∈ range N, (TB (Ph st R k_1)) (Ph st R j) * y k j - 2 * ((VB (a + 3) (R c)) (Ph st R (N + k))) (Ph st R k_1))) / dcs c k) * e (n + k)
  simp only [← hV, ← hT, ← hτ] at C
  --> C : ∀ k < 2, … ≤ dcs c k * (TB q) q + e (n + k) * τ k * e (n + k)
  have C0 := C 0 two_pos; have C1 := C 1 one_lt_two; have A := A 1 n e
  --> C0 : 2 * (e (n + 0) * ((VB (a + 3) (R c)) (Ph st R (N + 0))) q) ≤ dcs c 0 * (TB q) q + e (n + 0) * τ 0 * e (n + 0)
  --> C1 : 2 * (e (n + 1) * ((VB (a + 3) (R c)) (Ph st R (N + 1))) q) ≤ dcs c 1 * (TB q) q + e (n + 1) * τ 1 * e (n + 1)
  --> A : … ≤ 2 * ∑ i ∈ range n, ∑ j ∈ range n, e i * RR (a + 3) 1 i j * e j - 4 * ∑ i ∈ range n, e i * ∫ (x : Space), Vf (uw (a + 3) 1) (R c) x * (fn (ub (a + 3) 1) (R c) i x * ↑q x)
  have e1 : ∑ i ∈ range n, e i * VB (a + 3) (R c) (Ph st R (ei i)) q = ∑ i ∈ range n, e i * ∫ x, Vf (uw (a + 3) 1) (R c) x * (fn (ub (a + 3) 1) (R c) i x * q.1 x) := sum_congr rfl fun i hi => by
    --> i : ℕ;  hi : i ∈ range n
    --> ⊢ … = e i * ∫ (x : Space), Vf (uw (a + 3) 1) (R c) x * (fn (ub (a + 3) 1) (R c) i x * ↑q x)
    rw [mem_range] at hi; rw [hei, if_pos hi, Ph, (o5 i hi).2.1, (o5 i hi).2.2, ← ha]; /-> hi : i < n  ⊢ e i * ((VB (a + 3) (R c)) (PP (a + 3) (R c) i)) q = … -/ rfl
  have e2 : quad (n + 2) Re e = ∑ i ∈ range n, ∑ j ∈ range n, e i * RR (a + 3) 1 i j * e j + e n * τ 0 * e n + e (n + 1) * τ 1 * e (n + 1) := by
    rw [quad, sum_range_succ, sum_range_succ]; congr 1; congr 1
    --> ⊢ ∑ x ∈ range n, ∑ j ∈ range (n + 2), e x * Re x j * e j = …
    · refine sum_congr rfl fun i hi => ?_; rw [mem_range] at hi
      --> i : ℕ;  hi : i < n
      --> ⊢ ∑ j ∈ range (n + 2), e i * Re i j * e j = ∑ j ∈ range n, e i * RR (a + 3) 1 i j * e j
      rw [sum_range_succ, sum_range_succ, sum_congr rfl fun j hj => by rw [hRe, if_pos hi, if_pos (mem_range.1 hj)]]; /-> ⊢ … + e i * Re i n * e n + e i * Re i (n + 1) * e (n + 1) = ∑ j ∈ range n, e i * RR (a + 3) 1 i j * e j -/ simp [hRe, hi]
    --> ⊢ ∑ j ∈ range (n + 2), e n * Re n j * e j = e n * τ 0 * e n
    all_goals simp [hRe]
  rw [sum_range_succ, sum_range_succ, e1, e2, show ei n = N by simp [hei], show ei (n + 1) = N + 1 by simp [hei]]; simp only [add_zero] at C0; /-> C0 : 2 * (e n * ((VB (a + 3) (R c)) (Ph st R N)) q) ≤ dcs c 0 * (TB q) q + e n * τ 0 * e n  ⊢ 2 * ((∑ i ∈ range n, e i * ∫ (x : Space), Vf (uw (a + 3) 1) (R c) x * (fn (ub (a + 3) 1) (R c) i x * ↑q x)) + e n * ((VB (a + 3) (R c)) (Ph st R N)) q + e (n + 1) * ((VB (a + 3) (R c)) (Ph st R (N + 1))) q) ≤ … + (∑ i ∈ range n, ∑ j ∈ range n, e i * RR (a + 3) 1 i j * e j + e n * τ 0 * e n + e (n + 1) * τ 1 * e (n + 1)) -/ linarith
def PS (n : ℕ) (A : ℕ → ℕ → ℝ) := ∀ B : ℕ → ℕ → ℝ, (∀ i j, B i j = B j i) → (∀ i j, j ≤ i → B i j = A i j) → ∀ x, 0 ≤ quad n B x
theorem PS0 (A) : PS 0 A := by simp [PS, quad]
theorem PS.step (k : ℕ) (A A' : ℕ → ℕ → ℝ) (h0 : 0 < A k k) (e : ∀ i j, A' i j = if j ≤ i then A i j - A k i / A k k * A k j else 0) (h : PS k A') : PS (k + 1) A := fun B s hB x => by
  --> ⊢ 0 ≤ quad (k + 1) B x
  have := h (fun i j => B i j - A k i / A k k * A k j) (fun i j => by rw [s]; ring) (fun i j z => by rw [e, if_pos z, hB i j z]) x
  --> this : 0 ≤ quad k (fun i j => B i j - A k i / A k k * A k j) x
  have e1 : ∑ i ∈ range k, x i * B i k * x k = (∑ i ∈ range k, x i * A k i) * x k := by rw [sum_mul]; /-> ⊢ ∑ i ∈ range k, x i * B i k * x k = ∑ i ∈ range k, x i * A k i * x k -/ exact sum_congr rfl fun i hi => by rw [s, hB _ _ (mem_range.1 hi).le]
  have e2 : ∑ i ∈ range k, x k * B k i * x i = (∑ i ∈ range k, x i * A k i) * x k := by rw [← e1]; /-> ⊢ ∑ i ∈ range k, x k * B k i * x i = ∑ i ∈ range k, x i * B i k * x k -/ exact sum_congr rfl fun i hi => by rw [s]; /-> i : ℕ;  hi : i ∈ range k  ⊢ x k * B i k * x i = x i * B i k * x k -/ ring
  have e3 : quad k (fun i j => B i j - A k i / A k k * A k j) x = quad k B x - (∑ i ∈ range k, x i * A k i) * (∑ i ∈ range k, x i * A k i) / A k k := by
    simp only [quad, sum_mul_sum, sum_div, ← sum_sub_distrib]; /-> ⊢ ∑ x_1 ∈ range k, ∑ x_2 ∈ range k, x x_1 * (B x_1 x_2 - A k x_1 / A k k * A k x_2) * x x_2 = ∑ x_1 ∈ range k, ∑ x_2 ∈ range k, (x x_1 * B x_1 x_2 * x x_2 - x x_1 * A k x_1 * (x x_2 * A k x_2) / A k k) -/ exact sum_congr rfl fun _ _ => sum_congr rfl fun _ _ => by ring
  rw [e3, quad] at this; simp only [quad, sum_range_succ, sum_add_distrib, e1, e2, hB k k le_rfl]
  generalize ∑ i ∈ range k, x i * A k i = t at *
  --> e1 : ∑ i ∈ range k, x i * B i k * x k = t * x k;  e2 : ∑ i ∈ range k, x k * B k i * x i = t * x k
  --> e3 : quad k (fun i j => B i j - A k i / A k k * A k j) x = quad k B x - t * t / A k k
  have z : (t + A k k * x k) ^ 2 / A k k = t * t / A k k + 2 * t * x k + x k * A k k * x k := by field_simp; /-> ⊢ (t + A k k * x k) ^ 2 = t * (t + A k k * x k * 2) + A k k ^ 2 * x k ^ 2 -/ ring
  have : 0 ≤ (t + A k k * x k) ^ 2 / A k k := by positivity
  linarith
theorem quad_sy (n) (A : ℕ → ℕ → ℝ) {B : ℕ → ℕ → ℝ} (h : ∀ i j, B i j = (A i j + A j i) / 2) : (∀ i j, B i j = B j i) ∧ ∀ x, quad n B x = quad n A x := ⟨fun i j => by rw [h, h, add_comm], fun x => by
  --> ⊢ quad n B x = quad n A x
  have : quad n B x * 2 = quad n A x + ∑ i ∈ range n, ∑ j ∈ range n, x j * A j i * x i := by
    simp only [quad, sum_mul, ← sum_add_distrib, h]; /-> ⊢ ∑ x_1 ∈ range n, ∑ i ∈ range n, x x_1 * ((A x_1 i + A i x_1) / 2) * x i * 2 = ∑ x_1 ∈ range n, ∑ x_2 ∈ range n, (x x_1 * A x_1 x_2 * x x_2 + x x_2 * A x_2 x_1 * x x_1) -/ exact sum_congr rfl fun _ _ => sum_congr rfl fun _ _ => by ring
  rw [sum_comm, ← quad] at this; /-> this : quad n B x * 2 = quad n A x + quad n A x -/ linarith⟩
theorem asm {ω} {ng K : ℕ} {O N0 N1 N2 : ℕ → ℕ → ℝ} {c w0 w1 w2 e0 e1 e2 : ℝ} (θ : ℝ) (T S SF φ R1 Rf Q1 Q X Q2 Q3 A : ℕ → ℕ → ℝ) (two : Two ω ng (fun i => (Pf R i).1) O c) (hng : ng ≤ nF)
    (a0 : At st R N nF 0 w0 e0 N0) (a1 : At st R N nF 1 w1 e1 N1) (a2 : At st R N nF 2 w2 e2 N2) (he : e0 + e1 + e2 ≤ 1) (h1 : θ < 1) (ps : PS N A)
    (hT : ∀ i j, T i j = TB (Ph st R i) (Ph st R j)) (hS : ∀ i j, S i j = VB 0 0 (Pf R i) (Ph st R j)) (hSF : ∀ i j, SF i j = VB 0 0 (Pf R i) (Pf R j))
    (hR1 : ∀ i j, R1 i j = if fcn i = fcn j then RR (st (fcn i)) 0 (flo i) (flo j) else 0) (hRf : ∀ i j, Rf i j = (R1 i j + R1 j i) / 2)
    (hQ1 : ∀ i j, Q1 i j = (if i < ng ∧ j < ng then O i j else 0) + ∑ k ∈ range K, φ k i * φ k j) (hQ : ∀ i j, Q i j = (Q1 i j + Q1 j i) / 2)
    (hX : ∀ i j, X i j = ∑ k ∈ range nF, Q i k * Rf k j) (hθ : θ = √(|∑ i ∈ range nF, ∑ j ∈ range nF, X i j * X j i| + 1e-13))
    (hQ2 : ∀ i j, Q2 i j = Q i j - 1 / (1 - θ) * ∑ k ∈ range nF, X i k * Q k j) (hQ3 : ∀ i j, Q3 i j = (Q2 i j + Q2 j i) / 2)
    (hA : ∀ i j, A i j = if j ≤ i then T i j - N0 i j - N1 i j - N2 i j + ∑ f ∈ range nF, S f i * ∑ k ∈ range nF, Q3 f k * S k j else 0) :
    Cert ω (fun x => w0 * Vf (st 0) (R 0) x + w1 * Vf (st 1) (R 1) x + w2 * Vf (st 2) (R 2) x) (c + 2 * ∑ k ∈ range K, ∑ i ∈ range nF, ∑ j ∈ range nF, φ k i * SF i j * φ k j) := by
  have t0 := temp_Vf (st 0) (R 0); have t1 := temp_Vf (st 1) (R 1); have t2 := temp_Vf (st 2) (R 2)
  --> t0 : Tempered (Vf (st 0) (R 0));  t1 : Tempered (Vf (st 1) (R 1));  t2 : Tempered (Vf (st 2) (R 2))
  have := two.cert (fun p => (tr _).rapid) (W := fun x => w0 * Vf (st 0) (R 0) x + w1 * Vf (st 1) (R 1) x + w2 * Vf (st 2) (R 2) x) (by unfold Vf Vr; fun_prop) (by fun_prop) K (fun k => (lc nF (φ k) (Pf R)).1) (fun k => (tr _).rapid) fun u hu => ?_
  --> this : Cert ω (fun x => w0 * Vf (st 0) (R 0) x + w1 * Vf (st 1) (R 1) x + w2 * Vf (st 2) (R 2) x) (c + 2 * ∑ k ∈ range K, ∫ (x : Space), ↑(lc nF (φ k) (Pf R)) x ^ 2)
  · simpa only [sq, ← V0_eq 0, lc_lc, ← hSF, quad] using this
  --> u : Space → ℝ;  hu : Test u
  --> ⊢ ∫ (x : Space), (… + w2 * Vf (st 2) (R 2) x) * u x ^ 2 ≤ ((∫ (x : Space), gradSq u x) / 2 + S2 ng fun a b => O a b * ((∫ (x : Space), ↑(Pf R a) x * u x) * ∫ (x : Space), ↑(Pf R b) x * u x)) + ∑ k ∈ range K, (∫ (x : Space), ↑(lc nF (φ k) (Pf R)) x * u x) * ∫ (x : Space), ↑(lc nF (φ k) (Pf R)) x * u x
  obtain ⟨u, rfl⟩ : ∃ v : TS, v.1 = u := ⟨⟨u, hu.trial⟩, rfl⟩
  --> ⊢ ∫ (x : Space), … * ↑u x ^ 2 ≤ ((∫ (x : Space), gradSq (↑u) x) / 2 + S2 ng fun a b => O a b * ((∫ (x : Space), ↑(Pf R a) x * ↑u x) * ∫ (x : Space), ↑(Pf R b) x * ↑u x)) + ∑ k ∈ range K, (∫ (x : Space), ↑(lc nF (φ k) (Pf R)) x * ↑u x) * ∫ (x : Space), ↑(lc nF (φ k) (Pf R)) x * ↑u x
  obtain ⟨x, o⟩ := proj pT (Ph st R) N u
  --> x : ℕ → ℝ;  o : ∀ k < N, (TB (Ph st R k)) (u - lc N x (Ph st R)) = 0
  have eu : lc N x (Ph st R) + (u - lc N x (Ph st R)) = u := add_sub_cancel _ _
  generalize u - lc N x (Ph st R) = q at o eu
  --> q : ↥TS;  o : ∀ k < N, (TB (Ph st R k)) q = 0;  eu : lc N x (Ph st R) + q = u
  obtain ⟨s0, f0, v0⟩ := a0.2 q o; obtain ⟨s1, f1, v1⟩ := a1.2 q o; obtain ⟨s2, f2, v2⟩ := a2.2 q o
  --> s0 : ℝ
  --> f0 : ∀ (b : ℕ → ℝ), 2 * ∑ i ∈ range nF, b i * ((VB 0 0) (PP 0 (R 0) (flo i))) q - quad nF (fun i j => RR (st 0) 0 (flo i) (flo j)) b ≤ s0
  --> v0 : ∀ (x : ℕ → ℝ), w0 * ((VB (st 0) (R 0)) (lc N x (Ph st R) + q)) (lc N x (Ph st R) + q) + s0 ≤ quad N N0 x + e0 * (TB q) q
  --> s1 : ℝ
  --> f1 : ∀ (b : ℕ → ℝ), 2 * ∑ i ∈ range nF, b i * ((VB 0 0) (PP 1 (R 1) (flo i))) q - quad nF (fun i j => RR (st 1) 0 (flo i) (flo j)) b ≤ s1
  --> v1 : ∀ (x : ℕ → ℝ), w1 * ((VB (st 1) (R 1)) (lc N x (Ph st R) + q)) (lc N x (Ph st R) + q) + s1 ≤ quad N N1 x + e1 * (TB q) q
  --> s2 : ℝ
  --> f2 : ∀ (b : ℕ → ℝ), 2 * ∑ i ∈ range nF, b i * ((VB 0 0) (PP 2 (R 2) (flo i))) q - quad nF (fun i j => RR (st 2) 0 (flo i) (flo j)) b ≤ s2
  --> v2 : ∀ (x : ℕ → ℝ), w2 * ((VB (st 2) (R 2)) (lc N x (Ph st R) + q)) (lc N x (Ph st R) + q) + s2 ≤ quad N N2 x + e2 * (TB q) q
  have sR := quad_sy nF _ hRf; have sQ := quad_sy nF _ hQ; have s3 := quad_sy nF _ hQ3
  --> sR : (∀ (i j : ℕ), Rf i j = Rf j i) ∧ ∀ (x : ℕ → ℝ), quad nF Rf x = quad nF R1 x
  --> sQ : (∀ (i j : ℕ), Q i j = Q j i) ∧ ∀ (x : ℕ → ℝ), quad nF Q x = quad nF Q1 x
  --> s3 : (∀ (i j : ℕ), Q3 i j = Q3 j i) ∧ ∀ (x : ℕ → ℝ), quad nF Q3 x = quad nF Q2 x
  have ti := tiny (n := nF) (y := fun i => VB 0 0 (Pf R i) q) (e := s0 + s1 + s2) (fun b => ?_) sR.1 sQ.1 hX (hθ ▸ Real.sqrt_nonneg _) h1
    (by rw [hθ, Real.sq_sqrt (by positivity)]; exact (le_abs_self _).trans (le_add_of_nonneg_right (by norm_num))) fun i => VB 0 0 (Pf R i) (lc N x (Ph st R))
  swap
  --> b : ℕ → ℝ  ⊢ 2 * ∑ i ∈ range nF, b i * ((VB 0 0) (Pf R i)) q - quad nF Rf b ≤ s0 + s1 + s2
  · have f3 : ∀ i, fcn i = 0 ∨ fcn i = 1 ∨ fcn i = 2 := fun i => by unfold fcn; /-> i : ℕ  ⊢ d_fcn i % 3 = 0 ∨ d_fcn i % 3 = 1 ∨ d_fcn i % 3 = 2 -/ omega
    refine le_trans (le_of_eq ?_) (add_le_add (add_le_add (f0 fun i => if fcn i = 0 then b i else 0) (f1 fun i => if fcn i = 1 then b i else 0)) (f2 fun i => if fcn i = 2 then b i else 0))
    rw [sR.2, show ∀ a b c d e f : ℝ, 2 * a - b + (2 * c - d) + (2 * e - f) = 2 * (a + c + e) - (b + d + f) from by intros; ring]; simp only [quad, ← sum_add_distrib]
    congr 1; congr 1
    --> ⊢ … = ∑ x ∈ range nF, ((if fcn x = 0 then b x else 0) * ((VB 0 0) (PP 0 (R 0) (flo x))) q + (if fcn x = 1 then b x else 0) * ((VB 0 0) (PP 1 (R 1) (flo x))) q + (if fcn x = 2 then b x else 0) * ((VB 0 0) (PP 2 (R 2) (flo x))) q)
    · exact sum_congr rfl fun i _ => by rcases f3 i with h | h | h <;> simp [Pf, h]
    --> ⊢ ∑ i ∈ range nF, ∑ j ∈ range nF, b i * R1 i j * b j = ∑ x ∈ range nF, ∑ x_1 ∈ range nF, ((((if fcn x = 0 then b x else 0) * RR (st 0) 0 (flo x) (flo x_1) * if fcn x_1 = 0 then b x_1 else 0) + (if fcn x = 1 then b x else 0) * RR (st 1) 0 (flo x) (flo x_1) * if fcn x_1 = 1 then b x_1 else 0) + (if fcn x = 2 then b x else 0) * RR (st 2) 0 (flo x) (flo x_1) * if fcn x_1 = 2 then b x_1 else 0)
    · exact sum_congr rfl fun i _ => sum_congr rfl fun j _ => by rcases f3 i with h | h | h <;> rcases f3 j with g | g | g <;> simp [hR1, h, g]
  --> ti : (quad nF (fun i j => Q i j - 1 / (1 - θ) * ∑ k ∈ range nF, X i k * Q k j) fun i => ((VB 0 0) (Pf R i)) (lc N x (Ph st R))) ≤ s0 + s1 + s2 + quad nF Q fun i => ((VB 0 0) (Pf R i)) (lc N x (Ph st R)) + ((VB 0 0) (Pf R i)) q
  simp only [← hQ2, ← map_add, eu] at ti; simp only [lc_r, ← hS] at ti; rw [← s3.2, sQ.2] at ti
  --> ti : (quad nF Q3 fun i => ∑ x_1 ∈ range N, S i x_1 * x x_1) ≤ s0 + s1 + s2 + quad nF Q1 fun i => ((VB 0 0) (Pf R i)) u
  have p := ps (fun i j => T i j - N0 i j - N1 i j - N2 i j + ∑ f ∈ range nF, S f i * ∑ k ∈ range nF, Q3 f k * S k j) (fun i j => by
    --> i j : ℕ
    --> ⊢ T i j - N0 i j - N1 i j - N2 i j + ∑ f ∈ range nF, S f i * ∑ k ∈ range nF, Q3 f k * S k j = T j i - N0 j i - N1 j i - N2 j i + ∑ f ∈ range nF, S f j * ∑ k ∈ range nF, Q3 f k * S k i
    rw [a0.1, a1.1, a2.1, hT, hT, pT.s]; congr 1; simp only [mul_sum]; rw [sum_comm]; exact sum_congr rfl fun _ _ => sum_congr rfl fun _ _ => by rw [s3.1]; ring) (fun i j h => by rw [hA, if_pos h]) x
  --> p : 0 ≤ quad N (fun i j => T i j - N0 i j - N1 i j - N2 i j + ∑ f ∈ range nF, S f i * ∑ k ∈ range nF, Q3 f k * S k j) x
  have e1 : quad N (fun i j => ∑ f ∈ range nF, S f i * ∑ k ∈ range nF, Q3 f k * S k j) x = quad nF Q3 fun i => ∑ k ∈ range N, S i k * x k := by
    simp only [quad, mul_sum, sum_mul]; simp only [← sum_product']
    --> ⊢ ∑ x_1 ∈ range N ×ˢ range N ×ˢ range nF ×ˢ range nF, x x_1.1 * (S x_1.2.2.1 x_1.1 * (Q3 x_1.2.2.1 x_1.2.2.2 * S x_1.2.2.2 x_1.2.1)) * x x_1.2.1 = ∑ x_1 ∈ range nF ×ˢ range nF ×ˢ range N ×ˢ range N, S x_1.1 x_1.2.2.2 * x x_1.2.2.2 * Q3 x_1.1 x_1.2.1 * (S x_1.2.1 x_1.2.2.1 * x x_1.2.2.1)
    refine sum_nbij' (fun p => (p.2.2.1, p.2.2.2, p.2.1, p.1)) (fun p => (p.2.2.2, p.2.2.1, p.1, p.2.1)) ?_ ?_ (fun _ _ => rfl) (fun _ _ => rfl) (fun _ _ => by ring) <;>
      simp +contextual
  have e2 : ∀ E : ℕ → ℕ → ℝ, quad N (fun i j => T i j - N0 i j - N1 i j - N2 i j + E i j) x = quad N T x - quad N N0 x - quad N N1 x - quad N N2 x + quad N E x := fun E => by
    --> E : ℕ → ℕ → ℝ
    --> ⊢ quad N (fun i j => T i j - N0 i j - N1 i j - N2 i j + E i j) x = quad N T x - quad N N0 x - quad N N1 x - quad N N2 x + quad N E x
    simp only [quad, mul_add, add_mul, mul_sub, sub_mul, sum_add_distrib, sum_sub_distrib]
  rw [e2, e1] at p
  --> p : 0 ≤ quad N T x - quad N N0 x - quad N N1 x - quad N N2 x + quad nF Q3 fun i => ∑ k ∈ range N, S i k * x k
  have e3 : TB u u = quad N T x + TB q q := by
    have z : TB (lc N x (Ph st R)) q = 0 := by rw [lc_l]; /-> ⊢ ∑ k ∈ range N, x k * (TB (Ph st R k)) q = 0 -/ exact sum_eq_zero fun k hk => by rw [o k (mem_range.1 hk), mul_zero]
    rw [← eu]; simp only [map_add, LinearMap.add_apply, pT.s q (lc _ _ _), z, lc_lc, ← hT]; /-> ⊢ quad N (fun i j => T i j) x + 0 + (0 + (TB q) q) = quad N T x + (TB q) q -/ ring
  have e4 : ∀ y, quad nF Q1 y = S2 ng (fun a b => O a b * (y a * y b)) + ∑ k ∈ range K, (∑ i ∈ range nF, φ k i * y i) * ∑ i ∈ range nF, φ k i * y i := fun y => by
    --> y : ℕ → ℝ
    --> ⊢ quad nF Q1 y = (S2 ng fun a b => O a b * (y a * y b)) + ∑ k ∈ range K, (∑ i ∈ range nF, φ k i * y i) * ∑ i ∈ range nF, φ k i * y i
    simp only [quad, hQ1, mul_add, add_mul, sum_add_distrib, S2]; congr 1
    --> ⊢ ∑ x ∈ range nF, ∑ x_1 ∈ range nF, (y x * if x < ng ∧ x_1 < ng then O x x_1 else 0) * y x_1 = ∑ x ∈ range ng, ∑ x_1 ∈ range ng, O x x_1 * (y x * y x_1)
    · rw [← sum_subset (range_mono hng) fun i _ h => by rw [mem_range] at h; simp [h]]; refine sum_congr rfl fun i hi => ?_
      --> i : ℕ;  hi : i ∈ range ng
      --> ⊢ ∑ x ∈ range nF, (y i * if i < ng ∧ x < ng then O i x else 0) * y x = ∑ x ∈ range ng, O i x * (y i * y x)
      rw [← sum_subset (range_mono hng) fun i _ h => by rw [mem_range] at h; simp [h]]; refine sum_congr rfl fun j hj => ?_
      --> j : ℕ;  hj : j ∈ range ng  ⊢ (y i * if i < ng ∧ j < ng then O i j else 0) * y j = O i j * (y i * y j)
      rw [if_pos ⟨mem_range.1 hi, mem_range.1 hj⟩]; /-> ⊢ y i * O i j * y j = O i j * (y i * y j) -/ ring
    --> ⊢ ∑ x ∈ range nF, ∑ x_1 ∈ range nF, (y x * ∑ k ∈ range K, φ k x * φ k x_1) * y x_1 = …
    · simp only [sum_mul_sum]; rw [sum_comm (s := range K)]; refine sum_congr rfl fun i _ => ?_
      --> i : ℕ;  x✝ : i ∈ range nF
      --> ⊢ ∑ x ∈ range nF, (y i * ∑ k ∈ range K, φ k i * φ k x) * y x = ∑ x ∈ range K, ∑ j ∈ range nF, φ x i * y i * (φ x j * y j)
      rw [sum_comm (s := range K)]; simp only [mul_sum, sum_mul]; /-> ⊢ ∑ x ∈ range nF, ∑ i_1 ∈ range K, y i * (φ i_1 i * φ i_1 x) * y x = ∑ y_1 ∈ range nF, ∑ x ∈ range K, φ x i * y i * (φ x y_1 * y y_1) -/ exact sum_congr rfl fun _ _ => sum_congr rfl fun _ _ => by ring
  have I : ∀ w C, HI (fun x => Vf w C x * (u.1 x * u.1 x)) (VB w C u u) := fun w C => ⟨iV .., rfl⟩
  rw [← (((((I (st 0) (R 0)).mul w0).add ((I (st 1) (R 1)).mul w1)).add ((I (st 2) (R 2)).mul w2)).c (g := fun x => (w0 * Vf (st 0) (R 0) x + w1 * Vf (st 1) (R 1) x + w2 * Vf (st 2) (R 2) x) * u.1 x ^ 2) (fun x => by ring) rfl).2, ← TB_self]
  --> ⊢ w0 * ((VB (st 0) (R 0)) u) u + w1 * ((VB (st 1) (R 1)) u) u + w2 * ((VB (st 2) (R 2)) u) u ≤ ((TB u) u + …) + …
  simp only [← V0_eq 0, lc_l]; rw [e4] at ti
  --> ti : … ≤ s0 + s1 + s2 + ((S2 ng fun a b => O a b * (((VB 0 0) (Pf R a)) u * ((VB 0 0) (Pf R b)) u)) + ∑ k ∈ range K, (∑ i ∈ range nF, φ k i * ((VB 0 0) (Pf R i)) u) * ∑ i ∈ range nF, φ k i * ((VB 0 0) (Pf R i)) u)
  --> ⊢ … ≤ ((TB u) u + S2 ng fun a b => O a b * (((VB 0 0) (Pf R a)) u * ((VB 0 0) (Pf R b)) u)) + ∑ x ∈ range K, (∑ k ∈ range nF, φ x k * ((VB 0 0) (Pf R k)) u) * ∑ k ∈ range nF, φ x k * ((VB 0 0) (Pf R k)) u
  have v0 := v0 x; have v1 := v1 x; have v2 := v2 x; rw [eu] at v0 v1 v2
  --> v0 : w0 * ((VB (st 0) (R 0)) u) u + s0 ≤ quad N N0 x + e0 * (TB q) q
  --> v1 : w1 * ((VB (st 1) (R 1)) u) u + s1 ≤ quad N N1 x + e1✝ * (TB q) q
  --> v2 : w2 * ((VB (st 2) (R 2)) u) u + s2 ≤ quad N N2 x + e2✝ * (TB q) q
  linarith [mul_le_mul_of_nonneg_right he (pT.n q)]
end
theorem nine (f : ℕ → ℕ → ℝ) {c e : ℕ} (hc : c < 3) (he : e < 3) {a0 a1 a2 b0 b1 b2 c0 c1 c2 : ℝ} (h0 : a0 = f 0 0) (h1 : a1 = f 0 1) (h2 : a2 = f 0 2) (h3 : b0 = f 1 0) (h4 : b1 = f 1 1) (h5 : b2 = f 1 2) (h6 : c0 = f 2 0) (h7 : c1 = f 2 1) (h8 : c2 = f 2 2) :
    (if c = 0 then (if e = 0 then a0 else if e = 1 then a1 else a2) else if c = 1 then (if e = 0 then b0 else if e = 1 then b1 else b2) else (if e = 0 then c0 else if e = 1 then c1 else c2)) = f c e := by
  interval_cases c <;> interval_cases e <;> simp [*]
section
variable (F : Ints.Facts) {w a b : ℕ} {Ax Az Bx Bz Cx Cz : ℝ} {E : ℕ → ℕ → ℝ}
include F
theorem bV (h : E = g_e w a b 0 Ax Az Bx Bz Cx Cz) (i j) : E i j = VB w (pt Cx Cz) (PP a (pt Ax Az) i) (PP b (pt Bx Bz) j) := h ▸ eV F ..
theorem bV' (h : E = g_e w a b 0 Ax Az Bx Bz Cx Cz) (i j) : E i j = VB w (pt Cx Cz) (PP b (pt Bx Bz) j) (PP a (pt Ax Az) i) := (bV F h i j).trans ((pV _ _).s _ _)
theorem bS (h : E = g_e 0 a b 0 Ax Az Bx Bz Cx Cz) (i j) : E i j = VB 0 0 (PP a (pt Ax Az) i) (PP b (pt Bx Bz) j) := by rw [bV F h, V0_eq, V0_eq]
theorem bS' (h : E = g_e 0 a b 0 Ax Az Bx Bz Cx Cz) (i j) : E i j = VB 0 0 (PP b (pt Bx Bz) j) (PP a (pt Ax Az) i) := (bS F h i j).trans ((pV _ _).s _ _)
theorem bT (h : E = g_e 0 a b 1 Ax Az Bx Bz Cx Cz) (i j) : E i j = TB (PP a (pt Ax Az) i) (PP b (pt Bx Bz) j) := h ▸ eT F ..
theorem bT' (h : E = g_e 0 a b 1 Ax Az Bx Bz Cx Cz) (i j) : E i j = TB (PP b (pt Bx Bz) j) (PP a (pt Ax Az) i) := (bT F h i j).trans (pT.s _ _)
end
def RP (d x z : ℝ) : ℕ → Space | 0 => pt R0 R0 | 1 => pt R0 d | _ => pt x z
end LB
end
end

-- Module Job
def Job.Facts : Prop :=
  (∀ «p» : ℕ, «p» < (27 : ℕ) → (((Numerics.«fcn» «p») < (2 : ℕ)) ∧ ((Numerics.«rn» (Numerics.«fcn» «p») (Numerics.«kr» (Numerics.«fcn» «p») (Numerics.«flo» «p»))) = (1 : ℕ)))) ∧
  (∀ «e» : ℕ, «e» < (729 : ℕ) → (((Numerics.«jrk» «e») < (Numerics.«jcn» (Numerics.«jec» «e»))) ∧ ((Numerics.«jx» (Numerics.«jec» «e») (Numerics.«jrk» «e»)) = «e»))) ∧
  (∀ «c» : ℕ, «c» < (4 : ℕ) → (∀ «k» : ℕ, «k» < (Numerics.«jcn» «c») → (((Numerics.«jx» «c» «k») < (729 : ℕ)) ∧ (((Numerics.«jec» (Numerics.«jx» «c» «k»)) = «c») ∧ ((Numerics.«jrk» (Numerics.«jx» «c» «k»)) = «k»))))) ∧
  (∀ «s» : ℕ, «s» < (Numerics.«cnt» (1 : ℕ)) → (Numerics.psd (729 : ℕ) fun «e» «f» : ℕ => ((Numerics.«jG» «s» «e» «f») - (if («e» = «f») then ((0.1 : ℝ) ^ (40 : ℕ)) else (0 : ℝ))))) ∧
  True
section
noncomputable section
namespace LB
open QM MeasureTheory Finset Numerics
set_option maxHeartbeats 200000
theorem hs_prod (a A l b B m) (K : ℕ → ℝ) (f g h : ℕ → ℕ → ℝ) (n) :
    hermiteSum a A l b B m (fun t => ∑ w ∈ range n, K w * (f w (t 0) * g w (t 1) * h w (t 2))) = ∑ w ∈ range n, K w *
      ((∑ t ∈ range (l 0 + m 0 + 1), qm_product a (A 0) (l 0) b (B 0) (m 0) t * f w t) * (∑ t ∈ range (l 1 + m 1 + 1), qm_product a (A 1) (l 1) b (B 1) (m 1) t * g w t) * ∑ t ∈ range (l 2 + m 2 + 1), qm_product a (A 2) (l 2) b (B 2) (m 2) t * h w t) := by
  unfold hermiteSum
  --> ⊢ ∑ t ∈ range (l 0 + m 0 + 1), … * ∑ u ∈ range (l 1 + m 1 + 1), qm_product a (A.ofLp 1) (l 1) b (B.ofLp 1) (m 1) u * ∑ v ∈ range (l 2 + m 2 + 1), qm_product a (A.ofLp 2) (l 2) b (B.ofLp 2) (m 2) v * (fun t => ∑ w ∈ range n, K w * (f w (t 0) * g w (t 1) * h w (t 2))) ![t, u, v] = ∑ w ∈ range n, K w * (((∑ t ∈ range (l 0 + m 0 + 1), qm_product a (A.ofLp 0) (l 0) b (B.ofLp 0) (m 0) t * f w t) * …) * …)
  simp only [mul_assoc, sum_mul]
  simp only [mul_sum, sum_mul]
  rw [sum_comm (s := range n)]; refine sum_congr rfl fun _ _ => ?_
  --> x✝ : x✝¹ ∈ range (l 0 + m 0 + 1)  ⊢ (long)
  rw [sum_comm (s := range n)]; refine sum_congr rfl fun _ _ => ?_
  --> x✝² : x✝³ ∈ range (l 0 + m 0 + 1);  x✝ : x✝¹ ∈ range (l 1 + m 1 + 1)  ⊢ (long)
  rw [sum_comm (s := range n)]; refine sum_congr rfl fun _ _ => sum_congr rfl fun _ _ => ?_
  --> x✝⁶ : x✝⁷ ∈ range (l 0 + m 0 + 1);  x✝⁴ : x✝⁵ ∈ range (l 1 + m 1 + 1)
  --> x✝² : x✝³ ∈ range (l 2 + m 2 + 1);  x✝ : x✝¹ ∈ range n  ⊢ (long)
  simp; ring
theorem om_c : Continuous om := by unfold om; /-> ⊢ Continuous fun r => ∑ t ∈ range 12, oc t * Real.exp (-ob t * r ^ 2) -/ fun_prop
theorem om_w : Weight fun x : Space => om ‖x‖ := by
  have := ob_nn; unfold om; /-> this : ∀ (t : ℕ), 0 ≤ ob t  ⊢ Weight fun x => ∑ t ∈ range 12, oc t * Real.exp (-ob t * ‖x‖ ^ 2) -/ fun_prop (disch := first | exact ob_nn _ | positivity)
theorem om_h {a b : ℝ} (ha : 0 < a) (hb : 0 < b) (l m) (P Q : ℝ) :
    ∫ x, ∫ y, hermiteGauss a l (pt 0 P - x) * hermiteGauss b m (pt 0 Q - y) * om ‖x - y‖ =
      let μ := a * b / (a + b); let al := fun w => μ * ob w / (μ + ob w)
      ∑ w ∈ range 12, √(Real.pi / (a + b)) ^ 3 * oc w * √(Real.pi / (μ + ob w)) ^ 3 * Real.exp (-al w * (P - Q) ^ 2) *
        (((-1) ^ m 0 * qm_gauss_derivative (l 0 + m 0) (al w) 0) * ((-1) ^ m 1 * qm_gauss_derivative (l 1 + m 1) (al w) 0) * ((-1) ^ m 2 * qm_gauss_derivative (l 2 + m 2) (al w) (P - Q))) := by
  have hm : 0 < a * b / (a + b) := by positivity
  rw [hermiteGauss_interaction (K := fun x => om ‖x‖) ha hb om_w]
  --> ⊢ (-1) ^ (m 0 + m 1 + m 2) * √(Real.pi / (a + b)) ^ 3 * ∫ (x : Space), om ‖x - pt 0 Q‖ * hermiteGauss (a * b / (a + b)) (l + m) (pt 0 P - x) = …
  simp only [om, sum_mul]
  rw [integral_finsetSum _ fun w _ => by have := ob_nn w; exact Rapid.integrable (by fun_prop (disch := assumption)), mul_sum]
  refine sum_congr rfl fun w _ => ?_
  --> w : ℕ;  x✝ : w ∈ range 12  ⊢ (long)
  simp only [mul_assoc (oc w)]
  rw [integral_const_mul, hermiteGauss_gaussian hm (ob_nn w), hermiteGauss, nsq, Fin.prod_univ_three]
  simp [pt]; ring
def gj (s p : ℕ) := fn (fcn p) (pt 0 (jz s p 2)) (flo p)
theorem gj_r (s p) : Rapid (gj s p) := (trial_fn _ _ _).rapid
def gt (s p t : ℕ) := gto (ja p) (pt 0 (jz s p 2)) ![px (jy p t), py (jy p t), pz (jy p t)]
theorem ja_pos (p) : 0 < ja p := ex_pos' _ _
theorem gj_eq (F : Job.Facts) (s) {p} (hp : p < 27) (x) : gj s p x = ∑ t ∈ range (jn p), jc p t * gt s p t x := by
  rw [gj, fn_eq]; simp only [(F.1 p hp).2, sum_range_one]
  --> ⊢ rc (fcn p) (kr (fcn p) (flo p)) 0 * (Real.exp (-xe (fcn p) (kr (fcn p) (flo p)) 0 * ‖x - pt 0 (jz s p 2)‖ ^ 2) * solidHarmonic (kl (fcn p) (flo p)) (kz (fcn p) (flo p)) (x - pt 0 (jz s p 2))) = …
  erw [Y_eq (kl4 _ _) (km4 _ _)]
  --> ⊢ rc (fcn p) (kr (fcn p) (flo p)) 0 * (… * ∑ t ∈ range (yn (kl (fcn p) (flo p)) (km (fcn p) (flo p))), yc (kl (fcn p) (flo p)) (km (fcn p) (flo p)) t * mn (ym (kl (fcn p) (flo p)) (km (fcn p) (flo p)) t) (pt 0 (jz s p 2)) x) = …
  simp only [mul_sum, gt, mon_gto]; refine sum_congr rfl fun t _ => ?_
  --> t : ℕ;  x✝ : t ∈ range (jn p)
  --> ⊢ rc (fcn p) (kr (fcn p) (flo p)) 0 * (… * (… * …)) = jc p t * (mon (px (jy p t)) (py (jy p t)) (pz (jy p t)) (pt 0 (jz s p 2)) x * Real.exp (-ja p * ‖x - pt 0 (jz s p 2)‖ ^ 2))
  simp only [jc, jy, jl, jm, ja, xe, mn, add_zero]; ring
theorem raw_eq (F : Job.Facts) (s) {p q r t} (hp : p < 27) (hq : q < 27) (hr : r < 27) (ht : t < 27) : Om om (gj s) p q r t = jraw s p q r t := by
  have e {p r} (hp : p < 27) (hr : r < 27) (x) : gj s p x * gj s r x = ∑ i ∈ range (jn p) ×ˢ range (jn r), (jc p i.1 * jc r i.2) * (gt s p i.1 x * gt s r i.2 x) := by
    rw [gj_eq F s hp, gj_eq F s hr, sum_mul_sum, sum_product]; congr! 2; /-> a✝¹ : x✝¹ ∈ range (jn p);  a✝ : x✝ ∈ range (jn r)  ⊢ jc p x✝¹ * gt s p x✝¹ x * (jc r x✝ * gt s r x✝ x) = jc p (x✝¹, x✝).1 * jc r (x✝¹, x✝).2 * (gt s p (x✝¹, x✝).1 x * gt s r (x✝¹, x✝).2 x) -/ ring
  have R (p r i j) : Rapid fun x => gt s p i x * gt s r j x := by
    have := ja_pos p; have := ja_pos r; unfold gt; /-> this✝ : 0 < ja p;  this : 0 < ja r  ⊢ Rapid fun x => gto (ja p) (pt 0 (jz s p 2)) ![px (jy p i), py (jy p i), pz (jy p i)] x * gto (ja r) (pt 0 (jz s r 2)) ![px (jy r j), py (jy r j), pz (jy r j)] x -/ fun_prop (disch := assumption)
  have C (p r) : productCentre (ja p) (pt 0 (jz s p 2)) (ja r) (pt 0 (jz s r 2)) = pt 0 (jP s p r) := by
    ext k; /-> k : Fin 3  ⊢ (productCentre (ja p) (pt 0 (jz s p 2)) (ja r) (pt 0 (jz s r 2))).ofLp k = (pt 0 (jP s p r)).ofLp k -/ fin_cases k <;> simp [productCentre, pt, jP]
  have P (p r) := add_pos (ja_pos p) (ja_pos r)
  --> P : ∀ (p r : ℕ), 0 < ja p + ja r
  simp only [Om, e hp hr, e hq ht]
  --> ⊢ ∫ (x : Space) (y : Space), ((∑ i ∈ range (jn p) ×ˢ range (jn r), jc p i.1 * jc r i.2 * (gt s p i.1 x * gt s r i.2 x)) * ∑ i ∈ range (jn q) ×ˢ range (jn t), jc q i.1 * jc t i.2 * (gt s q i.1 y * gt s t i.2 y)) * om ‖x - y‖ = jraw s p q r t
  rw [interaction_sum_sum (K := fun x => om ‖x‖) (ρ := fun (i : ℕ × ℕ) x => gt s p i.1 x * gt s r i.2 x) (σ := fun (i : ℕ × ℕ) x => gt s q i.1 x * gt s t i.2 x) om_w _ _ _ _ (fun _ _ => R ..) (fun _ _ => R ..)]
  --> ⊢ ∑ i ∈ range (jn p) ×ˢ range (jn r), jc p i.1 * jc r i.2 * ∑ j ∈ range (jn q) ×ˢ range (jn t), jc q j.1 * jc t j.2 * ∫ (x : Space) (y : Space), gt s p i.1 x * gt s r i.2 x * (gt s q j.1 y * gt s t j.2 y) * om ‖x - y‖ = jraw s p q r t
  simp only [sum_product]; unfold jraw
  extract_lets a b m D K0 al K J I
  --> a b m D K0 : ℝ;  al K : ℕ → ℝ;  J : ℕ → ℕ → ℝ → ℕ → ℕ → ℕ → ℕ → ℝ;  I : ℕ → ℕ → ℕ → ℕ → ℝ
  --> ⊢ ∑ x ∈ range (jn p), ∑ x_1 ∈ range (jn r), jc p x * jc r x_1 * ∑ x_2 ∈ range (jn q), ∑ x_3 ∈ range (jn t), jc q x_2 * jc t x_3 * ∫ (x_4 : Space) (y : Space), gt s p x x_4 * gt s r x_1 x_4 * (gt s q x_2 y * gt s t x_3 y) * om ‖x_4 - y‖ = ∑ i ∈ range (jn p), ∑ j ∈ range (jn r), jc p i * jc r j * ∑ k ∈ range (jn q), ∑ l ∈ range (jn t), jc q k * jc t l * I (jy p i) (jy r j) (jy q k) (jy t l)
  refine sum_congr rfl fun i _ => sum_congr rfl fun j _ => congrArg _ (sum_congr rfl fun k _ => sum_congr rfl fun l _ => congrArg _ ?_)
  --> i : ℕ;  x✝³ : i ∈ range (jn p);  j : ℕ;  x✝² : j ∈ range (jn r);  k : ℕ;  x✝¹ : k ∈ range (jn q)
  --> l : ℕ;  x✝ : l ∈ range (jn t)
  --> ⊢ ∫ (x : Space) (y : Space), gt s p i x * gt s r j x * (gt s q k y * gt s t l y) * om ‖x - y‖ = …
  unfold gt
  --> ⊢ ∫ (x : Space) (y : Space), gto (ja p) (pt 0 (jz s p 2)) ![px (jy p i), py (jy p i), pz (jy p i)] x * gto (ja r) (pt 0 (jz s r 2)) ![px (jy r j), py (jy r j), pz (jy r j)] x * (gto (ja q) (pt 0 (jz s q 2)) ![px (jy q k), py (jy q k), pz (jy q k)] y * gto (ja t) (pt 0 (jz s t 2)) ![px (jy t l), py (jy t l), pz (jy t l)] y) * om ‖x - y‖ = …
  rw [gto_interaction (V := fun x => om ‖x‖) (P p r) (P q t) om_w]
  --> ⊢ (hermiteSum (ja p) (pt 0 (jz s p 2)) … (ja r) (pt 0 (jz s r 2)) … fun t_1 => hermiteSum (ja q) (pt 0 (jz s q 2)) … (ja t) (pt 0 (jz s t 2)) … fun s_1 => ∫ (x : Space) (y : Space), hermiteGauss (ja p + ja r) t_1 (productCentre (ja p) (pt 0 (jz s p 2)) (ja r) (pt 0 (jz s r 2)) - x) * hermiteGauss (ja q + ja t) s_1 (productCentre (ja q) (pt 0 (jz s q 2)) (ja t) (pt 0 (jz s t 2)) - y) * om ‖x - y‖) = …
  simp only [C, om_h (P p r) (P q t)]
  let G (X : ℝ) (u w v : ℕ) : ℝ := (-1) ^ v * qm_gauss_derivative (u + v) (al w) X
  let H (ax : Fin 3) (X : ℝ) (k l w u : ℕ) := ∑ v ∈ range (k + l + 1), qm_product (ja q) (pt 0 (jz s q 2) ax) k (ja t) (pt 0 (jz s t 2) ax) l v * G X u w v
  refine (congrArg (hermiteSum _ _ _ _ _ _) (funext fun u => hs_prod _ _ _ _ _ _ K (G 0 (u 0)) (G 0 (u 1)) (G D (u 2)) 12)).trans ?_
  refine (hs_prod _ _ _ _ _ _ K (H 0 0 (px (jy q k)) (px (jy t l))) (H 1 0 (py (jy q k)) (py (jy t l))) (H 2 D (pz (jy q k)) (pz (jy t l))) 12).trans ?_
  have z0 (p) : jz s p 0 = 0 := by simp [jz]
  have z1 (p) : jz s p 1 = 0 := by simp [jz]
  simp only [I, J, jE, z0, z1]; rfl
def flp (k : Fin 3) : Space ≃ₗᵢ[ℝ] Space := LinearIsometryEquiv.piLpCongrRight 2 fun i => if i = k then LinearIsometryEquiv.neg ℝ else LinearIsometryEquiv.refl ℝ ℝ
theorem flp_ap (k x i) : flp k x i = if i = k then -x i else x i := by
  simp only [flp, LinearIsometryEquiv.piLpCongrRight_apply]; split_ifs <;> simp [*]
theorem om_par (g : ℕ → Space → ℝ) (σ : Space ≃ₗᵢ[ℝ] Space) (n : ℕ → ℕ) (h : ∀ p < 27, ∀ x, g p (σ x) = (-1) ^ n p * g p x)
    {p q r t} (hp : p < 27) (hq : q < 27) (hr : r < 27) (ht : t < 27) (o : (n p + n q) % 2 ≠ (n r + n t) % 2) : Om om g p q r t = 0 := by
  have o : (-1 : ℝ) ^ (n p + n q + n r + n t) = -1 := Odd.neg_one_pow (Nat.odd_iff.2 (by omega))
  have : Om om g p q r t = (-1 : ℝ) ^ (n p + n q + n r + n t) * Om om g p q r t := by
    unfold Om; rw [← integral_const_mul, ← MeasureTheory.integral_comp σ]; congr 1; ext x
    --> x : Space
    --> ⊢ ∫ (y : Space), g p (σ x) * g r (σ x) * (g q y * g t y) * om ‖σ x - y‖ = (-1) ^ (n p + n q + n r + n t) * ∫ (y : Space), g p x * g r x * (g q y * g t y) * om ‖x - y‖
    rw [← integral_const_mul, ← MeasureTheory.integral_comp σ]; congr 1; ext y
    --> y : Space
    --> ⊢ g p (σ x) * g r (σ x) * (g q (σ y) * g t (σ y)) * om ‖σ x - σ y‖ = (-1) ^ (n p + n q + n r + n t) * (g p x * g r x * (g q y * g t y) * om ‖x - y‖)
    rw [← map_sub, σ.norm_map, h p hp, h q hq, h r hr, h t ht]; /-> ⊢ (-1) ^ n p * g p x * ((-1) ^ n r * g r x) * ((-1) ^ n q * g q y * ((-1) ^ n t * g t y)) * om ‖x - y‖ = … -/ ring
  rw [o] at this; /-> this : Om om g p q r t = -1 * Om om g p q r t -/ linarith
theorem ym_par : ∀ l < 4, ∀ m < 2 * l + 1, ∀ t < yn l m, px (ym l m t) % 2 = px (ym l m 0) % 2 ∧ py (ym l m t) % 2 = py (ym l m 0) % 2 := by decide
theorem om_off (F : Job.Facts) (s) {p q r t} (hp : p < 27) (hq : q < 27) (hr : r < 27) (ht : t < 27) (o : pcl p q ≠ pcl r t) : Om om (gj s) p q r t = 0 := by
  have N {a b : ℕ} (h : a % 2 = b % 2) : (-1 : ℝ) ^ b = (-1) ^ a := by rw [neg_one_pow_eq_pow_mod_two, ← h, ← neg_one_pow_eq_pow_mod_two]
  by_cases c : (px (jy p 0) + px (jy q 0)) % 2 = (px (jy r 0) + px (jy t 0)) % 2
  --> c : (px (jy p 0) + px (jy q 0)) % 2 = (px (jy r 0) + px (jy t 0)) % 2
  · refine om_par _ (flp 1) (fun p => py (jy p 0)) (fun p hp x => ?_) hp hq hr ht (by unfold pcl at o; /-> o : (px (jy p 0) + px (jy q 0)) % 2 + 2 * ((py (jy p 0) + py (jy q 0)) % 2) ≠ (px (jy r 0) + px (jy t 0)) % 2 + 2 * ((py (jy r 0) + py (jy t 0)) % 2)  ⊢ (py (jy p 0) + py (jy q 0)) % 2 ≠ (py (jy r 0) + py (jy t 0)) % 2 -/ omega)
    --> hp✝ : p✝ < 27;  o : pcl p✝ q ≠ pcl r t
    --> c : (px (jy p✝ 0) + px (jy q 0)) % 2 = (px (jy r 0) + px (jy t 0)) % 2;  x : Space
    --> ⊢ gj s p ((flp 1) x) = (-1) ^ py (jy p 0) * gj s p x
    simp only [gj_eq F s hp, mul_sum]; refine sum_congr rfl fun t ht => ?_
    --> ht✝ : t✝ < 27;  o : pcl p✝ q ≠ pcl r t✝
    --> c : (px (jy p✝ 0) + px (jy q 0)) % 2 = (px (jy r 0) + px (jy t✝ 0)) % 2;  ht : t ∈ range (jn p)
    --> ⊢ jc p t * gt s p t ((flp 1) x) = (-1) ^ py (jy p 0) * (jc p t * gt s p t x)
    rw [N (a := py (jy p t)) (b := py (jy p 0)) (ym_par _ (kl4 _ _) _ (km4 _ _) t (mem_range.1 ht)).2]
    --> ⊢ jc p t * gt s p t ((flp 1) x) = (-1) ^ py (jy p t) * (jc p t * gt s p t x)
    simp [gt, mon_gto, mon, nsq, flp_ap, pt]; rw [neg_pow]; /-> ⊢ jc p t * (x.ofLp 0 ^ px (jy p t) * ((-1) ^ py (jy p t) * x.ofLp 1 ^ py (jy p t)) * (x.ofLp 2 - jz s p 2) ^ pz (jy p t) * Real.exp (-(ja p * (x.ofLp 0 ^ 2 + x.ofLp 1 ^ 2 + (x.ofLp 2 - jz s p 2) ^ 2)))) = (-1) ^ py (jy p t) * (jc p t * (x.ofLp 0 ^ px (jy p t) * x.ofLp 1 ^ py (jy p t) * (x.ofLp 2 - jz s p 2) ^ pz (jy p t) * Real.exp (-(ja p * (x.ofLp 0 ^ 2 + x.ofLp 1 ^ 2 + (x.ofLp 2 - jz s p 2) ^ 2))))) -/ ring
  --> c : ¬(px (jy p 0) + px (jy q 0)) % 2 = (px (jy r 0) + px (jy t 0)) % 2
  · refine om_par _ (flp 0) (fun p => px (jy p 0)) (fun p hp x => ?_) hp hq hr ht c
    --> hp✝ : p✝ < 27;  o : pcl p✝ q ≠ pcl r t
    --> c : ¬(px (jy p✝ 0) + px (jy q 0)) % 2 = (px (jy r 0) + px (jy t 0)) % 2;  x : Space
    --> ⊢ gj s p ((flp 0) x) = (-1) ^ px (jy p 0) * gj s p x
    simp only [gj_eq F s hp, mul_sum]; refine sum_congr rfl fun t ht => ?_
    --> ht✝ : t✝ < 27;  o : pcl p✝ q ≠ pcl r t✝
    --> c : ¬(px (jy p✝ 0) + px (jy q 0)) % 2 = (px (jy r 0) + px (jy t✝ 0)) % 2;  ht : t ∈ range (jn p)
    --> ⊢ jc p t * gt s p t ((flp 0) x) = (-1) ^ px (jy p 0) * (jc p t * gt s p t x)
    rw [N (a := px (jy p t)) (b := px (jy p 0)) (ym_par _ (kl4 _ _) _ (km4 _ _) t (mem_range.1 ht)).1]
    --> ⊢ jc p t * gt s p t ((flp 0) x) = (-1) ^ px (jy p t) * (jc p t * gt s p t x)
    simp [gt, mon_gto, mon, nsq, flp_ap, pt]; rw [neg_pow]; /-> ⊢ jc p t * ((-1) ^ px (jy p t) * x.ofLp 0 ^ px (jy p t) * x.ofLp 1 ^ py (jy p t) * (x.ofLp 2 - jz s p 2) ^ pz (jy p t) * Real.exp (-(ja p * (x.ofLp 0 ^ 2 + x.ofLp 1 ^ 2 + (x.ofLp 2 - jz s p 2) ^ 2)))) = (-1) ^ px (jy p t) * (jc p t * (x.ofLp 0 ^ px (jy p t) * x.ofLp 1 ^ py (jy p t) * (x.ofLp 2 - jz s p 2) ^ pz (jy p t) * Real.exp (-(ja p * (x.ofLp 0 ^ 2 + x.ofLp 1 ^ 2 + (x.ofLp 2 - jz s p 2) ^ 2))))) -/ ring
theorem om_swap (s p q r t) : Om om (gj s) p q r t = Om om (gj s) q p t r := by
  have I (p r) : Integrable fun x => gj s p x * gj s r x := by have := gj_r s p; have := gj_r s r; /-> this✝ : Rapid (gj s p);  this : Rapid (gj s r) -/ fun_prop
  obtain ⟨C, hC⟩ := om_bd
  --> C : ℝ;  hC : ∀ (r : ℝ), |om r| ≤ C
  unfold Om; rw [integral_integral_swap]
  --> ⊢ ∫ (y : Space) (x : Space), gj s p x * gj s r x * (gj s q y * gj s t y) * om ‖x - y‖ = ∫ (x : Space) (y : Space), gj s q x * gj s t x * (gj s p y * gj s r y) * om ‖x - y‖
  · congr 1; ext x; congr 1; ext y; rw [norm_sub_rev]; /-> x y : Space  ⊢ gj s p y * gj s r y * (gj s q x * gj s t x) * om ‖x - y‖ = … -/ ring
  --> ⊢ Integrable (Function.uncurry fun x y => gj s p x * gj s r x * (gj s q y * gj s t y) * om ‖x - y‖) (volume.prod volume)
  · exact ((I p r).mul_prod (I q t)).mul_bdd (c := C) (g := fun z : Space × Space => om ‖z.1 - z.2‖) (om_c.comp (by fun_prop)).aestronglyMeasurable (.of_forall fun _ => hC _)
theorem W3_eq (F : Job.Facts) (s) {p q r t} (hp : p < 27) (hq : q < 27) (hr : r < 27) (ht : t < 27) : jW3 s p q r t = Om om (gj s) p q r t := by
  have h0 {p q r t} (hp : p < 27) (hq : q ≤ p) (hr : r ≤ p) (ht : t ≤ q) : jW0 s p q r t = Om om (gj s) p q r t := by
    simp only [jW0, hq, hr, ht, true_and]; split_ifs with c
    --> c : pcl p q = pcl r t  ⊢ jraw s p q r t = Om om (gj s) p q r t
    · exact (raw_eq F s hp (by omega) (by omega) (by omega)).symm
    --> c : ¬pcl p q = pcl r t  ⊢ 0 = Om om (gj s) p q r t
    · exact (om_off F s hp (by omega) (by omega) (by omega) c).symm
  have h1 {p q r t} (hp : p < 27) (hq : q < 27) (hr : r ≤ p) (ht : t ≤ q) : jW1 s p q r t = Om om (gj s) p q r t := by
    unfold jW1; split_ifs with c
    --> c : q ≤ p  ⊢ jW0 s p q r t = Om om (gj s) p q r t
    · exact h0 hp c hr ht
    --> c : ¬q ≤ p  ⊢ jW0 s q p t r = Om om (gj s) p q r t
    · rw [om_swap]; /-> ⊢ jW0 s q p t r = Om om (gj s) q p t r -/ exact h0 hq (by omega) ht hr
  have h2 {p r} (hp : p < 27) (hr : r ≤ p) : jW2 s p q r t = Om om (gj s) p q r t := by
    unfold jW2; split_ifs with c
    --> c : t ≤ q  ⊢ jW1 s p q r t = Om om (gj s) p q r t
    · exact h1 hp hq hr c
    --> c : ¬t ≤ q  ⊢ jW1 s p t r q = Om om (gj s) p q r t
    · rw [h1 hp ht hr (by omega)]; /-> ⊢ Om om (gj s) p t r q = Om om (gj s) p q r t -/ simp only [Om, mul_comm (gj s t _)]
  unfold jW3; split_ifs with c
  --> c : r ≤ p  ⊢ jW2 s p q r t = Om om (gj s) p q r t
  · exact h2 hp c
  --> c : ¬r ≤ p  ⊢ jW2 s r q p t = Om om (gj s) p q r t
  · rw [h2 hr (by omega)]; unfold Om; congr 1; ext x; congr 1; ext y; /-> x y : Space  ⊢ gj s r x * gj s p x * (gj s q y * gj s t y) * om ‖x - y‖ = gj s p x * gj s r x * (gj s q y * gj s t y) * om ‖x - y‖ -/ ring
theorem baz0 (n : ℕ) (W A : ℕ → ℕ → ℝ) {ε : ℝ} (hε : 0 < ε)
    (h : psd n fun e f => W e f - (∑ g ∈ range n, W g e * ∑ k ∈ range n, A g k * W k f) - if e = f then ε else 0) (y : ℕ → ℝ) :
    ∃ x : ℕ → ℝ, ∑ e ∈ range n, ∑ f ∈ range n, A e f * (y e * y f) ≤ 2 * ∑ e ∈ range n, x e * y e - ∑ e ∈ range n, ∑ f ∈ range n, x e * W e f * x f := …  -- left out, as it's proved elsewhere
theorem sum729 (f : ℕ → ℕ → ℝ) : ∑ p ∈ range 27, ∑ q ∈ range 27, f p q = ∑ e ∈ range 729, f (e / 27) (e % 27) := by
  rw [← sum_product']; symm
  --> ⊢ ∑ e ∈ range 729, f (e / 27) (e % 27) = ∑ x ∈ range 27 ×ˢ range 27, f x.1 x.2
  refine sum_nbij' (fun e => (e / 27, e % 27)) (fun p => 27 * p.1 + p.2) ?_ ?_ ?_ ?_ (fun _ _ => rfl) <;>
    simp only [mem_range, mem_product, Prod.forall, Prod.mk.injEq] <;> omega
theorem sumcl (F : Job.Facts) {c} (hc : c < 4) (f : ℕ → ℝ) (h : ∀ e < 729, jec e ≠ c → f e = 0) : ∑ e ∈ range 729, f e = ∑ k ∈ range (jcn c), f (jx c k) := by
  obtain ⟨-, a, b, -⟩ := F
  --> a : ∀ e < 729, jrk e < jcn (jec e) ∧ jx (jec e) (jrk e) = e
  --> b : ∀ c < 4, ∀ k < jcn c, jx c k < 729 ∧ jec (jx c k) = c ∧ jrk (jx c k) = k
  rw [← sum_filter_of_ne (p := fun e => jec e = c) fun e he n => by_contra fun o => n (h e (mem_range.1 he) o)]; symm
  --> ⊢ ∑ k ∈ range (jcn c), f (jx c k) = ∑ x ∈ range 729 with jec x = c, f x
  refine sum_nbij' (jx c) jrk ?_ ?_ ?_ ?_ (fun _ _ => rfl) <;> simp only [mem_range, mem_filter]
  --> ⊢ ∀ a < jcn c, jx c a < 729 ∧ jec (jx c a) = c
  · intro k hk; have := b c hc k hk; /-> k : ℕ;  hk : k < jcn c;  this : jx c k < 729 ∧ jec (jx c k) = c ∧ jrk (jx c k) = k  ⊢ jx c k < 729 ∧ jec (jx c k) = c -/ tauto
  --> ⊢ ∀ (a : ℕ), a < 729 ∧ jec a = c → jrk a < jcn c
  · rintro e ⟨he, rfl⟩; /-> e : ℕ;  he : e < 729;  hc : jec e < 4;  h : ∀ e_1 < 729, jec e_1 ≠ jec e → f e_1 = 0  ⊢ jrk e < jcn (jec e) -/ exact (a e he).1
  --> ⊢ ∀ a < jcn c, jrk (jx c a) = a
  · intro k hk; have := b c hc k hk; /-> k : ℕ;  hk : k < jcn c;  this : jx c k < 729 ∧ jec (jx c k) = c ∧ jrk (jx c k) = k  ⊢ jrk (jx c k) = k -/ tauto
  --> ⊢ ∀ (a : ℕ), a < 729 ∧ jec a = c → jx c (jrk a) = a
  · rintro e ⟨he, rfl⟩; /-> e : ℕ;  he : e < 729;  hc : jec e < 4;  h : ∀ e_1 < 729, jec e_1 ≠ jec e → f e_1 = 0  ⊢ jx (jec e) (jrk e) = e -/ exact (a e he).2
theorem pcl4 (p q) : pcl p q < 4 := by unfold pcl; /-> ⊢ (px (jy p 0) + px (jy q 0)) % 2 + 2 * ((py (jy p 0) + py (jy q 0)) % 2) < 4 -/ omega
theorem jD_eq (s t) : Dm pcl (jK s t) (jF s t) = jD s t := by
  ext p q r u; unfold Dm jD jD0
  --> p q r u : ℕ
  --> ⊢ (if pcl p q = pcl r u then ∑ k ∈ range (jK s t (pcl p q)), jF s t k p q * jF s t k r u else 0) = if r ≤ p then if r ≤ p then if pcl p q = pcl r u then ∑ k ∈ range (jK s t (pcl p q)), jF s t k p q * jF s t k r u else 0 else 0 else if p ≤ r then if pcl r u = pcl p q then ∑ k ∈ range (jK s t (pcl r u)), jF s t k r u * jF s t k p q else 0 else 0
  by_cases c : r ≤ p
  --> c : r ≤ p
  · simp only [c, if_true]
  --> c : ¬r ≤ p
  · simp only [c, show p ≤ r by omega, if_true, if_false]
    --> ⊢ (if pcl p q = pcl r u then ∑ k ∈ range (jK s t (pcl p q)), jF s t k p q * jF s t k r u else 0) = if pcl r u = pcl p q then ∑ k ∈ range (jK s t (pcl r u)), jF s t k r u * jF s t k p q else 0
    by_cases e : pcl p q = pcl r u
    --> e : pcl p q = pcl r u
    · simp only [e, if_true, mul_comm]
    --> e : ¬pcl p q = pcl r u
    · rw [if_neg e, if_neg (Ne.symm e)]
theorem job_baz (F : Job.Facts) {s} (hs : s < cnt 1) : Baz 27 (Om om (gj s)) fun p q r t => jA0 s p q r t + jA0 s q p t r := by
  have W {e f} (he : e < 729) (hf : f < 729) : jW4 s e f = Om om (gj s) (e / 27) (e % 27) (f / 27) (f % 27) := W3_eq F s (by omega) (by omega) (by omega) (by omega)
  have W0 {e f} (he : e < 729) (hf : f < 729) (o : jec e ≠ jec f) : jW4 s e f = 0 := by rw [W he hf]; /-> ⊢ Om om (gj s) (e / 27) (e % 27) (f / 27) (f % 27) = 0 -/ exact om_off F s (by omega) (by omega) (by omega) (by omega) o
  have A0 {a b c d} (o : pcl a b ≠ pcl c d) : jA0 s a b c d = 0 := by
    have o1 : pcl c a ≠ pcl b d := by unfold pcl at o ⊢; /-> o : (px (jy a 0) + px (jy b 0)) % 2 + 2 * ((py (jy a 0) + py (jy b 0)) % 2) ≠ (px (jy c 0) + px (jy d 0)) % 2 + 2 * ((py (jy c 0) + py (jy d 0)) % 2)  ⊢ (px (jy c 0) + px (jy a 0)) % 2 + 2 * ((py (jy c 0) + py (jy a 0)) % 2) ≠ (px (jy b 0) + px (jy d 0)) % 2 + 2 * ((py (jy b 0) + py (jy d 0)) % 2) -/ omega
    have o2 : pcl d a ≠ pcl b c := by clear o1; unfold pcl at o ⊢; /-> o : (px (jy a 0) + px (jy b 0)) % 2 + 2 * ((py (jy a 0) + py (jy b 0)) % 2) ≠ (px (jy c 0) + px (jy d 0)) % 2 + 2 * ((py (jy c 0) + py (jy d 0)) % 2)  ⊢ (px (jy d 0) + px (jy a 0)) % 2 + 2 * ((py (jy d 0) + py (jy a 0)) % 2) ≠ (px (jy b 0) + px (jy c 0)) % 2 + 2 * ((py (jy b 0) + py (jy c 0)) % 2) -/ omega
    simp [jA0, ← jD_eq, Dm, o, o1, o2]
  have cm (p q) : pcl p q = pcl q p := by unfold pcl; /-> ⊢ (px (jy p 0) + px (jy q 0)) % 2 + 2 * ((py (jy p 0) + py (jy q 0)) % 2) = (px (jy q 0) + px (jy p 0)) % 2 + 2 * ((py (jy q 0) + py (jy p 0)) % 2) -/ rw [add_comm (px _), add_comm (py _)]
  have A1 {e f} (o : jec e ≠ jec f) : jA1 s e f = 0 := by rw [jA1, A0 o, A0 (by rw [cm, cm (f % 27)]; exact o), add_zero]
  have G {e f} (he : e < 729) (hf : f < 729) : jG s e f = jW4 s e f - ∑ g ∈ range 729, jW4 s g e * ∑ k ∈ range 729, jA1 s g k * jW4 s k f := by
    have X (k) (hk : k ∈ range (jcn (jec f))) : jx (jec f) k < 729 ∧ jec (jx (jec f) k) = jec f := by have := F.2.2.1 (jec f) (pcl4 _ _) k (mem_range.1 hk); /-> this : jx (jec f) k < 729 ∧ jec (jx (jec f) k) = jec f ∧ jrk (jx (jec f) k) = k -/ tauto
    have B (g) := sumcl F (c := jec f) (pcl4 _ _) (fun k => jA1 s g k * jW4 s k f) fun k hk o => by rw [W0 hk hf o, mul_zero]
    --> B : ∀ (g : ℕ), ∑ e ∈ range 729, jA1 s g e * jW4 s e f = ∑ k ∈ range (jcn (jec f)), jA1 s g (jx (jec f) k) * jW4 s (jx (jec f) k) f
    simp only [B]
    --> ⊢ jG s e f = jW4 s e f - ∑ x ∈ range 729, jW4 s x e * ∑ k ∈ range (jcn (jec f)), jA1 s x (jx (jec f) k) * jW4 s (jx (jec f) k) f
    rw [sumcl F (c := jec f) (pcl4 _ _) _ fun g hg o => by rw [sum_eq_zero fun k hk => by rw [A1 (by rwa [(X k hk).2]), zero_mul], mul_zero]]
    --> ⊢ jG s e f = jW4 s e f - ∑ k ∈ range (jcn (jec f)), jW4 s (jx (jec f) k) e * ∑ k_1 ∈ range (jcn (jec f)), jA1 s (jx (jec f) k) (jx (jec f) k_1) * jW4 s (jx (jec f) k_1) f
    unfold jG; split_ifs with c
    --> c : jec e = jec f  ⊢ jW4 s e f - ∑ k ∈ range (jcn (jec f)), jW s e k * jB s f k = …
    · congr 1; refine sum_congr rfl fun k hk => ?_
      --> k : ℕ;  hk : k ∈ range (jcn (jec f))  ⊢ jW s e k * jB s f k = …
      rw [jW, jB, c, if_pos (mem_range.1 hk), if_pos (mem_range.1 hk), jB0]; congr 1; refine sum_congr rfl fun j hj => ?_
      --> j : ℕ;  hj : j ∈ range (jcn (jec f))
      --> ⊢ jA s (jx (jec f) k) j * jW s f j = jA1 s (jx (jec f) k) (jx (jec f) j) * jW4 s (jx (jec f) j) f
      rw [jW, jA, (X k hk).2, if_pos (mem_range.1 hj), if_pos (mem_range.1 hj)]
    --> c : ¬jec e = jec f
    --> ⊢ 0 = jW4 s e f - ∑ k ∈ range (jcn (jec f)), jW4 s (jx (jec f) k) e * ∑ k_1 ∈ range (jcn (jec f)), jA1 s (jx (jec f) k) (jx (jec f) k_1) * jW4 s (jx (jec f) k_1) f
    · rw [W0 he hf c, sum_eq_zero fun k hk => by rw [W0 (X k hk).1 he (by rw [(X k hk).2]; exact Ne.symm c), zero_mul], sub_zero]
  intro y
  --> y : T2
  --> ⊢ ∃ x, (S4 27 fun p q r s_1 => (fun p q r t => jA0 s p q r t + jA0 s q p t r) p q r s_1 * (y p q * y r s_1)) ≤ (2 * S2 27 fun p q => x p q * y p q) - S4 27 fun p q r s_1 => x p q * Om om (gj s) p q r s_1 * x r s_1
  obtain ⟨x, hx⟩ := baz0 729 (jW4 s) (jA1 s) (ε := 0.1 ^ 40) (by positivity) (fun x => (F.2.2.2.1 s hs x).trans_eq <|
    sum_congr rfl fun e he => sum_congr rfl fun f hf => by beta_reduce; rw [← G (mem_range.1 he) (mem_range.1 hf)] <;> norm_num) fun e => y (e / 27) (e % 27)
  --> x : ℕ → ℝ
  --> hx : ∑ e ∈ range 729, ∑ f ∈ range 729, jA1 s e f * (y (e / 27) (e % 27) * y (f / 27) (f % 27)) ≤ 2 * ∑ e ∈ range 729, x e * y (e / 27) (e % 27) - ∑ e ∈ range 729, ∑ f ∈ range 729, x e * jW4 s e f * x f
  refine ⟨fun p q => x (27 * p + q), ?_⟩
  --> ⊢ … ≤ (2 * S2 27 fun p q => (fun p q => x (27 * p + q)) p q * y p q) - S4 27 fun p q r s_1 => (fun p q => x (27 * p + q)) p q * Om om (gj s) p q r s_1 * (fun p q => x (27 * p + q)) r s_1
  have s4 (f : T4) : S4 27 f = ∑ e ∈ range 729, ∑ g ∈ range 729, f (e / 27) (e % 27) (g / 27) (g % 27) := (sum729 _).trans (sum_congr rfl fun _ _ => sum729 _)
  rw [s4, s4, S2, sum729]; simp only [Nat.div_add_mod]
  --> ⊢ ∑ x ∈ range 729, ∑ x_1 ∈ range 729, (jA0 s (x / 27) (x % 27) (x_1 / 27) (x_1 % 27) + jA0 s (x % 27) (x / 27) (x_1 % 27) (x_1 / 27)) * (y (x / 27) (x % 27) * y (x_1 / 27) (x_1 % 27)) ≤ 2 * ∑ x_1 ∈ range 729, x x_1 * y (x_1 / 27) (x_1 % 27) - ∑ x_1 ∈ range 729, ∑ x_2 ∈ range 729, x x_1 * Om om (gj s) (x_1 / 27) (x_1 % 27) (x_2 / 27) (x_2 % 27) * x x_2
  refine hx.trans_eq (congrArg _ (sum_congr rfl fun e he => sum_congr rfl fun f hf => ?_))
  --> e : ℕ;  he : e ∈ range 729;  f : ℕ;  hf : f ∈ range 729
  --> ⊢ x e * jW4 s e f * x f = x e * Om om (gj s) (e / 27) (e % 27) (f / 27) (f % 27) * x f
  rw [W (mem_range.1 he) (mem_range.1 hf)]
theorem job_two (FI : Ints.Facts) (FJ : Job.Facts ∧ Omg.Facts) {s} (hs : s < cnt 1) (x z : ℝ) (v : T2) :
    Two ww 27 (fun i => (Pf (RP (sd s) x z) i).1) (fun a b => jO s a b + 2 * ∑ k ∈ range (jM s (pcl a b)), v (pcl a b) k * jL s k a b)
      (jC s + ∑ c ∈ range 4, ∑ k ∈ range (jM s c), v c k ^ 2) := by
  have h := two_of (n := 27) (g := gj s) pcl4 (jK s 0) (jF s 0) (jK s 1) (jF s 1) (jK s 2) (jF s 2) (fun c k => if k < jM s c then v c k else 0) (jS s)
    (fun p q => (bS FI rfl _ _).trans (V0_eq _ _ _)) (gj_r s) om_c (om_lo FJ.2) om_bd (by simp only [jD_eq]; /-> ⊢ Baz 27 (Om om (gj s)) fun p q r s_1 => A0 (jD s 0) (jD s 1) (jD s 2) p q r s_1 + A0 (jD s 0) (jD s 1) (jD s 2) q p s_1 r -/ exact job_baz FJ.1 hs)
  --> h : Two (fun r => 1 / om r) 27 (gj s) (fun a b => O0 27 (jS s) (Dm pcl (jK s 0) (jF s 0)) (Dm pcl (jK s 1) (jF s 1)) (Dm pcl (jK s 2) (jF s 2)) a b + 2 * ∑ k ∈ range (jK s 1 (pcl a b)), (if k < jM s (pcl a b) then v (pcl a b) k else 0) * jF s 1 k a b) (C0 27 (jS s) (Dm pcl (jK s 0) (jF s 0)) + ∑ c ∈ range 4, ∑ k ∈ range (jK s 1 c), (if k < jM s c then v c k else 0) ^ 2)
  have S (c) (f : ℕ → ℝ) : ∑ k ∈ range (jK s 1 c), (if k < jM s c then f k else 0) = ∑ k ∈ range (jM s c), f k := by
    have : jM s c ≤ jK s 1 c := by unfold jM; /-> ⊢ (if c < 2 then if jK s 1 c < 20 then jK s 1 c else 20 else 0) ≤ jK s 1 c -/ split_ifs <;> omega
    rw [← sum_filter]; congr 1; ext k; simp; /-> k : ℕ  ⊢ k < jM s c → k < jK s 1 c -/ omega
  simp only [jD_eq, ite_mul, zero_mul, ite_pow, zero_pow two_ne_zero, S] at h
  --> h : Two (fun r => 1 / om r) 27 (gj s) (fun a b => O0 27 (jS s) (jD s 0) (jD s 1) (jD s 2) a b + 2 * ∑ k ∈ range (jM s (pcl a b)), v (pcl a b) k * jF s 1 k a b) (C0 27 (jS s) (jD s 0) + ∑ x ∈ range 4, ∑ k ∈ range (jM s x), v x k ^ 2)
  have e (p) (hp : p ∈ range 27) : (Pf (RP (sd s) x z) p).1 = gj s p := by
    have := (FJ.1.1 p (mem_range.1 hp)).1
    --> this : fcn p < 2
    simp only [Pf, PP, gj, jz]; generalize fcn p = c at *; /-> c : ℕ;  this : c < 2  ⊢ fn c (RP (sd s) x z c) (flo p) = fn c (pt 0 (if True ∧ c = 1 then sd s else 0)) (flo p) -/ interval_cases c <;> simp [RP, R0]
  refine ⟨h.1, h.2.1, fun m a b ψ c d => le_of_eq_of_le ?_ (h.2.2 m a b ψ c d)⟩
  --> m : Space → ℝ;  a : Sm m;  b : ∀ (x : Space), m x ^ 2 ≤ 1;  ψ : Config 10 → ℝ;  c : Test ψ
  --> d : Pauli 5 ψ
  --> ⊢ (S2 27 fun a b => … a b * ∑ i, rdm₁ ψ i (fun x_1 => m x_1 * (fun i => ↑(Pf (RP (sd s) x z) i)) a x_1) fun x_1 => m x_1 * (fun i => ↑(Pf (RP (sd s) x z) i)) b x_1) = S2 27 fun a b => (fun a b => O0 27 (jS s) (jD s 0) (jD s 1) (jD s 2) a b + 2 * ∑ k ∈ range (jM s (pcl a b)), v (pcl a b) k * jF s 1 k a b) a b * ∑ i, rdm₁ ψ i (fun x => m x * gj s a x) fun x => m x * gj s b x
  refine sum_congr rfl fun p hp => sum_congr rfl fun q hq => ?_
  --> p : ℕ;  hp : p ∈ range 27;  q : ℕ;  hq : q ∈ range 27  ⊢ (fun a b => …) p q = (fun a b => …) p q
  beta_reduce; rw [e p hp, e q hq]; /-> ⊢ ((jO s p q + 2 * ∑ k ∈ range (jM s (pcl p q)), v (pcl p q) k * jL s k p q) * ∑ i, rdm₁ ψ i (fun x => m x * gj s p x) fun x => m x * gj s q x) = (O0 27 (jS s) (jD s 0) (jD s 1) (jD s 2) p q + 2 * ∑ k ∈ range (jM s (pcl p q)), v (pcl p q) k * jF s 1 k p q) * ∑ i, rdm₁ ψ i (fun x => m x * gj s p x) fun x => m x * gj s q x -/ rfl
end LB
end
end

-- Module Vert
def Vert.Facts : Prop :=
  (∀ «k» : ℕ, «k» < (2 : ℕ) → (((Numerics.«cen» ((135 : ℕ) + «k»)) = «k») ∧ (((Numerics.«kl» («k» + (3 : ℕ)) (Numerics.«loc» ((135 : ℕ) + «k»))) = (0 : ℕ)) ∧ (∀ «i» : ℕ, «i» < (Numerics.«rn» («k» + (3 : ℕ)) (Numerics.«kr» («k» + (3 : ℕ)) (Numerics.«loc» ((135 : ℕ) + «k»)))) → ((0 : ℝ) < (Numerics.«rc» («k» + (3 : ℕ)) (Numerics.«kr» («k» + (3 : ℕ)) (Numerics.«loc» ((135 : ℕ) + «k»))) «i»)))))) ∧
  True
section
noncomputable section
namespace LB
open QM MeasureTheory Finset Numerics
set_option maxHeartbeats 200000
theorem cores (F : Vert.Facts) (s ty x z c) (d : ℕ → ℝ) (h0 : ‖(RP (sd s) x z) 0 - (RP (sd s) x z) c‖ ^ 2 = d 0) (h1 : ‖(RP (sd s) x z) 1 - (RP (sd s) x z) c‖ ^ 2 = d 1) :
    ∀ k < 2, ∀ u, 2 * VB (stt ty c) ((RP (sd s) x z) c) (Ph (stt ty) (RP (sd s) x z) (135 + k)) u ≤ TB u u + Dco (stt ty c) (k + 3) (kr (k + 3) (loc (135 + k))) (d k) := fun k hk u => by
  --> ⊢ 2 * ((VB (stt ty c) (RP (sd s) x z c)) (Ph (stt ty) (RP (sd s) x z) (135 + k))) u ≤ (TB u) u + Dco (stt ty c) (k + 3) (kr (k + 3) (loc (135 + k))) (d k)
  obtain ⟨a, b, e⟩ := F.1 k hk; rw [Ph, a]; interval_cases k
  --> hk : 0 < 2;  a : cen (135 + 0) = 0;  b : kl (0 + 3) (loc (135 + 0)) = 0
  --> e : ∀ i < rn (0 + 3) (kr (0 + 3) (loc (135 + 0))), 0 < rc (0 + 3) (kr (0 + 3) (loc (135 + 0))) i
  --> ⊢ 2 * ((VB (stt ty c) (RP (sd s) x z c)) (PP (stt ty 0) (RP (sd s) x z 0) (loc (135 + 0)))) u ≤ (TB u) u + Dco (stt ty c) (0 + 3) (kr (0 + 3) (loc (135 + 0))) (d 0)
  · rw [← h0]; /-> ⊢ … ≤ (TB u) u + Dco (stt ty c) (0 + 3) (kr (0 + 3) (loc (135 + 0))) (‖RP (sd s) x z 0 - RP (sd s) x z c‖ ^ 2) -/ exact core3 _ _ _ _ _ b e u
  --> hk : 1 < 2;  a : cen (135 + 1) = 1;  b : kl (1 + 3) (loc (135 + 1)) = 0
  --> e : ∀ i < rn (1 + 3) (kr (1 + 3) (loc (135 + 1))), 0 < rc (1 + 3) (kr (1 + 3) (loc (135 + 1))) i
  --> ⊢ 2 * ((VB (stt ty c) (RP (sd s) x z c)) (PP (stt ty 1) (RP (sd s) x z 1) (loc (135 + 1)))) u ≤ (TB u) u + Dco (stt ty c) (1 + 3) (kr (1 + 3) (loc (135 + 1))) (d 1)
  · rw [← h1]; /-> ⊢ … ≤ (TB u) u + Dco (stt ty c) (1 + 3) (kr (1 + 3) (loc (135 + 1))) (‖RP (sd s) x z 1 - RP (sd s) x z c‖ ^ 2) -/ exact core3 _ _ _ _ _ b e u
def VC (s ty : ℕ) (x z c : ℝ) := c < 1000 → Cert ww (fun y => su s 0 * tw ty 0 * Vf 3 (pt R0 R0) y + su s 1 * tw ty 1 * Vf 4 (pt R0 (sd s)) y + 1 * Vf ty (pt x z) y) c
theorem VC.ite {s ty x z c} {p : Prop} {_ : Decidable p} (h : p → VC s ty x z c) : VC s ty x z (if p then c else 1000) := by
  split_ifs with z; /-> h : p → VC s ty x z✝ c;  z : p  ⊢ VC s ty x z✝ c -/ exacts [h z, fun h => (lt_irrefl _ h).elim]
set_option maxRecDepth 100000 in
set_option maxHeartbeats 2000000 in
theorem vert_ok (FA : Atom.Facts) (FI : Ints.Facts) (FJ : Job.Facts ∧ Omg.Facts) (FV : Vert.Facts) (g s ty x z) (hs : s < cnt 1) : VC s ty x z (vert g s ty x z) := by
  delta vert
  extract_lets -merge +onlyGivenNames V002_d V002_dd V002_v V002_K V002_ux V002_uz V002_X V002_Z V002_Y V002_m3 V002_m V002_mm V002_s1 V002_s2 V002_Sh V002_e0 V002_e V012_d V012_dd V012_v V012_K V012_ux V012_uz V012_X V012_Z V012_Y V012_m3 V012_m V012_mm V012_s1 V012_s2 V012_Sh V012_e0 V012_e V022_d V022_dd V022_v V022_K V022_ux V022_uz V022_X V022_Z V022_Y V022_m3 V022_m V022_mm V022_s1 V022_s2 V022_Sh V022_e0 V022_e V0 V102_d V102_dd V102_v V102_K V102_ux V102_uz V102_X V102_Z V102_Y V102_m3 V102_m V102_mm V102_s1 V102_s2 V102_Sh V102_e0 V102_e V112_d V112_dd V112_v V112_K V112_ux V112_uz V1 … (3868 more characters)
  refine VC.ite fun cc _ => ?_
  have c0 := cc.1; have c1 := cc.2.1; have c2 := cc.2.2.1; have k0 := lt_min_iff.1 cc.2.2.2.2.2
  have hV000 : V000_e s = g_e 3 3 3 0 R0 R0 R0 R0 R0 R0 := rfl
  have hV001 : V001_e s = g_e 3 3 4 0 R0 R0 R0 (sd s) R0 R0 := rfl
  have hV002 : V002_e = g_e 3 3 ty 0 R0 R0 x z R0 R0 := rfl
  have hV011 : V011_e s = g_e 3 4 4 0 R0 (sd s) R0 (sd s) R0 R0 := rfl
  have hV012 : V012_e = g_e 3 4 ty 0 R0 (sd s) x z R0 R0 := rfl
  have hV022 : V022_e = g_e 3 ty ty 0 x z x z R0 R0 := rfl
  have hV0 : ∀ i j, V0 i j = VB (stt ty 0) ((RP (sd s) x z) 0) (Ph (stt ty) (RP (sd s) x z) i) (Ph (stt ty) (RP (sd s) x z) j) := fun i j => nine (fun c e => VB (stt ty 0) ((RP (sd s) x z) 0) (PP (stt ty c) ((RP (sd s) x z) c) (loc i)) (PP (stt ty e) ((RP (sd s) x z) e) (loc j))) (c := cen i) (e := cen j) (Nat.mod_lt _ three_pos) (Nat.mod_lt _ three_pos) (bV FI hV000 _ _) (bV FI hV001 _ _) (bV FI hV002 _ _) (bV' FI hV001 _ _) (bV FI hV011 _ _) (bV FI hV012 _ _) (bV' FI hV002 _ _) (bV' FI hV012 _ _) (bV FI hV022 _ _)
  have hV100 : V100_e s = g_e 4 3 3 0 R0 R0 R0 R0 R0 (sd s) := rfl
  have hV101 : V101_e s = g_e 4 3 4 0 R0 R0 R0 (sd s) R0 (sd s) := rfl
  have hV102 : V102_e = g_e 4 3 ty 0 R0 R0 x z R0 (sd s) := rfl
  have hV111 : V111_e s = g_e 4 4 4 0 R0 (sd s) R0 (sd s) R0 (sd s) := rfl
  have hV112 : V112_e = g_e 4 4 ty 0 R0 (sd s) x z R0 (sd s) := rfl
  have hV122 : V122_e = g_e 4 ty ty 0 x z x z R0 (sd s) := rfl
  have hV1 : ∀ i j, V1 i j = VB (stt ty 1) ((RP (sd s) x z) 1) (Ph (stt ty) (RP (sd s) x z) i) (Ph (stt ty) (RP (sd s) x z) j) := fun i j => nine (fun c e => VB (stt ty 1) ((RP (sd s) x z) 1) (PP (stt ty c) ((RP (sd s) x z) c) (loc i)) (PP (stt ty e) ((RP (sd s) x z) e) (loc j))) (c := cen i) (e := cen j) (Nat.mod_lt _ three_pos) (Nat.mod_lt _ three_pos) (bV FI hV100 _ _) (bV FI hV101 _ _) (bV FI hV102 _ _) (bV' FI hV101 _ _) (bV FI hV111 _ _) (bV FI hV112 _ _) (bV' FI hV102 _ _) (bV' FI hV112 _ _) (bV FI hV122 _ _)
  have hV200 : V200_e = g_e ty 3 3 0 R0 R0 R0 R0 x z := rfl
  have hV201 : V201_e = g_e ty 3 4 0 R0 R0 R0 (sd s) x z := rfl
  have hV202 : V202_e = g_e ty 3 ty 0 R0 R0 x z x z := rfl
  have hV211 : V211_e = g_e ty 4 4 0 R0 (sd s) R0 (sd s) x z := rfl
  have hV212 : V212_e = g_e ty 4 ty 0 R0 (sd s) x z x z := rfl
  have hV222 : V222_e = g_e ty ty ty 0 x z x z x z := rfl
  have hV2 : ∀ i j, V2 i j = VB (stt ty 2) ((RP (sd s) x z) 2) (Ph (stt ty) (RP (sd s) x z) i) (Ph (stt ty) (RP (sd s) x z) j) := fun i j => nine (fun c e => VB (stt ty 2) ((RP (sd s) x z) 2) (PP (stt ty c) ((RP (sd s) x z) c) (loc i)) (PP (stt ty e) ((RP (sd s) x z) e) (loc j))) (c := cen i) (e := cen j) (Nat.mod_lt _ three_pos) (Nat.mod_lt _ three_pos) (bV FI hV200 _ _) (bV FI hV201 _ _) (bV FI hV202 _ _) (bV' FI hV201 _ _) (bV FI hV211 _ _) (bV FI hV212 _ _) (bV' FI hV202 _ _) (bV' FI hV212 _ _) (bV FI hV222 _ _)
  have hMT00 : MT00_e s = g_e 0 3 3 1 R0 R0 R0 R0 R0 R0 := rfl
  have hMT01 : MT01_e s = g_e 0 3 4 1 R0 R0 R0 (sd s) R0 R0 := rfl
  have hMT02 : MT02_e = g_e 0 3 ty 1 R0 R0 x z R0 R0 := rfl
  have hMT11 : MT11_e s = g_e 0 4 4 1 R0 (sd s) R0 (sd s) R0 R0 := rfl
  have hMT12 : MT12_e = g_e 0 4 ty 1 R0 (sd s) x z R0 R0 := rfl
  have hMT22 : MT22_e = g_e 0 ty ty 1 x z x z R0 R0 := rfl
  have hMT : ∀ i j, MT i j = TB (Ph (stt ty) (RP (sd s) x z) i) (Ph (stt ty) (RP (sd s) x z) j) := fun i j => nine (fun c e => TB (PP (stt ty c) ((RP (sd s) x z) c) (loc i)) (PP (stt ty e) ((RP (sd s) x z) e) (loc j))) (c := cen i) (e := cen j) (Nat.mod_lt _ three_pos) (Nat.mod_lt _ three_pos) (bT FI hMT00 _ _) (bT FI hMT01 _ _) (bT FI hMT02 _ _) (bT' FI hMT01 _ _) (bT FI hMT11 _ _) (bT FI hMT12 _ _) (bT' FI hMT02 _ _) (bT' FI hMT12 _ _) (bT FI hMT22 _ _)
  have hMS00 : MS00_e s = g_e 0 3 0 0 R0 R0 R0 R0 R0 R0 := rfl
  have hMS01 : MS01_e s = g_e 0 4 0 0 R0 (sd s) R0 R0 R0 R0 := rfl
  have hMS02 : MS02_e = g_e 0 ty 0 0 x z R0 R0 R0 R0 := rfl
  have hMS10 : MS10_e s = g_e 0 3 1 0 R0 R0 R0 (sd s) R0 R0 := rfl
  have hMS11 : MS11_e s = g_e 0 4 1 0 R0 (sd s) R0 (sd s) R0 R0 := rfl
  have hMS12 : MS12_e = g_e 0 ty 1 0 x z R0 (sd s) R0 R0 := rfl
  have hMS20 : MS20_e = g_e 0 3 2 0 R0 R0 x z R0 R0 := rfl
  have hMS21 : MS21_e = g_e 0 4 2 0 R0 (sd s) x z R0 R0 := rfl
  have hMS22 : MS22_e = g_e 0 ty 2 0 x z x z R0 R0 := rfl
  have hMS : ∀ i j, MS i j = VB 0 0 (Pf (RP (sd s) x z) i) (Ph (stt ty) (RP (sd s) x z) j) := fun i j => nine (fun c e => VB 0 0 (PP c ((RP (sd s) x z) c) (flo i)) (PP (stt ty e) ((RP (sd s) x z) e) (loc j))) (c := fcn i) (e := cen j) (Nat.mod_lt _ three_pos) (Nat.mod_lt _ three_pos) (bS' FI hMS00 _ _) (bS' FI hMS01 _ _) (bS' FI hMS02 _ _) (bS' FI hMS10 _ _) (bS' FI hMS11 _ _) (bS' FI hMS12 _ _) (bS' FI hMS20 _ _) (bS' FI hMS21 _ _) (bS' FI hMS22 _ _)
  have hMF00 : MF00_e s = g_e 0 0 0 0 R0 R0 R0 R0 R0 R0 := rfl
  have hMF01 : MF01_e s = g_e 0 0 1 0 R0 R0 R0 (sd s) R0 R0 := rfl
  have hMF02 : MF02_e = g_e 0 0 2 0 R0 R0 x z R0 R0 := rfl
  have hMF11 : MF11_e s = g_e 0 1 1 0 R0 (sd s) R0 (sd s) R0 R0 := rfl
  have hMF12 : MF12_e = g_e 0 1 2 0 R0 (sd s) x z R0 R0 := rfl
  have hMF22 : MF22_e = g_e 0 2 2 0 x z x z R0 R0 := rfl
  have hMF : ∀ i j, MF i j = VB 0 0 (Pf (RP (sd s) x z) i) (Pf (RP (sd s) x z) j) := fun i j => nine (fun c e => VB 0 0 (PP c ((RP (sd s) x z) c) (flo i)) (PP e ((RP (sd s) x z) e) (flo j))) (c := fcn i) (e := fcn j) (Nat.mod_lt _ three_pos) (Nat.mod_lt _ three_pos) (bS FI hMF00 _ _) (bS FI hMF01 _ _) (bS FI hMF02 _ _) (bS' FI hMF01 _ _) (bS FI hMF11 _ _) (bS FI hMF12 _ _) (bS' FI hMF02 _ _) (bS' FI hMF12 _ _) (bS FI hMF22 _ _)
  have A0 := atom3 (st := stt ty) (R := (RP (sd s) x z)) (N := 135) (nF := 35) FA 0 3 a0_n a0_w a0_r MT V0 a0_y a0_Re a0_G a0_u a0_B a0_G1 a0_G2 a0_N a0_ei a0_Dc a0_t a0_D rfl rfl hMT hV0 (cores FV s ty x z 0 (fun k => if 0 = k then 0 else sd s ^ 2) (by simp [RP, nsq, R0]) (by simp [RP, nsq, R0] <;> ring)) c0 rfl (fun _ => rfl) (fun _ => rfl) (fun _ _ => rfl) (fun _ _ => rfl) (fun _ _ => rfl) (fun _ _ => rfl) (fun _ _ => rfl) (fun _ => rfl) fun _ _ => rfl
  have A1 := atom3 (st := stt ty) (R := (RP (sd s) x z)) (N := 135) (nF := 35) FA 1 4 a1_n a1_w a1_r MT V1 a1_y a1_Re a1_G a1_u a1_B a1_G1 a1_G2 a1_N a1_ei a1_Dc a1_t a1_D rfl rfl hMT hV1 (cores FV s ty x z 1 (fun k => if 1 = k then 0 else sd s ^ 2) (by simp [RP, nsq, R0]) (by simp [RP, nsq, R0] <;> ring)) c1 rfl (fun _ => rfl) (fun _ => rfl) (fun _ _ => rfl) (fun _ _ => rfl) (fun _ _ => rfl) (fun _ _ => rfl) (fun _ _ => rfl) (fun _ => rfl) fun _ _ => rfl
  have A2 := atom3 (st := stt ty) (R := (RP (sd s) x z)) (N := 135) (nF := 35) FA 2 ty a2_n a2_w a2_r MT V2 a2_y a2_Re a2_G a2_u a2_B a2_G1 a2_G2 a2_N a2_ei a2_Dc a2_t a2_D rfl rfl hMT hV2 (cores FV s ty x z 2 (fun k => x ^ 2 + (if k = 0 then z else z - sd s) ^ 2) (by simp [RP, nsq, R0]) (by simp [RP, nsq, R0] <;> ring)) c2 rfl (fun _ => rfl) (fun _ => rfl) (fun _ _ => rfl) (fun _ _ => rfl) (fun _ _ => rfl) (fun _ _ => rfl) (fun _ _ => rfl) (fun _ => rfl) fun _ _ => rfl
  have p1 : PS 1 Z1 := PS.step 0 Z1 _ k0.1 (fun _ _ => rfl) (PS0 _)
  have k1 := lt_min_iff.1 k0.2
  have p2 : PS 2 Z2 := PS.step 1 Z2 Z1 k1.1 (fun _ _ => rfl) p1
  have k2 := lt_min_iff.1 k1.2
  have p3 : PS 3 Z3 := PS.step 2 Z3 Z2 k2.1 (fun _ _ => rfl) p2
  have k3 := lt_min_iff.1 k2.2
  have p4 : PS 4 Z4 := PS.step 3 Z4 Z3 k3.1 (fun _ _ => rfl) p3
  have k4 := lt_min_iff.1 k3.2
  have p5 : PS 5 Z5 := PS.step 4 Z5 Z4 k4.1 (fun _ _ => rfl) p4
  have k5 := lt_min_iff.1 k4.2
  … (256 more lines like those above)
  have p134 : PS 134 Z134 := PS.step 133 Z134 Z133 k133.1 (fun _ _ => rfl) p133
  have k134 := k133.2
  have p135 : PS 135 Z135 := PS.step 134 Z135 Z134 k134 (fun _ _ => rfl) p134
  exact asm (K := vK g) th MT MS MF (vph g) R1 Rf Q1 Q0 QX Q2 Q3 Z135 (job_two FI FJ hs x z (vsh g)) (by decide) A0 A1 A2 cc.2.2.2.1 cc.2.2.2.2.1 p135 hMT hMS hMF (fun _ _ => rfl) (fun _ _ => rfl) (fun _ _ => rfl) (fun _ _ => rfl) (fun _ _ => rfl) rfl (fun _ _ => rfl) (fun _ _ => rfl) (fun _ _ => rfl)
end LB
end
end

-- Module Geo
def Geo.Facts : Prop :=
  (∀ «g» : ℕ, «g» < (Numerics.«cnt» (4 : ℕ)) → (((Numerics.«gS» «g») < (Numerics.«cnt» (1 : ℕ))) ∧ (((Numerics.«gVal» «g») < (1000 : ℝ)) ∧ (∀ «c» : ℕ, «c» < (2 : ℕ) → (((Numerics.«su» (Numerics.«gS» «g») «c») = (0 : ℝ)) ∨ ((Numerics.«su» (Numerics.«gS» «g») «c») = (1 : … (the rest restates the numerics in Lean)
section
noncomputable section
namespace LB
open QM MeasureTheory Finset Numerics
set_option maxHeartbeats 200000
def AA (s c : ℕ) := pt 0 (gZc s c)
def Pt (s : ℕ) (X : Space) (e : ℝ) := (∀ c < 2, su s c = 0 ∨ X ≠ AA s c) → ∃ c, CertLe (fun y => su s 0 * Vf 3 (AA s 0) y + su s 1 * Vf 4 (AA s 1) y + pa 2 ‖y - X‖) c ∧ e ≤ ∑ k ∈ range 2, su s k * pr k 2 ‖X - AA s k‖ - c / 1.0002
def W0 (s a : ℕ) (y : Space) := su s 0 * tw a 0 * Vf 3 (AA s 0) y + su s 1 * tw a 1 * Vf 4 (AA s 1) y
@[fun_prop] theorem W0_c (s a) : Continuous (W0 s a) := by unfold W0; /-> ⊢ Continuous fun y => su s 0 * tw a 0 * Vf 3 (AA s 0) y + su s 1 * tw a 1 * Vf 4 (AA s 1) y -/ fun_prop
theorem AA0 (s) : AA s 0 = pt 0 0 := by simp [AA, gZc]
theorem AA1 (s) : AA s 1 = pt 0 (sd s) := by simp [AA, gZc]
structure GF : Prop where
  p : Pot.Facts
  g : Geo.Facts
  v : ∀ g s ty x z, s < cnt 1 → VC s ty x z (vert g s ty x z)
theorem gcert (F : GF) {g} (h : g < cnt 4) : Cert ww (fun y => W0 (gS g) (gY g) y + Vq (gY g) (‖y - pt (gX g) (gZ g)‖ ^ 2)) (gVal g) ∧ ∀ c < 2, su (gS g) c = 0 ∨ su (gS g) c = 1 := by
  obtain ⟨a, b, c⟩ := F.g.1 g h
  --> a : gS g < cnt 1;  b : gVal g < 1000;  c : ∀ c < 2, su (gS g) c = 0 ∨ su (gS g) c = 1
  have := F.v g (gS g) (gY g) (gX g) (gZ g) a
  --> this : VC (gS g) (gY g) (gX g) (gZ g) (vert g (gS g) (gY g) (gX g) (gZ g))
  rw [← gVal] at this
  --> this : VC (gS g) (gY g) (gX g) (gZ g) (gVal g)
  refine ⟨?_, by simpa using c⟩
  --> ⊢ Cert ww (fun y => W0 (gS g) (gY g) y + Vq (gY g) (‖y - pt (gX g) (gZ g)‖ ^ 2)) (gVal g)
  simpa only [W0, AA0, AA1, R0, Nat.cast_zero, Nat.cast_one, one_mul, Vf_q (gY g)] using this (by simpa using b)
theorem fin1 (F : GF) {s a : ℕ} {X : Space} {c : ℝ} (h5 : 5 ≤ a) (ha : a < cnt 3) (u : ∀ c < 2, su s c = 0 ∨ su s c = 1) (d : ∀ c < 2, su s c = 0 ∨ pD a c ≤ ‖X - AA s c‖)
    (h : Cert ww (fun y => W0 s a y + Vq a (‖y - X‖ ^ 2 + ph a ^ 2 / 2)) c) : CertLe (fun y => su s 0 * Vf 3 (AA s 0) y + su s 1 * Vf 4 (AA s 1) y + pa 2 ‖y - X‖) (c + gEx a) := by
  obtain ⟨w0, w1, l⟩ := (F.g.2.1 a ha).resolve_left (by omega)
  --> w0 : pw a 0 = tw a 0;  w1 : pw a 1 = tw a 1
  --> l : pth a = 0 ∨ gLone a < cnt 4 ∧ su (gS (gLone a)) 0 = 0 ∧ su (gS (gLone a)) 1 = 0 ∧ gY (gLone a) = pl a
  rw [gEx, ← add_assoc]; push_cast at l ⊢
  --> ⊢ CertLe … ((c + if pth a = 0 then 0 else gVal (gLone a)) + 10 * pkap a)
  have k : ∀ c < 2, su s c = 0 ∨ su s c = 1 ∧ pD a c ≤ ‖X - AA s c‖ := fun c hc => or_and_left.2 ⟨u c hc, d c hc⟩
  refine typ F.p h5 ha (k 0 two_pos) (k 1 one_lt_two) ⟨fun q => by rw [if_pos q], fun q => ?_⟩ (by rw [w0, w1]; /-> ⊢ Cert ww (fun y => su s 0 * tw a 0 * Vf 3 (AA s 0) y + su s 1 * tw a 1 * Vf 4 (AA s 1) y + Vq a (‖y - X‖ ^ 2 + ph a ^ 2 / 2)) c -/ exact h)
  --> q : pth a ≠ 0  ⊢ Cert ww (fun y => Vq (pl a) (‖y‖ ^ 2)) (if pth a = 0 then 0 else gVal (gLone a))
  obtain ⟨l1, l2, l3, l4⟩ := l.resolve_left q
  --> l1 : gLone a < cnt 4;  l2 : su (gS (gLone a)) 0 = 0;  l3 : su (gS (gLone a)) 1 = 0
  --> l4 : gY (gLone a) = pl a
  rw [if_neg q]
  --> ⊢ Cert ww (fun y => Vq (pl a) (‖y‖ ^ 2)) (gVal (gLone a))
  simpa only [W0, l2, l3, l4, zero_mul, zero_add, sub_neg_eq_add, add_sub_cancel_right] using (gcert F l1).1.shift (-pt (gX (gLone a)) (gZ (gLone a)))
theorem far (F : GF) {g} (h : g < cnt 4) (h5 : 5 ≤ gY g) (ha : gY g < cnt 3) {X : Space} (p : ∀ c < 2, 0 < pD (gY g) c) (d : ∀ c < 2, su (gS g) c = 0 ∨ pD (gY g) c ≤ ‖X - AA (gS g) c‖) {e} (l : e ≤ gFar g) : Pt (gS g) X e := fun _ => by
  --> ⊢ ∃ c, CertLe (fun y => su (gS g) 0 * Vf 3 (AA (gS g) 0) y + su (gS g) 1 * Vf 4 (AA (gS g) 1) y + pa 2 ‖y - X‖) c ∧ e ≤ ∑ k ∈ range 2, su (gS g) k * pr k 2 ‖X - AA (gS g) k‖ - c / 1.0002
  obtain ⟨C, u⟩ := gcert F h
  --> C : Cert ww (fun y => W0 (gS g) (gY g) y + Vq (gY g) (‖y - pt (gX g) (gZ g)‖ ^ 2)) (gVal g)
  --> u : ∀ c < 2, su (gS g) c = 0 ∨ su (gS g) c = 1
  refine ⟨_, fin1 F h5 ha u d (C.mono (Vq (gY g) 0) (Vq_nn _ _) (by fun_prop) (fun y => ?_) le_rfl), l.trans ?_⟩
  --> y : Space
  --> ⊢ W0 (gS g) (gY g) y + Vq (gY g) (‖y - X‖ ^ 2 + ph (gY g) ^ 2 / 2) ≤ W0 (gS g) (gY g) y + Vq (gY g) (‖y - pt (gX g) (gZ g)‖ ^ 2) + Vq (gY g) 0
  · linarith [Vq_nn (gY g) (‖y - pt (gX g) (gZ g)‖ ^ 2), Vq_anti (gY g) (by positivity : 0 ≤ ‖y - X‖ ^ 2 + ph (gY g) ^ 2 / 2)]
  --> ⊢ gFar g ≤ … - (gVal g + 10 * Vq (gY g) 0 + gEx (gY g)) / 1.0002
  have k : ∀ c < 2, su (gS g) c * gCr c (pD (gY g) c) ≤ su (gS g) c * pr c 2 ‖X - AA (gS g) c‖ := fun c hc => by
    --> c : ℕ;  hc : c < 2  ⊢ su (gS g) c * gCr c (pD (gY g) c) ≤ su (gS g) c * pr c 2 ‖X - AA (gS g) c‖
    rcases or_and_left.2 ⟨u c hc, d c hc⟩ with q | ⟨q, r⟩; /-> q : su (gS g) c = 0 -/ simp [q]
    --> q : su (gS g) c = 1;  r : pD (gY g) c ≤ ‖X - AA (gS g) c‖
    simpa [q, gCr, cZ2] using crude c 2 (p c hc) r
  simp only [gFar, sum_range_succ, sum_range_zero]; push_cast; /-> ⊢ su (gS g) 0 * gCr 0 (pD (gY g) 0) + su (gS g) 1 * gCr 1 (pD (gY g) 1) - … ≤ 0 + su (gS g) 0 * pr 0 2 ‖X - AA (gS g) 0‖ + su (gS g) 1 * pr 1 2 ‖X - AA (gS g) 1‖ - (gVal g + 10 * Vq (gY g) 0 + gEx (gY g)) / 1.0002 -/ linarith [k 0 two_pos, k 1 one_lt_two]
theorem node (F : GF) (n : ℕ) : ∀ k < cnt 5, cnt 5 ≤ k + n → ∀ x z, nB k 0 ≤ x → x ≤ nB k 1 → nB k 2 ≤ z → z ≤ nB k 3 → Pt (nS k) (pt x z) (sE (nS k)) := by
  induction n with
  --> ⊢ ∀ k < cnt 5, cnt 5 ≤ k + 0 → …
  | zero => intro k a b; /-> k : ℕ;  a : k < cnt 5;  b : cnt 5 ≤ k + 0 -/ omega
  | succ n ih =>
  --> ih : ∀ k < cnt 5, cnt 5 ≤ k + n → ∀ (x z : ℝ), nB k 0 ≤ x → x ≤ nB k 1 → nB k 2 ≤ z → z ≤ nB k 3 → Pt (nS k) (pt x z) (sE (nS k))
  --> ⊢ ∀ k < cnt 5, cnt 5 ≤ k + (n + 1) → …
  intro k hk hn x z x0 x1 z0 z1
  --> k : ℕ;  hk : k < cnt 5;  hn : cnt 5 ≤ k + (n + 1);  x z : ℝ;  x0 : nB k 0 ≤ x;  x1 : x ≤ nB k 1
  --> z0 : nB k 2 ≤ z;  z1 : z ≤ nB k 3
  obtain ⟨-, -, f1, f2, f3, f4, -⟩ := F.g
  --> f1 : ∀ k < cnt 5, 1 < nK k ∨ (∀ i < 2, k < nC k i ∧ nC k i < cnt 5 ∧ nS (nC k i) = nS k ∧ nB (nC k i) (2 - 2 * nK k) = nB k (2 - 2 * nK k) ∧ nB (nC k i) (3 - 2 * nK k) = nB k (3 - 2 * nK k)) ∧ nB (nC k 0) (2 * nK k) = nB k (2 * nK k) ∧ nB (nC k 0) (2 * nK k + 1) = nB (nC k 1) (2 * nK k) ∧ nB (nC k 1) (2 * nK k + 1) = nB k (2 * nK k + 1)
  --> f2 : ∀ k < cnt 5, nK k < 2 ∨ 0 ≤ nB k 0 ∧ 5 ≤ gY (nC k 0) ∧ gY (nC k 0) < cnt 3 ∧ (∀ i < 4, nC k i < cnt 4 ∧ gS (nC k i) = nS k ∧ gY (nC k i) = gY (nC k 0)) ∧ ∀ c < 2, (su (nS k) c = 0 ∨ pD (gY (nC k 0)) c ^ 2 ≤ gDi k (gZc (nS k) c)) ∧ (0 < nR k c ∨ nR k c = 0 ∧ 0 < pD (gY (nC k 0)) c)
  --> f3 : ∀ k < cnt 5, nK k ≠ 2 ∨ nR k 0 = 0 ∧ nR k 1 = 0 ∧ sE (nS k) ≤ gFar (nC k 0)
  --> f4 : ∀ k < cnt 5, nK k < 3 ∨ gX (nC k 1) = gX (nC k 3) ∧ gZ (nC k 1) = gZ (nC k 0) ∧ gX (nC k 2) = gX (nC k 0) ∧ gZ (nC k 2) = gZ (nC k 3) ∧ gX (nC k 0) ≤ nB k 0 ∧ nB k 1 ≤ gX (nC k 3) ∧ gZ (nC k 0) ≤ nB k 2 ∧ nB k 3 ≤ gZ (nC k 3) ∧ (gX (nC k 3) - gX (nC k 0)) ^ 2 + (gZ (nC k 3) - gZ (nC k 0)) ^ 2 ≤ 2 * ph (gY (nC k 0)) ^ 2 ∧ ∀ i < 4, sE (nS k) ≤ gVe k (gY (nC k 0)) (nC k i)
  rcases lt_or_ge (nK k) 2 with q | q
  --> q : nK k < 2
  · obtain ⟨a, b, c, d⟩ := (f1 k hk).resolve_left (by omega)
    --> a : ∀ i < 2, k < nC k i ∧ nC k i < cnt 5 ∧ nS (nC k i) = nS k ∧ nB (nC k i) (2 - 2 * nK k) = nB k (2 - 2 * nK k) ∧ nB (nC k i) (3 - 2 * nK k) = nB k (3 - 2 * nK k)
    --> b : nB (nC k 0) (2 * nK k) = nB k (2 * nK k);  c : nB (nC k 0) (2 * nK k + 1) = nB (nC k 1) (2 * nK k)
    --> d : nB (nC k 1) (2 * nK k + 1) = nB k (2 * nK k + 1)
    obtain ⟨a1, a2, a3, a4, a5⟩ := a 0 two_pos; obtain ⟨b1, b2, b3, b4, b5⟩ := a 1 one_lt_two
    --> a1 : k < nC k 0;  a2 : nC k 0 < cnt 5;  a3 : nS (nC k 0) = nS k
    --> a4 : nB (nC k 0) (2 - 2 * nK k) = nB k (2 - 2 * nK k)
    --> a5 : nB (nC k 0) (3 - 2 * nK k) = nB k (3 - 2 * nK k);  b1 : k < nC k 1;  b2 : nC k 1 < cnt 5
    --> b3 : nS (nC k 1) = nS k;  b4 : nB (nC k 1) (2 - 2 * nK k) = nB k (2 - 2 * nK k)
    --> b5 : nB (nC k 1) (3 - 2 * nK k) = nB k (3 - 2 * nK k)
    have A := ih _ a2 (by omega) x z; have B := ih _ b2 (by omega) x z
    --> A : nB (nC k 0) 0 ≤ x → x ≤ nB (nC k 0) 1 → nB (nC k 0) 2 ≤ z → z ≤ nB (nC k 0) 3 → Pt (nS (nC k 0)) (pt x z) (sE (nS (nC k 0)))
    --> B : nB (nC k 1) 0 ≤ x → x ≤ nB (nC k 1) 1 → nB (nC k 1) 2 ≤ z → z ≤ nB (nC k 1) 3 → Pt (nS (nC k 1)) (pt x z) (sE (nS (nC k 1)))
    rw [a3] at A; rw [b3] at B
    --> A : nB (nC k 0) 0 ≤ x → x ≤ nB (nC k 0) 1 → nB (nC k 0) 2 ≤ z → z ≤ nB (nC k 0) 3 → Pt (nS k) (pt x z) (sE (nS k))
    --> B : nB (nC k 1) 0 ≤ x → x ≤ nB (nC k 1) 1 → nB (nC k 1) 2 ≤ z → z ≤ nB (nC k 1) 3 → Pt (nS k) (pt x z) (sE (nS k))
    obtain e | e : nK k = 0 ∨ nK k = 1 := by omega
    all_goals simp only [e, mul_zero, mul_one, Nat.reduceSub, Nat.reduceAdd, Nat.sub_zero, Nat.sub_self] at a4 a5 b4 b5 b c d; rw [a4, a5, b, c] at A; rw [b4, b5, d] at B
    --> A : nB k 0 ≤ x → x ≤ nB (nC k 1) 0 → nB k 2 ≤ z → z ≤ nB k 3 → Pt (nS k) (pt x z) (sE (nS k))
    --> B : nB (nC k 1) 0 ≤ x → x ≤ nB k 1 → nB k 2 ≤ z → z ≤ nB k 3 → Pt (nS k) (pt x z) (sE (nS k))
    --> a4 : nB (nC k 0) 2 = nB k 2;  a5 : nB (nC k 0) 3 = nB k 3;  b4 : nB (nC k 1) 2 = nB k 2
    --> b5 : nB (nC k 1) 3 = nB k 3;  b : nB (nC k 0) 0 = nB k 0;  c : nB (nC k 0) 1 = nB (nC k 1) 0
    --> d : nB (nC k 1) 1 = nB k 1
    · exact (le_total _ _).elim (fun h => A x0 h z0 z1) fun h => B h x1 z0 z1
    --> A : nB k 0 ≤ x → x ≤ nB k 1 → nB k 2 ≤ z → z ≤ nB (nC k 1) 2 → Pt (nS k) (pt x z) (sE (nS k))
    --> B : nB k 0 ≤ x → x ≤ nB k 1 → nB (nC k 1) 2 ≤ z → z ≤ nB k 3 → Pt (nS k) (pt x z) (sE (nS k))
    --> e : nK k = 1;  a4 : nB (nC k 0) 0 = nB k 0;  a5 : nB (nC k 0) 1 = nB k 1;  b4 : nB (nC k 1) 0 = nB k 0
    --> b5 : nB (nC k 1) 1 = nB k 1;  b : nB (nC k 0) 2 = nB k 2;  c : nB (nC k 0) 3 = nB (nC k 1) 2
    --> d : nB (nC k 1) 3 = nB k 3
    · exact (le_total _ _).elim (fun h => A x0 x1 z0 h) fun h => B x0 x1 h z1
  --> q : 2 ≤ nK k
  obtain ⟨n0, h5, ha, G, D⟩ := (f2 k hk).resolve_left (by omega)
  --> n0 : 0 ≤ nB k 0;  h5 : 5 ≤ gY (nC k 0);  ha : gY (nC k 0) < cnt 3
  --> G : ∀ i < 4, nC k i < cnt 4 ∧ gS (nC k i) = nS k ∧ gY (nC k i) = gY (nC k 0)
  --> D : ∀ c < 2, (su (nS k) c = 0 ∨ pD (gY (nC k 0)) c ^ 2 ≤ gDi k (gZc (nS k) c)) ∧ (0 < nR k c ∨ nR k c = 0 ∧ 0 < pD (gY (nC k 0)) c)
  have f3 := f3 k hk; have f4 := f4 k hk
  --> f3 : nK k ≠ 2 ∨ nR k 0 = 0 ∧ nR k 1 = 0 ∧ sE (nS k) ≤ gFar (nC k 0)
  --> f4 : nK k < 3 ∨ gX (nC k 1) = gX (nC k 3) ∧ gZ (nC k 1) = gZ (nC k 0) ∧ gX (nC k 2) = gX (nC k 0) ∧ gZ (nC k 2) = gZ (nC k 3) ∧ gX (nC k 0) ≤ nB k 0 ∧ nB k 1 ≤ gX (nC k 3) ∧ gZ (nC k 0) ≤ nB k 2 ∧ nB k 3 ≤ gZ (nC k 3) ∧ (gX (nC k 3) - gX (nC k 0)) ^ 2 + (gZ (nC k 3) - gZ (nC k 0)) ^ 2 ≤ 2 * ph (gY (nC k 0)) ^ 2 ∧ ∀ i < 4, sE (nS k) ≤ gVe k (gY (nC k 0)) (nC k i)
  clear f1 f2 ih; push_cast at n0 D f3 f4
  obtain ⟨g0, s0, -⟩ := G 0 (by omega)
  --> g0 : nC k 0 < cnt 4;  s0 : gS (nC k 0) = nS k
  have d : ∀ c < 2, su (nS k) c = 0 ∨ pD (gY (nC k 0)) c ≤ ‖pt x z - AA (nS k) c‖ := fun c hc => (D c hc).1.imp_right fun h => by
    --> c : ℕ;  hc : c < 2;  h : pD (gY (nC k 0)) c ^ 2 ≤ gDi k (gZc (nS k) c)
    --> ⊢ pD (gY (nC k 0)) c ≤ ‖pt x z - AA (nS k) c‖
    refine le_of_sq_le_sq' (h.trans ?_) (norm_nonneg _)
    --> ⊢ gDi k (gZc (nS k) c) ≤ ‖pt x z - AA (nS k) c‖ ^ 2
    rw [AA, npt, gDi, sub_zero, ← sq_abs (z - _)]; push_cast
    --> ⊢ nB k 0 ^ 2 + max 0 (max (nB k 2 - gZc (nS k) c) (gZc (nS k) c - nB k 3)) ^ 2 ≤ x ^ 2 + |z - gZc (nS k) c| ^ 2
    exact add_le_add (pow_le_pow_left₀ n0 x0 2) (pow_le_pow_left₀ (le_max_left _ _) (max_le (abs_nonneg _) (max_le (by linarith [le_abs_self (z - gZc (nS k) c)]) (by linarith [neg_le_abs (z - gZc (nS k) c)]))) 2)
  by_cases e : nK k = 2
  --> e : nK k = 2
  · obtain ⟨r0, r1, l⟩ := f3.resolve_left (not_not.2 e)
    --> r0 : nR k 0 = 0;  r1 : nR k 1 = 0;  l : sE (nS k) ≤ gFar (nC k 0)
    have := far F g0 h5 ha (X := pt x z) (fun c hc => ((D c hc).2.resolve_left (by interval_cases c <;> simp [r0, r1])).2) (by rw [s0]; exact d) l
    --> this : Pt (gS (nC k 0)) (pt x z) (sE (nS k))
    rwa [s0] at this
  --> e : ¬nK k = 2
  obtain ⟨e1, e2, e3, e4, l1, l2, l3, l4, hh, V⟩ := f4.resolve_left (by omega)
  --> e1 : gX (nC k 1) = gX (nC k 3);  e2 : gZ (nC k 1) = gZ (nC k 0);  e3 : gX (nC k 2) = gX (nC k 0)
  --> e4 : gZ (nC k 2) = gZ (nC k 3);  l1 : gX (nC k 0) ≤ nB k 0;  l2 : nB k 1 ≤ gX (nC k 3)
  --> l3 : gZ (nC k 0) ≤ nB k 2;  l4 : nB k 3 ≤ gZ (nC k 3)
  --> hh : (gX (nC k 3) - gX (nC k 0)) ^ 2 + (gZ (nC k 3) - gZ (nC k 0)) ^ 2 ≤ 2 * ph (gY (nC k 0)) ^ 2
  --> V : ∀ i < 4, sE (nS k) ≤ gVe k (gY (nC k 0)) (nC k i)
  have u := (gcert F g0).2; rw [s0] at u
  --> u : ∀ c < 2, su (nS k) c = 0 ∨ su (nS k) c = 1
  clear f3 f4; generalize gY (nC k 0) = a at *
  --> f3 : ∀ k < cnt 5, nK k ≠ 2 ∨ nR k 0 = 0 ∧ nR k 1 = 0 ∧ sE (nS k) ≤ gFar (nC k 0);  f4 : ∀ k < cnt 5, …
  --> a : ℕ;  h5 : 5 ≤ a;  ha : a < cnt 3
  --> G : ∀ i < 4, nC k i < cnt 4 ∧ gS (nC k i) = nS k ∧ gY (nC k i) = a
  --> D : ∀ c < 2, (su (nS k) c = 0 ∨ pD a c ^ 2 ≤ gDi k (gZc (nS k) c)) ∧ (0 < nR k c ∨ nR k c = 0 ∧ 0 < pD a c)
  --> d : ∀ c < 2, su (nS k) c = 0 ∨ pD a c ≤ ‖pt x z - AA (nS k) c‖
  --> hh : (gX (nC k 3) - gX (nC k 0)) ^ 2 + (gZ (nC k 3) - gZ (nC k 0)) ^ 2 ≤ 2 * ph a ^ 2
  --> V : ∀ i < 4, sE (nS k) ≤ gVe k a (nC k i)
  have S : ∀ i < 4, St (W0 (nS k) a) a (fun c u => su (nS k) c * GG c (nR k c) (pD a c) (ph a ^ 2 / 2) u) (AA (nS k)) (sE (nS k) + gEx a / 1.0002) (pt (gX (nC k i)) (gZ (nC k i))) 0 := fun i hi => by
    --> i : ℕ;  hi : i < 4
    --> ⊢ St (W0 (nS k) a) a (fun c u => su (nS k) c * GG c (nR k c) (pD a c) (ph a ^ 2 / 2) u) (AA (nS k)) (sE (nS k) + gEx a / 1.0002) (pt (gX (nC k i)) (gZ (nC k i))) 0
    obtain ⟨g1, g2, g3⟩ := G i hi
    --> g1 : nC k i < cnt 4;  g2 : gS (nC k i) = nS k;  g3 : gY (nC k i) = a
    refine ⟨gVal (nC k i), by simpa only [g2, g3, add_zero] using (gcert F g1).1, ?_⟩
    --> ⊢ sE (nS k) + gEx a / 1.0002 ≤ ∑ k_1 ∈ range 2, … k_1 (‖AA (nS k) k_1 - pt (gX (nC k i)) (gZ (nC k i))‖ ^ 2 + 0) - gVal (nC k i) / 1.0002
    have v := V i hi; rw [gVe, add_div, ← sub_sub, le_sub_iff_add_le] at v
    --> v : sE (nS k) + gEx a / 1.0002 ≤ ∑ c ∈ range 2, su (nS k) c * gPr c (nR k c) (pD a c) (ph a ^ 2 / 2) (gX (nC k i) ^ 2 + (gZ (nC k i) - gZc (nS k) c) ^ 2) - gVal (nC k i) / 1.0002
    refine v.trans (sub_le_sub_right (sum_le_sum fun c hc => mul_le_mul_of_nonneg_left ?_ (by rcases u c (mem_range.1 hc) with q | q <;> simp [q])) _)
    --> c : ℕ;  hc : c ∈ range 2
    --> ⊢ gPr c (nR k c) (pD a c) (ph a ^ 2 / 2) (gX (nC k i) ^ 2 + (gZ (nC k i) - gZc (nS k) c) ^ 2) ≤ GG c (nR k c) (pD a c) (ph a ^ 2 / 2) (‖AA (nS k) c - pt (gX (nC k i)) (gZ (nC k i))‖ ^ 2 + 0)
    rw [norm_sub_rev, AA, npt, add_zero, sub_zero, gPr, GG, gCr]; push_cast; split_ifs; /-> h✝ : nR k c = 0  ⊢ cZ c * (1 - 1 / 0.974) / pD a c ≤ cZ c * (1 - 1 / 0.974) / pD a c -/ exact le_rfl
    --> h✝ : ¬nR k c = 0  ⊢ (long)
    have n := cnn_nn c 2
    --> hn : cnt 5 ≤ k + (n✝ + 1);  n : 0 ≤ cnn c 2  ⊢ (long)
    refine mul_le_mul_of_nonneg_left (sub_le_sub_left (mul_le_mul_of_nonneg_left (boys_sh (le_max_right _ _) ?_) (by positivity)) _) (cZ_pos' c).le
    --> ⊢ max (cnn c 2 ^ 2 * (gX (nC k i) ^ 2 + (gZ (nC k i) - gZc (nS k) c) ^ 2 - ph a ^ 2 / 2)) 0 ≤ cnn c 2 ^ 2 * (gX (nC k i) ^ 2 + (gZ (nC k i) - gZc (nS k) c) ^ 2 - ph a ^ 2 / 2) + max (-(cnn c 2 ^ 2 * (gX (nC k i) ^ 2 + (gZ (nC k i) - gZc (nS k) c) ^ 2 - ph a ^ 2 / 2))) 0
    generalize cnn c 2 ^ 2 * _ = w
    --> w : ℝ  ⊢ max w 0 ≤ w + max (-w) 0
    exact max_le (by linarith [le_max_right (-w) 0]) (by linarith [le_max_left (-w) 0])
  have S1 := S 1 (by omega); have S2 := S 2 (by omega); rw [e1, e2] at S1; rw [e3, e4] at S2
  --> S1 : St (W0 (nS k) a) a (fun c u => su (nS k) c * GG c (nR k c) (pD a c) (ph a ^ 2 / 2) u) (AA (nS k)) (sE (nS k) + gEx a / 1.0002) (pt (gX (nC k 3)) (gZ (nC k 0))) 0
  --> S2 : St (W0 (nS k) a) a (fun c u => su (nS k) c * GG c (nR k c) (pD a c) (ph a ^ 2 / 2) u) (AA (nS k)) (sE (nS k) + gEx a / 1.0002) (pt (gX (nC k 0)) (gZ (nC k 3))) 0
  obtain ⟨σ, p0, p1, c, C, l⟩ := St.box (W0_c _ _) (fun c hc => by
    --> c : ℕ;  hc : c < 2  ⊢ Cv fun u => -(su (nS k) c * GG c (nR k c) (pD a c) (ph a ^ 2 / 2) u)
    rcases u c hc with q | q; simp [q, Cv]; simpa only [q, one_mul] using GG_cv _ _ _ _) (S 0 (by omega)) S1 S2 (S 3 (by omega)) (l1.trans x0) (x1.trans l2) (l3.trans z0) (z1.trans l4)
  --> σ : ℝ;  p0 : 0 ≤ σ;  p1 : 4 * σ ≤ (gX (nC k 3) - gX (nC k 0)) ^ 2 + (gZ (nC k 3) - gZ (nC k 0)) ^ 2
  --> c : ℝ;  C : Cert ww (fun y => W0 (nS k) a y + Vq a (‖y - pt x z‖ ^ 2 + σ)) c
  --> l : sE (nS k) + gEx a / 1.0002 ≤ ∑ k_1 ∈ range 2, (fun c u => su (nS k) c * GG c (nR k c) (pD a c) (ph a ^ 2 / 2) u) k_1 (‖AA (nS k) k_1 - pt x z‖ ^ 2 + σ) - c / 1.0002
  have p2 : σ ≤ ph a ^ 2 / 2 := by linarith
  intro ne
  --> ne : ∀ c < 2, su (nS k) c = 0 ∨ pt x z ≠ AA (nS k) c
  --> ⊢ ∃ c, CertLe (fun y => su (nS k) 0 * Vf 3 (AA (nS k) 0) y + su (nS k) 1 * Vf 4 (AA (nS k) 1) y + pa 2 ‖y - pt x z‖) c ∧ sE (nS k) ≤ ∑ k_1 ∈ range 2, su (nS k) k_1 * pr k_1 2 ‖pt x z - AA (nS k) k_1‖ - c / 1.0002
  refine ⟨_, fin1 F h5 ha u d (C.mono 0 le_rfl (by fun_prop) (fun y => ?_) le_rfl), ?_⟩
  --> y : Space
  --> ⊢ W0 (nS k) a y + Vq a (‖y - pt x z‖ ^ 2 + ph a ^ 2 / 2) ≤ W0 (nS k) a y + Vq a (‖y - pt x z‖ ^ 2 + σ) + 0
  · linarith [Vq_anti a (by linarith : ‖y - pt x z‖ ^ 2 + σ ≤ ‖y - pt x z‖ ^ 2 + ph a ^ 2 / 2)]
  --> ⊢ sE (nS k) ≤ ∑ k_1 ∈ range 2, su (nS k) k_1 * pr k_1 2 ‖pt x z - AA (nS k) k_1‖ - (c + 10 * 0 + gEx a) / 1.0002
  have K : ∀ c < 2, su (nS k) c * GG c (nR k c) (pD a c) (ph a ^ 2 / 2) (‖AA (nS k) c - pt x z‖ ^ 2 + σ) ≤ su (nS k) c * pr c 2 ‖pt x z - AA (nS k) c‖ := fun c hc => by
    --> C : Cert ww (fun y => W0 (nS k) a y + Vq a (‖y - pt x z‖ ^ 2 + σ)) c✝
    --> l : sE (nS k) + gEx a / 1.0002 ≤ … - c✝ / 1.0002;  c : ℕ;  hc : c < 2
    --> ⊢ su (nS k) c * GG c (nR k c) (pD a c) (ph a ^ 2 / 2) (‖AA (nS k) c - pt x z‖ ^ 2 + σ) ≤ su (nS k) c * pr c 2 ‖pt x z - AA (nS k) c‖
    by_cases q : su (nS k) c = 0; /-> q : su (nS k) c = 0 -/ simp [q]
    --> q : ¬su (nS k) c = 0
    rw [(u c hc).resolve_left q, one_mul, one_mul, norm_sub_rev]
    --> ⊢ GG c (nR k c) (pD a c) (ph a ^ 2 / 2) (‖pt x z - AA (nS k) c‖ ^ 2 + σ) ≤ pr c 2 ‖pt x z - AA (nS k) c‖
    exact GG_le c (norm_pos_iff.2 (sub_ne_zero.2 ((ne c hc).resolve_left q))) p0 p2 ((d c hc).resolve_left q) (D c hc).2
  simp only [sum_range_succ, sum_range_zero] at l ⊢; simp only [dk, ds] at l ⊢; /-> l : sE (nS k) + 5000 / 5001 * gEx a ≤ 0 + su (nS k) 0 * GG 0 (nR k 0) (pD a 0) (ph a ^ 2 / 2) (‖AA (nS k) 0 - pt x z‖ ^ 2 + σ) + su (nS k) 1 * GG 1 (nR k 1) (pD a 1) (ph a ^ 2 / 2) (‖AA (nS k) 1 - pt x z‖ ^ 2 + σ) - 5000 / 5001 * c  ⊢ sE (nS k) ≤ 0 + su (nS k) 0 * pr 0 2 ‖pt x z - AA (nS k) 0‖ + su (nS k) 1 * pr 1 2 ‖pt x z - AA (nS k) 1‖ - 5000 / 5001 * (c + 10 * 0 + gEx a) -/ linarith [K 0 two_pos, K 1 one_lt_two]
theorem slice (F : GF) {s} (hs : s < cnt 6 + 2) : 0 < sd s ∧ (∀ x z, 0 ≤ x → Pt s (pt x z) (sE s)) ∧ ∀ X, (∀ c < 2, su s c = 0 ∨ pD (gY (sFar s)) c ≤ ‖X - AA s c‖) → Pt s X (gFar (sFar s)) := by
  have := F.g.2.2.2.2.2.2.1 s hs; push_cast at this
  --> this : sRoot s < cnt 5 ∧ nS (sRoot s) = s ∧ nB (sRoot s) 0 = 0 ∧ nB (sRoot s) 1 = 64 ∧ nB (sRoot s) 2 = -32 ∧ nB (sRoot s) 3 = 32 ∧ 0 < sd s ∧ sd s ≤ 16 ∧ sFar s < cnt 4 ∧ gS (sFar s) = s ∧ 5 ≤ gY (sFar s) ∧ gY (sFar s) < cnt 3 ∧ sE s ≤ gFar (sFar s) ∧ ∀ c < 2, 0 < pD (gY (sFar s)) c ∧ pD (gY (sFar s)) c ≤ 16
  obtain ⟨r, e, b0, b1, b2, b3, d0, d1, g, gs, h5, ha, l, D⟩ := this
  --> r : sRoot s < cnt 5;  e : nS (sRoot s) = s;  b0 : nB (sRoot s) 0 = 0;  b1 : nB (sRoot s) 1 = 64
  --> b2 : nB (sRoot s) 2 = -32;  b3 : nB (sRoot s) 3 = 32;  d0 : 0 < sd s;  d1 : sd s ≤ 16
  --> g : sFar s < cnt 4;  gs : gS (sFar s) = s;  h5 : 5 ≤ gY (sFar s);  ha : gY (sFar s) < cnt 3
  --> l : sE s ≤ gFar (sFar s);  D : ∀ c < 2, 0 < pD (gY (sFar s)) c ∧ pD (gY (sFar s)) c ≤ 16
  have f := fun X e => far F g h5 ha (X := X) (e := e) fun c hc => (D c hc).1
  --> f : ∀ (X : Space) (e : ℝ), (∀ c < 2, su (gS (sFar s)) c = 0 ∨ pD (gY (sFar s)) c ≤ ‖X - AA (gS (sFar s)) c‖) → e ≤ gFar (sFar s) → Pt (gS (sFar s)) X e
  rw [gs] at f
  --> f : ∀ (X : Space) (e : ℝ), (∀ c < 2, su s c = 0 ∨ pD (gY (sFar s)) c ≤ ‖X - AA s c‖) → e ≤ gFar (sFar s) → Pt s X e
  refine ⟨d0, fun x z hx => ?_, fun X h => f X _ h le_rfl⟩
  --> x z : ℝ;  hx : 0 ≤ x  ⊢ Pt s (pt x z) (sE s)
  by_cases q : x ≤ 64 ∧ -32 ≤ z ∧ z ≤ 32
  --> q : x ≤ 64 ∧ -32 ≤ z ∧ z ≤ 32
  · have := node F (cnt 5) _ r (by omega) x z; rw [e, b0, b1, b2, b3] at this; /-> this : 0 ≤ x → x ≤ 64 → -32 ≤ z → z ≤ 32 → Pt s (pt x z) (sE s) -/ exact this hx q.1 q.2.1 q.2.2
  --> q : ¬(x ≤ 64 ∧ -32 ≤ z ∧ z ≤ 32)
  refine f _ _ (fun c hc => .inr ((D c hc).2.trans (le_of_sq_le_sq' ?_ (norm_nonneg _)))) l
  --> c : ℕ;  hc : c < 2  ⊢ 16 ^ 2 ≤ ‖pt x z - AA s c‖ ^ 2
  have : 0 ≤ gZc s c ∧ gZc s c ≤ 16 := by unfold gZc; split_ifs; norm_num; /-> h✝ : ¬c = 0  ⊢ 0 ≤ sd s ∧ sd s ≤ 16 -/ exact ⟨d0.le, d1⟩
  rw [AA, npt]; generalize gZc s c = w at this; obtain ⟨w0, w1⟩ := this; clear * - w0 w1 q
  --> w : ℝ;  w0 : 0 ≤ w;  w1 : w ≤ 16  ⊢ 16 ^ 2 ≤ (x - 0) ^ 2 + (z - w) ^ 2
  simp only [not_and_or, not_le] at q
  --> q : 64 < x ∨ z < -32 ∨ 32 < z
  rcases q with q | q | q <;> nlinarith [sq_nonneg (z - w), sq_nonneg x, sq_nonneg (z - w - 16), sq_nonneg (z - w + 16)]
theorem zle (x z d : ℝ) : |z - d| ≤ ‖pt x z - pt 0 d‖ := le_of_sq_le_sq' (by rw [npt, sq_abs]; nlinarith [sq_nonneg x]) (norm_nonneg _)
theorem nd {d : ℝ} (h : 0 < d) : ‖pt 0 d - pt 0 0‖ = d := (sq_eq_sq₀ (norm_nonneg _) h.le).1 (by rw [npt]; /-> ⊢ (0 - 0) ^ 2 + (d - 0) ^ 2 = d ^ 2 -/ ring)
theorem farLi (F : GF) {d : ℝ} (hd : sT (cnt 6) ≤ d) : Good d (gPar 0) := fun x z hx n0 n1 => by
  --> ⊢ ∃ c, CertLe (fun y => Vf 3 (pt 0 0) y + Vf 4 (pt 0 d) y + pa 2 ‖y - pt x z‖) c ∧ gPar 0 ≤ KK (pt 0 0) (pt 0 d) (pt x z) - (c + 10 * (pkap 3 + pkap 4) + 135e-4) / 1.0002
  have := F.g.2.2.2.2.2.2.2.2.1; push_cast at this
  --> this : sT 0 = 0 ∧ su (cnt 6) 0 = 1 ∧ su (cnt 6) 1 = 0 ∧ su (cnt 6 + 1) 0 = 0 ∧ su (cnt 6 + 1) 1 = 1 ∧ 0 < gPar 1 ∧ 0 < gPar 2 ∧ 0 < gPar 3 ∧ gPar 1 + gPar 2 + gPar 3 ≤ sT (cnt 6) ∧ Vq 3 (gPar 1 ^ 2) ≤ gPar 4 ∧ Vq 4 (gPar 2 ^ 2) ≤ gPar 4 ∧ pD (gY (sFar (cnt 6))) 0 + pD (gY (sFar (cnt 6 + 1))) 1 ≤ sT (cnt 6) ∧ gPar 0 ≤ GI + sE (cnt 6) + gFar (sFar (cnt 6 + 1)) ∧ gPar 0 ≤ GI + gFar (sFar (cnt 6)) + sE (cnt 6 + 1)
  obtain ⟨-, u0, u1, u2, u3, p1, p2, p3, ps, v3, v4, D, l1, l2⟩ := this
  --> u0 : su (cnt 6) 0 = 1;  u1 : su (cnt 6) 1 = 0;  u2 : su (cnt 6 + 1) 0 = 0;  u3 : su (cnt 6 + 1) 1 = 1
  --> p1 : 0 < gPar 1;  p2 : 0 < gPar 2;  p3 : 0 < gPar 3;  ps : gPar 1 + gPar 2 + gPar 3 ≤ sT (cnt 6)
  --> v3 : Vq 3 (gPar 1 ^ 2) ≤ gPar 4;  v4 : Vq 4 (gPar 2 ^ 2) ≤ gPar 4
  --> D : pD (gY (sFar (cnt 6))) 0 + pD (gY (sFar (cnt 6 + 1))) 1 ≤ sT (cnt 6)
  --> l1 : gPar 0 ≤ GI + sE (cnt 6) + gFar (sFar (cnt 6 + 1))
  --> l2 : gPar 0 ≤ GI + gFar (sFar (cnt 6)) + sE (cnt 6 + 1)
  obtain ⟨-, A1, A2⟩ := slice F (s := cnt 6) (by omega); obtain ⟨-, B1, B2⟩ := slice F (s := cnt 6 + 1) (by omega)
  --> A1 : ∀ (x z : ℝ), 0 ≤ x → Pt (cnt 6) (pt x z) (sE (cnt 6))
  --> A2 : ∀ (X : Space), (∀ c < 2, su (cnt 6) c = 0 ∨ pD (gY (sFar (cnt 6))) c ≤ ‖X - AA (cnt 6) c‖) → Pt (cnt 6) X (gFar (sFar (cnt 6)))
  --> B1 : ∀ (x z : ℝ), 0 ≤ x → Pt (cnt 6 + 1) (pt x z) (sE (cnt 6 + 1))
  --> B2 : ∀ (X : Space), (∀ c < 2, su (cnt 6 + 1) c = 0 ∨ pD (gY (sFar (cnt 6 + 1))) c ≤ ‖X - AA (cnt 6 + 1) c‖) → Pt (cnt 6 + 1) X (gFar (sFar (cnt 6 + 1)))
  set δ := sd (cnt 6 + 1) with hδ
  obtain ⟨e, e', A, B, l⟩ : ∃ e e', Pt (cnt 6) (pt x z) e ∧ Pt (cnt 6 + 1) (pt x (z - d + δ)) e' ∧ gPar 0 ≤ GI + e + e' := by
    by_cases q : pD (gY (sFar (cnt 6))) 0 ≤ z
    --> q : pD (gY (sFar (cnt 6))) 0 ≤ z
    · refine ⟨_, _, A2 _ fun c hc => ?_, B1 _ _ hx, l2⟩
      --> c : ℕ;  hc : c < 2  ⊢ su (cnt 6) c = 0 ∨ pD (gY (sFar (cnt 6))) c ≤ ‖pt x z - AA (cnt 6) c‖
      interval_cases c; swap; /-> hc : 1 < 2  ⊢ su (cnt 6) 1 = 0 ∨ pD (gY (sFar (cnt 6))) 1 ≤ ‖pt x z - AA (cnt 6) 1‖ -/ exact .inl u1
      --> hc : 0 < 2  ⊢ su (cnt 6) 0 = 0 ∨ pD (gY (sFar (cnt 6))) 0 ≤ ‖pt x z - AA (cnt 6) 0‖
      exact .inr (by rw [AA0]; /-> ⊢ pD (gY (sFar (cnt 6))) 0 ≤ ‖pt x z - pt 0 0‖ -/ linarith [zle x z 0, le_abs_self (z - 0)])
    --> q : ¬pD (gY (sFar (cnt 6))) 0 ≤ z
    · refine ⟨_, _, A1 _ _ hx, B2 _ fun c hc => ?_, l1⟩
      --> c : ℕ;  hc : c < 2
      --> ⊢ su (cnt 6 + 1) c = 0 ∨ pD (gY (sFar (cnt 6 + 1))) c ≤ ‖pt x (z - d + δ) - AA (cnt 6 + 1) c‖
      interval_cases c; /-> hc : 0 < 2  ⊢ su (cnt 6 + 1) 0 = 0 ∨ pD (gY (sFar (cnt 6 + 1))) 0 ≤ ‖pt x (z - d + δ) - AA (cnt 6 + 1) 0‖ -/ exact .inl u2
      --> hc : 1 < 2
      --> ⊢ su (cnt 6 + 1) 1 = 0 ∨ pD (gY (sFar (cnt 6 + 1))) 1 ≤ ‖pt x (z - d + δ) - AA (cnt 6 + 1) 1‖
      exact .inr (by rw [AA1]; /-> ⊢ pD (gY (sFar (cnt 6 + 1))) 1 ≤ ‖pt x (z - d + δ) - pt 0 (sd (cnt 6 + 1))‖ -/ linarith [zle x (z - d + δ) δ, neg_le_abs (z - d + δ - δ)])
  have sh : pt x (z - d + δ) - pt 0 δ = pt x z - pt 0 d := by ext i; /-> i : Fin 3  ⊢ (pt x (z - d + δ) - pt 0 δ).ofLp i = (pt x z - pt 0 d).ofLp i -/ fin_cases i <;> simp [pt]
  obtain ⟨c, C, a⟩ := A fun c hc => by interval_cases c; exact .inr (by rwa [AA0]); /-> c : ℕ;  hc : 1 < 2  ⊢ su (cnt 6) 1 = 0 ∨ pt x z ≠ AA (cnt 6) 1 -/ exact .inl u1
  --> c : ℝ
  --> C : CertLe (fun y => su (cnt 6) 0 * Vf 3 (AA (cnt 6) 0) y + su (cnt 6) 1 * Vf 4 (AA (cnt 6) 1) y + pa 2 ‖y - pt x z‖) c
  --> a : e ≤ ∑ k ∈ range 2, su (cnt 6) k * pr k 2 ‖pt x z - AA (cnt 6) k‖ - c / 1.0002
  obtain ⟨c', ⟨W, C', w⟩, b⟩ := B fun c hc => by interval_cases c; exact .inl u2; /-> C : CertLe … c✝;  a : e ≤ ∑ k ∈ range 2, su (cnt 6) k * pr k 2 ‖pt x z - AA (cnt 6) k‖ - c✝ / 1.0002;  c : ℕ;  hc : 1 < 2  ⊢ su (cnt 6 + 1) 1 = 0 ∨ pt x (z - d + δ) ≠ AA (cnt 6 + 1) 1 -/ exact .inr (by rwa [AA1, ← sub_ne_zero, ← hδ, sh, sub_ne_zero])
  --> c' : ℝ
  --> b : e' ≤ ∑ k ∈ range 2, su (cnt 6 + 1) k * pr k 2 ‖pt x (z - d + δ) - AA (cnt 6 + 1) k‖ - c' / 1.0002
  --> W : Space → ℝ;  C' : Cert ww W c'
  --> w : ∀ (x_1 : Space), (fun y => su (cnt 6 + 1) 0 * Vf 3 (AA (cnt 6 + 1) 0) y + su (cnt 6 + 1) 1 * Vf 4 (AA (cnt 6 + 1) 1) y + pa 2 ‖y - pt x (z - d + δ)‖) x_1 ≤ W x_1
  simp only [sum_range_succ, sum_range_zero, u0, u1, u2, u3, AA0, AA1, ← hδ, sh, zero_mul, one_mul, zero_add, add_zero] at C a w b
  --> C : CertLe (fun y => Vf 3 (pt 0 0) y + pa 2 ‖y - pt x z‖) c
  --> a : e ≤ pr 0 2 ‖pt x z - pt 0 0‖ - c / 1.0002
  --> w : ∀ (x_1 : Space), Vf 4 (pt 0 δ) x_1 + pa 2 ‖x_1 - pt x (z - d + δ)‖ ≤ W x_1
  --> b : e' ≤ pr 1 2 ‖pt x z - pt 0 d‖ - c' / 1.0002
  have C2 : CertLe (fun y => Vf 4 (pt 0 d) y + pa 2 ‖y - pt x z‖) c' := ⟨_, C'.shift (pt 0 (d - δ)), fun y => by
    --> y : Space  ⊢ (fun y => Vf 4 (pt 0 d) y + pa 2 ‖y - pt x z‖) y ≤ W (y - pt 0 (d - δ))
    have := w (y - pt 0 (d - δ))
    --> this : Vf 4 (pt 0 δ) (y - pt 0 (d - δ)) + pa 2 ‖y - pt 0 (d - δ) - pt x (z - d + δ)‖ ≤ W (y - pt 0 (d - δ))
    rwa [Vf_q, sub_sub, sub_sub, show pt 0 (d - δ) + pt 0 δ = pt 0 d by ext i; fin_cases i <;> simp [pt], show pt 0 (d - δ) + pt x (z - d + δ) = pt x z by ext i; fin_cases i <;> simp [pt], ← Vf_q] at this⟩
  have inn : ∀ y : Space, inner ℝ (pt 0 1) y = y 2 := fun y => by simp [pt, PiLp.inner_apply, Fin.sum_univ_three]
  have ny : ∀ (y : Space) (d a : ℝ), 0 < a → a ≤ |y 2 - d| → a ^ 2 ≤ ‖y - pt 0 d‖ ^ 2 := fun y d a h l => by
    --> hd : sT (cnt 6) ≤ d✝;  n1 : pt x z ≠ pt 0 d✝;  B : Pt (cnt 6 + 1) (pt x (z - d✝ + δ)) e'
    --> sh : pt x (z - d✝ + δ) - pt 0 δ = pt x z - pt 0 d✝
    --> w : ∀ (x_1 : Space), Vf 4 (pt 0 δ) x_1 + pa 2 ‖x_1 - pt x (z - d✝ + δ)‖ ≤ W x_1
    --> b : e' ≤ pr 1 2 ‖pt x z - pt 0 d✝‖ - c' / 1.0002
    --> C2 : CertLe (fun y => Vf 4 (pt 0 d✝) y + pa 2 ‖y - pt x z‖) c';  y : Space;  a : ℝ;  h : 0 < a
    --> l : a ≤ |y.ofLp 2 - d|  ⊢ a ^ 2 ≤ ‖y - pt 0 d‖ ^ 2
    refine (pow_le_pow_left₀ h.le l 2).trans ?_; rw [nsq, sq_abs]; simp [pt]; /-> ⊢ 0 ≤ y.ofLp 0 ^ 2 + y.ofLp 1 ^ 2 -/ positivity
  have s0 : 0 < sT (cnt 6) := by linarith
  refine ⟨_, C.ims C2 (pt 0 1) (by simpa [pt00] using nd one_pos) (gPar 1) p3 ((Vq_nn _ _).trans v3) (fun y h => ?_) (fun y h => ?_), ?_⟩
  --> y : Space;  h : gPar 1 ≤ inner ℝ (pt 0 1) y  ⊢ Vf 3 (pt 0 0) y ≤ gPar 4
  · rw [Vf_q]; rw [inn] at h; /-> h : gPar 1 ≤ y.ofLp 2  ⊢ Vq 3 (‖y - pt 0 0‖ ^ 2) ≤ gPar 4 -/ exact (Vq_anti _ (ny _ _ _ p1 (by linarith [le_abs_self (y 2 - 0)]))).trans v3
  --> y : Space;  h : inner ℝ (pt 0 1) y ≤ gPar 1 + gPar 3  ⊢ Vf 4 (pt 0 d) y ≤ gPar 4
  · rw [Vf_q]; rw [inn] at h; /-> h : y.ofLp 2 ≤ gPar 1 + gPar 3  ⊢ Vq 4 (‖y - pt 0 d‖ ^ 2) ≤ gPar 4 -/ exact (Vq_anti _ (ny _ _ _ p2 (by linarith [neg_le_abs (y 2 - d)]))).trans v4
  --> ⊢ gPar 0 ≤ KK (pt 0 0) (pt 0 d) (pt x z) - (c + c' + 10 * (gPar 4 + 1.25 / gPar 3 ^ 2) + 10 * (pkap 3 + pkap 4) + 135e-4) / 1.0002
  have := crude 0 1 s0 hd; rw [cZ0, cZ1, show (5 * 3 : ℝ) = 15 by norm_num] at this
  --> this : 15 * (1 - 1 / 0.974) / sT (cnt 6) ≤ pr 0 1 d
  rw [KK, nd (s0.trans_le hd)]; simp only [GI, GK] at l; push_cast at l; simp only [dk, ds] at l a b this ⊢; linarith
theorem geo (F : GF) (FO : Omg.Facts) (R : Fin 3 → Space) (hR : Function.Injective R) : gPar 0 ≤ energyAt R := by
  obtain ⟨-, -, -, -, -, -, -, S, ⟨t0, -⟩, ⟨E0, -⟩, -⟩ := F.g; push_cast at S t0 E0
  --> S : ∀ s < cnt 6, su s 0 = 1 ∧ su s 1 = 1 ∧ ∀ i < 2, gPar 0 * (2 * (sT (s + i) / sd s) - (sT (s + i) / sd s) ^ 2) ≤ GK + 15 * (1 / sd s - erf (cnn 0 1 * sd s) / sd s / 0.974) + sE s
  --> t0 : sT 0 = 0;  E0 : gPar 0 < 0
  refine lower FO F.p E0 (fun t ht => ?_) R hR
  --> t : ℝ;  ht : t > 0  ⊢ ∃ d > 0, Good d (gPar 0 * (2 * (t / d) - (t / d) ^ 2))
  rcases le_or_gt (sT (cnt 6)) t with q | q
  --> q : sT (cnt 6) ≤ t
  · exact ⟨t, ht, by rw [div_self ht.ne']; convert farLi F q using 1; /-> ⊢ gPar 0 * (2 * 1 - 1 ^ 2) = gPar 0 -/ ring⟩
  --> q : t < sT (cnt 6)
  obtain ⟨s, hs, a, b⟩ := grid sT (t0.trans_le ht.le) _ q
  --> s : ℕ;  hs : s < cnt 6;  a : sT s ≤ t;  b : t ≤ sT (s + 1)
  obtain ⟨u0, u1, l⟩ := S s hs; obtain ⟨d0, P, -⟩ := slice F (s := s) (by omega)
  --> u0 : su s 0 = 1;  u1 : su s 1 = 1
  --> l : ∀ i < 2, gPar 0 * (2 * (sT (s + i) / sd s) - (sT (s + i) / sd s) ^ 2) ≤ GK + 15 * (1 / sd s - erf (cnn 0 1 * sd s) / sd s / 0.974) + sE s
  --> d0 : 0 < sd s;  P : ∀ (x z : ℝ), 0 ≤ x → Pt s (pt x z) (sE s)
  refine ⟨_, d0, fun x z hx n0 n1 => ?_⟩
  --> x z : ℝ;  hx : 0 ≤ x;  n0 : pt x z ≠ pt 0 0;  n1 : pt x z ≠ pt 0 (sd s)
  --> ⊢ ∃ c, CertLe (fun y => Vf 3 (pt 0 0) y + Vf 4 (pt 0 (sd s)) y + pa 2 ‖y - pt x z‖) c ∧ gPar 0 * (2 * (t / sd s) - (t / sd s) ^ 2) ≤ KK (pt 0 0) (pt 0 (sd s)) (pt x z) - (c + 10 * (pkap 3 + pkap 4) + 135e-4) / 1.0002
  obtain ⟨c, C, e⟩ := P x z hx fun c hc => .inr (by interval_cases c; rwa [AA0]; /-> c : ℕ;  hc : 1 < 2  ⊢ pt x z ≠ AA s 1 -/ rwa [AA1])
  --> c : ℝ
  --> C : CertLe (fun y => su s 0 * Vf 3 (AA s 0) y + su s 1 * Vf 4 (AA s 1) y + pa 2 ‖y - pt x z‖) c
  --> e : sE s ≤ ∑ k ∈ range 2, su s k * pr k 2 ‖pt x z - AA s k‖ - c / 1.0002
  simp only [sum_range_succ, sum_range_zero, u0, u1, AA0, AA1, one_mul] at C e
  --> C : CertLe (fun y => Vf 3 (pt 0 0) y + Vf 4 (pt 0 (sd s)) y + pa 2 ‖y - pt x z‖) c
  --> e : sE s ≤ 0 + pr 0 2 ‖pt x z - pt 0 0‖ + pr 1 2 ‖pt x z - pt 0 (sd s)‖ - c / 1.0002
  refine ⟨c, C, ?_⟩
  --> ⊢ gPar 0 * (2 * (t / sd s) - (t / sd s) ^ 2) ≤ KK (pt 0 0) (pt 0 (sd s)) (pt x z) - (c + 10 * (pkap 3 + pkap 4) + 135e-4) / 1.0002
  have l0 := l 0 two_pos; have l1 := l 1 one_lt_two; rw [add_zero] at l0
  --> l0 : gPar 0 * (2 * (sT s / sd s) - (sT s / sd s) ^ 2) ≤ GK + 15 * (1 / sd s - erf (cnn 0 1 * sd s) / sd s / 0.974) + sE s
  --> l1 : gPar 0 * (2 * (sT (s + 1) / sd s) - (sT (s + 1) / sd s) ^ 2) ≤ GK + 15 * (1 / sd s - erf (cnn 0 1 * sd s) / sd s / 0.974) + sE s
  have a := div_le_div_of_nonneg_right a d0.le; have b := div_le_div_of_nonneg_right b d0.le
  --> a : sT s / sd s ≤ t / sd s;  b : t / sd s ≤ sT (s + 1) / sd s
  have cv : ∀ E a b t M : ℝ, E < 0 → a ≤ t → t ≤ b → E * (2 * a - a ^ 2) ≤ M → E * (2 * b - b ^ 2) ≤ M → E * (2 * t - t ^ 2) ≤ M := by
    clear * -; intro E a b t M e p q u v
    --> E a b M : ℝ;  e : E < 0;  p : a ≤ t;  q : t ≤ b;  u : E * (2 * a - a ^ 2) ≤ M
    --> v : E * (2 * b - b ^ 2) ≤ M
    rcases le_total t 1 with h | h
    --> h : t ≤ 1
    · exact (mul_le_mul_of_nonpos_left (by nlinarith) e.le).trans u
    --> h : 1 ≤ t
    · exact (mul_le_mul_of_nonpos_left (by nlinarith) e.le).trans v
  refine (cv _ _ _ _ _ E0 a b l0 l1).trans ?_
  --> ⊢ GK + 15 * (1 / sd s - erf (cnn 0 1 * sd s) / sd s / 0.974) + sE s ≤ …
  rw [KK, nd d0, pr, softCoulomb_eq_erf _ d0.ne', cZ0, cZ1, GK]; push_cast; simp only [dk, ds] at e ⊢; /-> e : sE s ≤ 0 + pr 0 2 ‖pt x z - pt 0 0‖ + pr 1 2 ‖pt x z - pt 0 (sd s)‖ - 5000 / 5001 * c  ⊢ CC0 - 5000 / 5001 * (10 * (pkap 3 + pkap 4) + 135e-4) + 15 * (1 / sd s - 500 / 487 * (erf (cnn 0 1 * sd s) / sd s)) + sE s ≤ CC0 + 5 * 3 * (1 / sd s - 500 / 487 * (erf (cnn 0 1 * sd s) / sd s)) + pr 0 2 ‖pt x z - pt 0 0‖ + pr 1 2 ‖pt x z - pt 0 (sd s)‖ - 5000 / 5001 * … -/ linarith
end LB
end
end

-- Module Up
def Up.Facts : Prop :=
  (∀ «s» : ℕ, «s» < (2 : ℕ) → (∀ «i» : ℕ, «i» < (5 : ℕ) → ((0 : ℝ) < (Numerics.«uW» «s» «i» «i»)))) ∧
  (Numerics.«uE» < (-(32.554 : ℝ))) ∧
  True
section
noncomputable section
namespace LB
open QM MeasureTheory Finset Numerics
set_option maxHeartbeats 200000
open Numerics
set_option maxHeartbeats 200000
def ub (p : ℕ) : Space → ℝ := gto (ua p) !₂[uX p 0, uX p 1, uX p 2] 0
theorem uap (p) : 0 < ua p := by rw [ua]; /-> ⊢ 0 < Real.exp (ule p) -/ positivity
theorem ua2 (p q) : 0 < ua p + ua q := add_pos (uap p) (uap q)
@[fun_prop] theorem ubt (p) : Trial (ub p) := trial_gto (uap p)
theorem uS_eq (p q) : ∫ y, ub p y * ub q y = uS p q := by
  rw [ub, ub, gto_overlap (ua2 p q)]; /-> ⊢ ∏ k, qm_overlap (ua p) (!₂[uX p 0, uX p 1, uX p 2].ofLp k) (0 k) (ua q) (!₂[uX q 0, uX q 1, uX q 2].ofLp k) (0 k) = uS p q -/ simp [Fin.prod_univ_three, uS, uo]
theorem uV_eq (p q z) : ∫ y, 1 / ‖y - !₂[0, 0, z]‖ * (ub p y * ub q y) = uV p q z := by
  rw [ub, ub, gto_coulomb (ua2 p q)]; simp [hermiteSum, hermiteCoulomb_zero, productCentre, uV, uK, uP]; ring
theorem uR_eq (p q r s) : ∫ y, ∫ z, ub p y * ub q y * (ub r z * ub s z) / ‖y - z‖ = uR p q r s := by
  rw [ub, ub, ub, ub, gto_repulsion (ua2 p q) (ua2 r s)]; simp [hermiteSum, hermiteCoulomb_zero, productCentre, uR, uK, uP]; ring
theorem uG_eq (p q r s) : uG p q r s = uR p q r s := by
  have a : ∀ p q r s, uR p q r s = uR r s p q := fun p q r s => by
    --> ⊢ uR p q r s = uR r s p q
    simp only [uR]; rw [add_comm (ua r + ua s), mul_comm (ua r + ua s)]; congr 1; ring; congr 1; /-> ⊢ (ua p + ua q) * (ua r + ua s) / (ua p + ua q + (ua r + ua s)) * ((uP p q 0 - uP r s 0) ^ 2 + (uP p q 1 - uP r s 1) ^ 2 + (uP p q 2 - uP r s 2) ^ 2) = (ua p + ua q) * (ua r + ua s) / (ua p + ua q + (ua r + ua s)) * ((uP r s 0 - uP p q 0) ^ 2 + (uP r s 1 - uP p q 1) ^ 2 + (uP r s 2 - uP p q 2) ^ 2) -/ ring
  have b : ∀ p q r s, uR (max p q) (min p q) r s = uR p q r s := fun p q r s => by
    --> ⊢ uR (max p q) (min p q) r s = uR p q r s
    rcases le_total p q with h | h
    --> h : p ≤ q
    · rw [max_eq_right h, min_eq_left h]; /-> ⊢ uR q p r s = uR p q r s -/ simp only [← uR_eq, mul_comm (ub q _) (ub p _)]
    --> h : q ≤ p
    · rw [max_eq_left h, min_eq_right h]
  rw [uG]; split_ifs with h
  --> h : max r s ≤ max p q  ⊢ uT (max p q) (min p q) (max r s) (min r s) = uR p q r s
  · rw [uT, if_pos (by omega), b, a, b, a]
  --> h : ¬max r s ≤ max p q  ⊢ uT (max r s) (min r s) (max p q) (min p q) = uR p q r s
  · rw [uT, if_pos (by omega), b, a, b]
def uN : List (ℝ × Space) := [(5, !₂[0, 0, 0]), (3, !₂[0, 0, 4.4]), (1, !₂[0, 0, -2.3])]
theorem uH_eq (p q) : form₁ (fun y => -(uN.map fun n => n.1 / ‖y - n.2‖).sum) (ub p) (ub q) = uH p q := by
  simp only [uN, List.map_cons, List.map_nil, List.sum_cons, List.sum_nil]
  --> ⊢ form₁ (fun y => -(5 / ‖y - !₂[0, 0, 0]‖ + (3 / ‖y - !₂[0, 0, 4.4]‖ + (1 / ‖y - !₂[0, 0, -2.3]‖ + 0)))) (ub p) (ub q) = uH p q
  rw [form₁_eq (by fun_prop) (ubt p) (ubt q)]
  --> ⊢ ∑ k, (∫ (x : Space), pd (unit k) (ub p) x * pd (unit k) (ub q) x) / 2 + ∫ (x : Space), -(5 / ‖x - !₂[0, 0, 0]‖ + (3 / ‖x - !₂[0, 0, 4.4]‖ + (1 / ‖x - !₂[0, 0, -2.3]‖ + 0))) * (ub p x * ub q x) = uH p q
  have e : ∀ a b c f : ℝ, -(5 / a + (3 / b + (1 / c + 0))) * f = -(5 * (1 / a * f) + 3 * (1 / b * f) + 1 / c * f) := by intros; /-> a✝ b✝ c✝ f✝ : ℝ  ⊢ -(5 / a✝ + (3 / b✝ + (1 / c✝ + 0))) * f✝ = -(5 * (1 / a✝ * f✝) + 3 * (1 / b✝ * f✝) + 1 / c✝ * f✝) -/ ring
  have I : ∀ C : Space, Integrable fun y => 1 / ‖y - C‖ * (ub p y * ub q y) := fun C => by have := ubt p; have := ubt q; have := (ubt p).rapid; have := (ubt q).rapid; /-> C : Space;  this✝² : Trial (ub p);  this✝¹ : Trial (ub q);  this✝ : Rapid (ub p);  this : Rapid (ub q)  ⊢ Integrable (fun y => 1 / ‖y - C‖ * (ub p y * ub q y)) volume -/ fun_prop
  simp only [e]
  --> ⊢ … + ∫ (x : Space), -(5 * (1 / ‖x - !₂[0, 0, 0]‖ * (ub p x * ub q x)) + 3 * (1 / ‖x - !₂[0, 0, 4.4]‖ * (ub p x * ub q x)) + 1 / ‖x - !₂[0, 0, -2.3]‖ * (ub p x * ub q x)) = uH p q
  rw [integral_neg, integral_add (by exact ((I _).const_mul _).add ((I _).const_mul _)) (I _), integral_add ((I _).const_mul _) ((I _).const_mul _), integral_const_mul, integral_const_mul, uV_eq, uV_eq, uV_eq]
  --> ⊢ … + -(5 * uV p q 0 + 3 * uV p q 4.4 + uV p q (-2.3)) = uH p q
  simp only [ub, gto_slopes (ua2 p q)]
  --> ⊢ ∑ x, (∏ x_1, if x_1 = x then qm_slopes (ua p) (![uX p 0, uX p 1, uX p 2] x_1) (0 x_1) (ua q) (![uX q 0, uX q 1, uX q 2] x_1) (0 x_1) else qm_overlap (ua p) (![uX p 0, uX p 1, uX p 2] x_1) (0 x_1) (ua q) (![uX q 0, uX q 1, uX q 2] x_1) (0 x_1)) / 2 + … = uH p q
  simp [Fin.prod_univ_three, Fin.sum_univ_three, uH, uo, us]; ring
theorem upper (F : Up.Facts) : ∃ R : Fin 3 → Space, Function.Injective R ∧ energyAt R ≤ uE := by
  refine ⟨![!₂[0, 0, 0], !₂[0, 0, 4.4], !₂[0, 0, -2.3]], fun i j h => ?_, ?_⟩
  --> i j : Fin 3
  --> h : ![!₂[0, 0, 0], !₂[0, 0, 4.4], !₂[0, 0, -2.3]] i = ![!₂[0, 0, 0], !₂[0, 0, 4.4], !₂[0, 0, -2.3]] j
  --> ⊢ i = j
  · have := congrArg (fun x : Space => x 2) h
    --> this : (![!₂[0, 0, 0], !₂[0, 0, 4.4], !₂[0, 0, -2.3]] i).ofLp 2 = (![!₂[0, 0, 0], !₂[0, 0, 4.4], !₂[0, 0, -2.3]] j).ofLp 2
    fin_cases i <;> fin_cases j <;> first | rfl | (exfalso; simp at this; try norm_num at this)
  --> ⊢ energyAt ![!₂[0, 0, 0], !₂[0, 0, 4.4], !₂[0, 0, -2.3]] ≤ uE
  show (molecule 10 5 uN).groundEnergy ≤ _
  --> ⊢ (molecule 10 5 uN).groundEnergy ≤ uE
  have O : ∀ s < 2, Orbitals 5 (combine (uM 0) ub (uU s)) := fun s hs =>
    orbitals_of_gramSchmidt (fun p _ => ubt p) uS (uC s) (uW s) (fun p _ q _ => uS_eq p q) (fun j _ i _ => by rw [uW]) (fun i p => by rw [uU]) (by simpa using F.1 s hs)
  obtain ⟨t, P, n⟩ := occupy_spec (N := 10) (O 0 two_pos) (O 1 one_lt_two) rfl
  --> t : Trial (occupy 10 5 (combine (uM 0) ub (uU 0)) (combine (uM 0) ub (uU 1)))
  --> P : Pauli 5 (occupy 10 5 (combine (uM 0) ub (uU 0)) (combine (uM 0) ub (uU 1)))
  --> n : ∫ (x : Config 10), occupy 10 5 (combine (uM 0) ub (uU 0)) (combine (uM 0) ub (uU 1)) x ^ 2 = 1
  refine (regular_molecule 10 5 uN).groundEnergy_le (Smoothable.admits (smoothable_pauli 5) t P) (by rw [n]; norm_num) (le_of_eq ?_)
  --> ⊢ (molecule 10 5 uN).energy (occupy 10 5 (combine (uM 0) ub (uU 0)) (combine (uM 0) ub (uU 1))) = uE * ∫ (x : Config 10), occupy 10 5 (combine (uM 0) ub (uU 0)) (combine (uM 0) ub (uU 1)) x ^ 2
  rw [n, mul_one, ← form_self, (elements_molecule 10 5 uN).density (fun p _ => ubt p) (P := uD 0) (Q := uD 1) (O 0 two_pos) (O 1 one_lt_two) rfl (fun _ _ => by rw [uD]) (fun _ _ => by rw [uD])]
  --> ⊢ nuclearRepulsion uN + ∑ p ∈ range (uM 0), ∑ q ∈ range (uM 0), (uD 0 p q + uD 1 p q) * form₁ (fun y => -(List.map (fun n => n.1 / ‖y - n.2‖) uN).sum) (ub p) (ub q) + (∑ p ∈ range (uM 0), ∑ q ∈ range (uM 0), ∑ r ∈ range (uM 0), ∑ s ∈ range (uM 0), ((uD 0 p q + uD 1 p q) * (uD 0 r s + uD 1 r s) - uD 0 p s * uD 0 q r - uD 1 p s * uD 1 q r) * ∫ (y : Space) (z : Space), (ub p * ub q) y * (ub r * ub s) z / ‖y - z‖) / 2 = uE
  simp only [uH_eq, Pi.mul_apply, uR_eq, uE, uG_eq]
  have N : ∀ a b : ℝ, ‖(!₂[0, 0, a] : Space) - !₂[0, 0, b]‖ = |a - b| := fun a b => by simp [EuclideanSpace.norm_eq, Fin.sum_univ_three, Real.sqrt_sq_eq_abs]
  simp only [uN, nuclearRepulsion, List.map_cons, List.map_nil, List.sum_cons, List.sum_nil, N]
  norm_num
end LB
end
end

-- Module Main
theorem Facts.Atom (h : _root_.Facts) : Atom.Facts :=
  ⟨h.1, h.2.1, trivial⟩
theorem Facts.Ints (h : _root_.Facts) : Ints.Facts :=
  ⟨h.2.2.1, trivial⟩
theorem Facts.Omg (h : _root_.Facts) : Omg.Facts :=
  ⟨h.2.2.2.1, h.2.2.2.2.1, trivial⟩
theorem Facts.Pot (h : _root_.Facts) : Pot.Facts :=
  ⟨h.2.2.2.2.2.1, h.2.2.2.2.2.2.1, trivial⟩
theorem Facts.Job (h : _root_.Facts) : Job.Facts :=
  ⟨h.2.2.2.2.2.2.2.1, h.2.2.2.2.2.2.2.2.1, h.2.2.2.2.2.2.2.2.2.1, h.2.2.2.2.2.2.2.2.2.2.1, trivial⟩
theorem Facts.Vert (h : _root_.Facts) : Vert.Facts :=
  ⟨h.2.2.2.2.2.2.2.2.2.2.2.1, trivial⟩
theorem Facts.Geo (h : _root_.Facts) : Geo.Facts := …  -- left out, as it's much like another proof
theorem Facts.Up (h : _root_.Facts) : Up.Facts :=
  ⟨h.2.2.2.2.2.2.2.2.2.2.2.2.2.2.2.2.2.2.2.2.2.2.1, h.2.2.2.2.2.2.2.2.2.2.2.2.2.2.2.2.2.2.2.2.2.2.2.1, trivial⟩
section
theorem LB.both {a b : ℝ} (l : ∀ R : Fin 3 → Space, Function.Injective R → a ≤ energyAt R) (u : ∃ R : Fin 3 → Space, Function.Injective R ∧ energyAt R < b) : Claim a ∧ ¬Claim b := by
  obtain ⟨R, i, h⟩ := u
  --> R : Fin 3 → Space;  i : Function.Injective R;  h : energyAt R < b
  have B : ∀ y ∈ energyAt '' {R | Function.Injective R}, a ≤ y := by rintro _ ⟨R, h, rfl⟩; /-> i : Function.Injective R✝;  h✝ : energyAt R✝ < b;  h : R ∈ {R | Function.Injective R}  ⊢ a ≤ energyAt R -/ exact l R h
  exact ⟨le_csInf ⟨_, R, i, rfl⟩ B, not_le.2 (lt_of_le_of_lt (csInf_le ⟨a, B⟩ ⟨R, i, rfl⟩) h)⟩

theorem main : Facts → Claim (-40.954) ∧ ¬Claim (-32.554) := fun h => by
  --> ⊢ Claim (-40.954) ∧ ¬Claim (-32.554)
  refine LB.both (fun R i => le_trans ?_ (LB.geo ⟨h.Pot, h.Geo, LB.vert_ok h.Atom h.Ints ⟨h.Job, h.Omg⟩ h.Vert⟩ h.Omg R i)) ?_
  --> R : Fin 3 → Space;  i : Function.Injective R  ⊢ -40.954 ≤ Numerics.gPar 0
  · have := h.Geo.2.2.2.2.2.2.2.2.2.1.2
    --> this : -40.954 ≤ Numerics.gPar 0
    linarith
  --> ⊢ ∃ R, Function.Injective R ∧ energyAt R < -32.554
  · obtain ⟨R, i, e⟩ := LB.upper h.Up
    --> R : Fin 3 → Space;  i : Function.Injective R;  e : energyAt R ≤ Numerics.uE
    have := h.Up.2.1
    --> this : Numerics.uE < -32.554
    exact ⟨R, i, by linarith⟩
end
```
